# C₄H₇Li in an optical cavity: bounds proved in Lean

## Problem

I want rigorous lower and upper bounds on the change in the ground-state energy of the molecule C₄H₇Li (SMILES [Li][CH]=C(C)C) when it is put in an optical cavity, in hartree. One mode of light, polarised along z, adds (p² + (ωq − λX)² − ω)/2 to the Hamiltonian, where q and p are the mode's amplitude and momentum, and X is the sum of the electrons' coordinates along its polarisation. In atomic units, ω = 0.11 and λ = 0.024. The Lean file's other two modes are uncoupled, and change nothing. The change is the energy with the light minus that without it. Otherwise the Hamiltonian is the nonrelativistic Coulomb one, with fixed point nuclei, and the energy includes their repulsion. The Lean file below gives their positions in bohr.

## Result

The exact value is between 0 and 0.025421.

## The claim in Lean 4

```lean
import Mathlib

open MeasureTheory

abbrev Space := EuclideanSpace ℝ (Fin 3)

/-- `N` quantum particles: their masses, their potential energy, and a condition on their wave function. -/
structure Particles (N : ℕ) where
  mass : Fin N → ℝ
  potential : (Fin N → Space) → ℝ
  Allowed : ((Fin N → Space) → ℝ) → Prop

def Particles.IsState {N : ℕ} (S : Particles N) (ψ : (Fin N → Space) → ℝ) : Prop :=
  ContDiff ℝ (⊤ : ℕ∞) ψ ∧ HasCompactSupport ψ ∧ S.Allowed ψ ∧ ∫ x, ψ x ^ 2 = 1

noncomputable def kinetic {N : ℕ} (mass : Fin N → ℝ) (ψ : (Fin N → Space) → ℝ)
    (x : Fin N → Space) : ℝ :=
  ∑ i, ∑ k, fderiv ℝ ψ x (Pi.single i (EuclideanSpace.single k 1)) ^ 2 / (2 * mass i)

noncomputable def Particles.energy {N : ℕ} (S : Particles N) (ψ : (Fin N → Space) → ℝ) : ℝ :=
  ∫ x, (kinetic S.mass ψ x + S.potential x * ψ x ^ 2)

noncomputable def Particles.groundEnergy {N : ℕ} (S : Particles N) : ℝ :=
  sInf (S.energy '' {ψ | S.IsState ψ})

/-- The Pauli principle for electrons, of which the first `up` have spin up and the rest spin down. -/
def Pauli {N : ℕ} (up : ℕ) (ψ : (Fin N → Space) → ℝ) : Prop :=
  ∀ i j : Fin N, i ≠ j → (i.val < up ↔ j.val < up) → ∀ x, ψ (x ∘ Equiv.swap i j) = -ψ x

/-- The Coulomb energy of electrons at `x`, among nuclei given as (charge, position). -/
noncomputable def coulomb {N : ℕ} (nuclei : List (ℝ × Space)) (x : Fin N → Space) : ℝ :=
  ∑ i, ((∑ j ∈ Finset.Iio i, 1 / ‖x i - x j‖) - (nuclei.map fun n => n.1 / ‖x i - n.2‖).sum)

/-- The Coulomb repulsion of the nuclei, with each pair counted once. -/
noncomputable def nuclearRepulsion : List (ℝ × Space) → ℝ
  | [] => 0
  | n :: rest => (rest.map fun m => n.1 * m.1 / ‖n.2 - m.2‖).sum + nuclearRepulsion rest

/-- `N` electrons, `up` of them with spin up, among fixed nuclei. -/
noncomputable def molecule (N up : ℕ) (nuclei : List (ℝ × Space)) : Particles N where
  mass _ := 1
  potential x := coulomb nuclei x + nuclearRepulsion nuclei
  Allowed := Pauli up

/-- The same particles, with a further condition on their wave function. -/
def Particles.restrict {N : ℕ} (S : Particles N) (P : ((Fin N → Space) → ℝ) → Prop) : Particles N :=
  { S with Allowed := fun ψ => S.Allowed ψ ∧ P ψ }

/-- The same particles, with `V` added to their potential energy. -/
def Particles.perturb {N : ℕ} (S : Particles N) (V : (Fin N → Space) → ℝ) : Particles N :=
  { S with potential := fun x => S.potential x + V x }

/-- The energy levels, by the min-max principle. They are counted from 0, with multiplicity. -/
noncomputable def Particles.level {N : ℕ} (S : Particles N) (k : ℕ) : ℝ :=
  sInf {E | ∃ ψ : Fin (k + 1) → (Fin N → Space) → ℝ, ∀ c : Fin (k + 1) → ℝ, ∑ a, c a ^ 2 = 1 →
    S.IsState (∑ a, c a • ψ a) ∧ S.energy (∑ a, c a • ψ a) ≤ E}

noncomputable def mean {N : ℕ} (f ψ : (Fin N → Space) → ℝ) : ℝ :=
  ∫ x, f x * ψ x ^ 2

/-- The value of `A` in the ground state, or its least value if there are several: the lower limit of
`A ψ` as the energy of `ψ` tends to the lowest. -/
noncomputable def Particles.groundValue {N : ℕ} (S : Particles N) (A : ((Fin N → Space) → ℝ) → ℝ) : ℝ :=
  sSup {a | ∃ ε > 0, ∀ ψ, S.IsState ψ → S.energy ψ ≤ S.groundEnergy + ε → a ≤ A ψ}

/-- The particles, coupled to three modes of light with frequency `ω`, polarised along the three axes.
The position of an extra, last particle stands for the modes' amplitudes. Their zero-point energy is subtracted. -/
noncomputable def Particles.inCavity {N : ℕ} (S : Particles N) (ω : ℝ) (coupling : Fin 3 → ℝ) :
    Particles (N + 1) where
  mass := Fin.snoc (α := fun _ => ℝ) S.mass 1
  potential x := S.potential (Fin.init x) +
    ∑ k, ((ω * x (Fin.last N) k - coupling k * ∑ i : Fin N, x i.castSucc k) ^ 2 - ω) / 2
  Allowed ψ := ∀ q : Space, S.Allowed fun x => ψ (Fin.snoc (α := fun _ => Space) x q)

noncomputable def nuclei : List (ℝ × Space) :=
  [(3, !₂[0.521, 5.368, 0]), (6, !₂[1.702, 1.867, 0]), (6, !₂[0.158, -0.17, 0]),
   (6, !₂[1.056, -2.894, 0]), (6, !₂[-2.699, 0.056, 0]), (1, !₂[3.709, 1.289, 0]),
   (1, !₂[0.356, -3.931, -1.667]), (1, !₂[3.125, -3.007, 0]), (1, !₂[0.356, -3.931, 1.667]),
   (1, !₂[-3.55, -0.86, -1.668]), (1, !₂[-3.55, -0.86, 1.668]), (1, !₂[-3.314, 2.043, 0])]

noncomputable def quantity : ℝ :=
  ((molecule 34 17 nuclei).inCavity 0.11 ![0, 0, 0.024]).groundEnergy - (molecule 34 17 nuclei).groundEnergy

def Claim (bound : ℝ) : Prop :=
  bound ≤ quantity
```

## Numerical facts

These assertions were checked in ball arithmetic. The proof assumes them, as the proposition `Facts` about exact real numbers, with their definitions in the namespace `Numerics`. A body of `...` stands for an array in the certificate.

```python
# Left out here: 59 repetitive lines, which define qm_gauss_derivative, qm_gauss_coefficient, qm_boys_down, qm_hermite_coulomb, qm_cell, qm_below_gaussian, qm_below_shell, qm_below_soft, qm_below_power, qm_below_poles, qm_oscillator.

# The Coulomb energy of two unit Gaussian charges, from the sum of their inverse exponents and their squared distance.
def soft(v: Real, d: Real) -> Real:
    return 2 / sqrt(v) / sqrt(pi) * boys(0, d / v) if d < 0.00000000123 * v else erf(sqrt(d / v)) / sqrt(d)

# Derivative n of a Gaussian on a line.
def g1(n: Nat, a: Real, x: Real) -> Real:
    return qm_gauss_derivative(n, a, x) * exp(-a * x ** 2)

# The mean of the product of two such derivatives' polynomials, under a normal law of variance v. For n, m <= 2.
def mom(n: Nat, a: Real, x: Real, m: Nat, b: Real, y: Real, v: Real) -> Real:
    f = qm_gauss_derivative(n, a, x) + 4 * a * a * v if n == 2 else qm_gauss_derivative(n, a, x)
    g = qm_gauss_derivative(m, b, y) + 4 * b * b * v if m == 2 else qm_gauss_derivative(m, b, y)
    return g if n == 0 else f if m == 0 else f * g + 4 * n * m * a * b * v * (
        qm_gauss_derivative(n - 1, a, x) * qm_gauss_derivative(m - 1, b, y) + (2 * a * b * v if n + m == 4 else 0))

# The integral of two derivatives of Gaussians times exp(d + 2 s x - c x^2).
def j1(n: Nat, a: Real, x: Real, m: Nat, b: Real, y: Real, c: Real, s: Real, d: Real) -> Real:
    p = a + b + c
    o = (a * x + b * y + s) / p
    return sqrt(pi / p) * exp(d - a * x * x - b * y * y + p * o * o) * mom(n, a, o - x, m, b, o - y, 1 / (2 * p))

# The overlap of two round Gaussians at squared distance d.
def ovl(a: Real, b: Real, d: Real) -> Real:
    return sqrt(pi / (a + b)) ** 3 * exp(-(a * b / (a + b)) * d)

# Their kinetic energy, divided by their overlap.
def kinr(a: Real, b: Real, d: Real) -> Real:
    return a * b / (a + b) * (3 - 2 * (a * b / (a + b)) * d)

def nZ(a: Nat) -> Nat:
    return 3 if a == 0 else 6 if a < 5 else 1

# A coordinate, from its code.
def dec(n: Nat) -> Real:
    return (real(n) - 100000000) / 1000000

def nC0(a: Nat) -> Nat:
    return 100521000 if a == 0 else 101702000 if a == 1 else 100158000 if a == 2 else 101056000 if a == 3 else 97301000 if a == 4 else 103709000 if a == 5 else 100356000 if a == 6 else 103125000 if a == 7 else 100356000 if a == 8 else 96450000 if a == 9 else 96450000 if a == 10 else 96686000

def nC1(a: Nat) -> Nat:
    return 105368000 if a == 0 else 101867000 if a == 1 else 99830000 if a == 2 else 97106000 if a == 3 else 100056000 if a == 4 else 101289000 if a == 5 else 96069000 if a == 6 else 96993000 if a == 7 else 96069000 if a == 8 else 99140000 if a == 9 else 99140000 if a == 10 else 102043000

def nC2(a: Nat) -> Nat:
    return 100000000 if a == 0 else 100000000 if a == 1 else 100000000 if a == 2 else 100000000 if a == 3 else 100000000 if a == 4 else 100000000 if a == 5 else 98333000 if a == 6 else 100000000 if a == 7 else 101667000 if a == 8 else 98332000 if a == 9 else 101668000 if a == 10 else 100000000

def nX(a: Nat, k: Nat) -> Real:
    return dec(nC0(a) if k == 0 else nC1(a) if k == 1 else nC2(a))

def nD(a: Nat, b: Nat) -> Real:
    return sum((nX(a, k) - nX(b, k)) ** 2 for k in range(3))

Enuc = sum(real(nZ(a)) * nZ(b) / sqrt(nD(a, b)) for a in range(12) for b in range(a))

# The weight of an entry of a symmetric matrix's lower triangle.
def two(i: Nat, j: Nat) -> Real:
    return real(1) if i == j else real(2)

def gap(A: Real, lo: Real, hi: Real) -> Real:
    return max(0, max(lo - A, A - hi))

def cram(n: Nat) -> Real:
    return 1.0 if n == 0 else 1.3 if n == 1 else 2.5 if n == 2 else 6.0 if n == 3 else 17.0 if n == 4 else 54.0 if n == 5 else 185.0 if n == 6 else 680.0

# A bound on derivative n of a Gaussian, beyond the distance d from its centre.
def env(n: Nat, a: Real, d: Real) -> Real:
    return cram(n) * sqrt(a) ** n * exp(-a * d ** 2 / 2)

# A sharper one, on an interval.
def sup1(n: Nat, a: Real, A: Real, lo: Real, hi: Real) -> Real:
    d = gap(A, lo, hi)
    return min(env(n, a, d), max(abs(g1(n, a, (lo + hi) / 2 - A)), max(abs(g1(n, a, lo - A)), abs(g1(n, a, hi - A))))
        + env(n + 2, a, d) * ((hi - lo) / 2) ** 2 / 8)

# Values at nodes of spacing h, whose interpolation lies above or below a Gaussian.
def upG(a: Real, h: Real, x: Real) -> Real:
    return exp(-a * x ** 2 + a * h ** 2 / 4)

def loG(a: Real, h: Real, x: Real) -> Real:
    return exp(-a * x ** 2 - (a * h * (abs(x) + h / 2)) ** 2 / 2)

# Two trees of boxes. Each leaf has a grid.
def tN(w: Nat) -> Nat: ...
def tLo(w: Nat, b: Nat, k: Nat) -> Real: ...
def tHi(w: Nat, b: Nat, k: Nat) -> Real: ...
def tCh(w: Nat, b: Nat) -> Nat: ...
def tAx(w: Nat, b: Nat) -> Nat: ...
def tM(w: Nat, b: Nat, k: Nat) -> Nat: ...

def tH(w: Nat, b: Nat, k: Nat) -> Real:
    return (tHi(w, b, k) - tLo(w, b, k)) / tM(w, b, k)

def tP(w: Nat, b: Nat, k: Nat, i: Nat) -> Real:
    return tLo(w, b, k) + i * tH(w, b, k)

# The same nodes, with one more before them.
def tG(w: Nat, b: Nat, k: Nat, i: Nat) -> Real:
    return tP(w, b, k, i) - tH(w, b, k)

# Bounds on a leaf for derivative n of a Gaussian (o = 0), and for the errors of its linear (o = 1) and cubic (o = 2) interpolation.
def tS(w: Nat, b: Nat, k: Nat, o: Nat, n: Nat, a: Real, A: Real) -> Real:
    h = tH(w, b, k)
    return sup1(n, a, A, tLo(w, b, k), tHi(w, b, k)) if o == 0 else sup1(n + 2, a, A, tLo(w, b, k), tHi(w, b, k)) * h ** 2 / 8 if o == 1 else (
        sup1(n + 4, a, A, tLo(w, b, k) - h, tHi(w, b, k) + h) * h ** 4 / 34)

def dif(a: Real, b: Real, c: Real) -> Real:
    return a - b - b + c

assert all(0 < tN(w) and all(tLo(w, 0, k) <= -4096 and 4096 <= tHi(w, 0, k) for k in range(3)) for w in range(2))
assert all(0 < tM(w, b, k) and tLo(w, b, k) < tHi(w, b, k) for w in range(2) for b in range(tN(w)) for k in range(3))
assert all(tCh(w, b) == 0 or b < tCh(w, b) and tCh(w, b) + 1 < tN(w) and tAx(w, b) < 3
    and tLo(w, tCh(w, b) + 1, tAx(w, b)) <= tHi(w, tCh(w, b), tAx(w, b))
    and all(tLo(w, tCh(w, b), k) <= tLo(w, b, k) and tHi(w, b, k) <= tHi(w, tCh(w, b) + 1, k)
        and (k == tAx(w, b) or tLo(w, tCh(w, b) + 1, k) <= tLo(w, b, k) and tHi(w, b, k) <= tHi(w, tCh(w, b), k)) for k in range(3))
    for w in range(2) for b in range(tN(w)))

# Fields are sums of Gaussians. Type j in the plane has uN(j) factors across it. Type uJ() is the constant.
def uJ() -> Nat: ...
def uG() -> Nat: ...
def uL() -> Nat: ...
def uA(j: Nat) -> Real: ...
def uX(j: Nat, k: Nat) -> Nat: ...
def uN(j: Nat) -> Nat: ...
def uZ(j: Nat, l: Nat) -> Nat: ...
def vN() -> Nat: ...
def vC(v: Nat) -> Real: ...
def vZ(v: Nat) -> Nat: ...

@table(uJ() + 1, 2)
def uP(j: Nat, k: Nat) -> Real:
    return dec(uX(j, k))

@table(vN())
def vP(v: Nat) -> Real:
    return dec(vZ(v))

assert all(0.0001 <= uA(j) and uA(j) <= 90000 and abs(uP(j, 0)) <= 96 and abs(uP(j, 1)) <= 96
    and 0.0001 <= vC(uZ(j, l)) and vC(uZ(j, l)) <= 90000 and abs(vP(uZ(j, l))) <= 96 for j in range(uJ()) for l in range(uN(j)))
assert uG() <= uJ() and uA(uJ()) == 0 and uN(uJ()) == 1 and vC(uZ(uJ(), 0)) == 0

# The two fields of the trial state, and the faces: one-body potentials that lie below H - E0.
def cG(j: Nat, l: Nat) -> Real: ...
def cC(j: Nat, l: Nat) -> Real: ...
def fK() -> Nat: ...
def fT(f: Nat) -> Real: ...
def fP(f: Nat) -> Real: ...
def fS(f: Nat) -> Real: ...
def fA(f: Nat) -> Real: ...
def fB(f: Nat) -> Real: ...
def fC(f: Nat) -> Real: ...
def fE(f: Nat) -> Real: ...

# A majorant of a face's quadratic part.
def cQ(f: Nat, j: Nat, l: Nat) -> Real: ...
def fQ(f: Nat) -> Real: ...

@table(6 + fK(), uG(), uL())
def qCoef(e: Nat, j: Nat, l: Nat) -> Real:
    return cG(j, l) if e < 3 else cC(j, l) if e < 6 else cQ(e - 6, j, l)

def qOrd(e: Nat, k: Nat) -> Nat:
    return 1 if e == k or e == k + 3 else 0

assert all(0 <= fT(f) and abs(fP(f)) <= 9 and 0 <= fS(f) and fS(f) <= 100 and 0 <= fC(f) and fC(f) <= 100 and 0.000001 <= fQ(f) for f in range(fK()))
assert all(sum(abs(qCoef(e, j, l)) for j in range(uG()) for l in range(uN(j))) <= 10000000000 for e in range(6 + fK()))

# The number of nodes of a leaf at which the majorants fail.
def leafQ(b: Nat) -> Nat:
    @table(2, tM(1, b, 0) + 3, uG())
    def X(d: Nat, i: Nat, j: Nat) -> Real:
        return g1(d, uA(j), tG(1, b, 0, i) - uP(j, 0))
    @table(2, tM(1, b, 1) + 3, uG())
    def Y(d: Nat, i: Nat, j: Nat) -> Real:
        return g1(d, uA(j), tG(1, b, 1, i) - uP(j, 1))
    @table(2, tM(1, b, 2) + 3, vN())
    def Z(d: Nat, i: Nat, v: Nat) -> Real:
        return g1(d, vC(v), tG(1, b, 2, i) - vP(v))
    @table(2, 3, 2, uG())
    def S(k: Nat, o: Nat, d: Nat, j: Nat) -> Real:
        return tS(1, b, k, o, d, uA(j), uP(j, k))
    @table(3, 2, vN())
    def T(o: Nat, d: Nat, v: Nat) -> Real:
        return tS(1, b, 2, o, d, vC(v), vP(v))
    @table(2, 2, 3, uG())
    def SS(d: Nat, e: Nat, t: Nat, j: Nat) -> Real:
        return sum(S(0, u, d, j) * S(1, t - u, e, j) for u in range(t + 1))
    @table(6 + fK())
    def E0(e: Nat) -> Real:
        return sum(abs(qCoef(e, j, l)) * sum(SS(qOrd(e, 0), qOrd(e, 1), t, j) * T(2 - t, qOrd(e, 2), uZ(j, l)) for t in range(3)) for j in range(uG()) for l in range(uN(j)))
    @table(6 + fK(), tM(1, b, 2) + 3, uG())
    def W(e: Nat, i: Nat, j: Nat) -> Real:
        return sum(qCoef(e, j, l) * Z(qOrd(e, 2), i, uZ(j, l)) for l in range(uN(j)))
    @table(2, 2, tM(1, b, 0) + 3, tM(1, b, 1) + 3, uG())
    def XY(d: Nat, e: Nat, x: Nat, y: Nat, j: Nat) -> Real:
        return X(d, x, j) * Y(e, y, j)
    @table(tM(1, b, 0) + 3, tM(1, b, 1) + 3, tM(1, b, 2) + 3, 6 + fK())
    def G(x: Nat, y: Nat, z: Nat, e: Nat) -> Real:
        return sum(XY(qOrd(e, 0), qOrd(e, 1), x, y, j) * W(e, z, j) for j in range(uG()))
    def F(x: Nat, y: Nat, z: Nat, e: Nat) -> Real:
        return G(x + 1, y + 1, z + 1, e)
    def node(x: Nat, y: Nat, z: Nat) -> Nat:
        @table(6 + fK(), 3)
        def D(e: Nat, k: Nat) -> Real:
            return dif(G(x, y + 1, z + 1, e), F(x, y, z, e), G(x + 2, y + 1, z + 1, e)) if k == 0 else (
                dif(G(x + 1, y, z + 1, e), F(x, y, z, e), G(x + 1, y + 2, z + 1, e)) if k == 1 else dif(G(x + 1, y + 1, z, e), F(x, y, z, e), G(x + 1, y + 1, z + 2, e)))
        @table(6)
        def E(e: Nat) -> Real:
            return E0(e) + (abs(D(e, 0)) + abs(D(e, 1)) + abs(D(e, 2))) / 6
        sg = sum((abs(F(x, y, z, d)) + E(d)) ** 2 for d in range(3))
        sc = sum((abs(F(x, y, z, d + 3)) + E(d + 3)) ** 2 for d in range(3))
        def fails(f: Nat) -> Nat:
            p = abs(fP(f))
            @table(3)
            def U(d: Nat) -> Real:
                return F(x, y, z, d + 3) + fP(f) * F(x, y, z, d)
            return 0 if sum(U(d) ** 2 + 2 * (E0(d + 3) + p * E0(d)) * abs(U(d)) + (E(d + 3) + p * E(d)) ** 2 for d in range(3)) + fS(f) * sg + fC(f) * sc + sum(
                max(0, D(6 + f, k) - 2 * sum(U(d) * (D(d + 3, k) + fP(f) * D(d, k)) for d in range(3))) for k in range(3)) / 6 + E0(6 + f) < F(x, y, z, 6 + f) + fQ(f) else 1
        return sum(fails(f) for f in range(fK()))
    return sum(node(x, y, z) for x in range(tM(1, b, 0) + 1) for y in range(tM(1, b, 1) + 1) for z in range(tM(1, b, 2) + 1))

assert all(tCh(1, b) != 0 or tHi(1, b, 2) < 0 or leafQ(b) == 0 for b in range(tN(1)))

# Both fields are odd in z, and the majorants are even.
def uMir(j: Nat, l: Nat) -> Nat: ...

assert all(uMir(j, l) < uN(j) and uMir(j, uMir(j, l)) == l and vC(uZ(j, uMir(j, l))) == vC(uZ(j, l)) and vZ(uZ(j, uMir(j, l))) + vZ(uZ(j, l)) == 200000000
    and cG(j, uMir(j, l)) == -cG(j, l) and cC(j, uMir(j, l)) == -cC(j, l) and all(cQ(f, j, uMir(j, l)) == cQ(f, j, l) for f in range(fK())) for j in range(uG()) for l in range(uN(j)))

# The range separation, and Gaussians above the short-range Coulomb potential.
def sMu() -> Real: ...
def lN() -> Nat: ...
def lA(s: Nat) -> Real: ...
def lC(s: Nat) -> Real: ...
def lEps() -> Real: ...
def lC0() -> Real: ...
def lM() -> Nat: ...
def lG(i: Nat) -> Real: ...

def lP(r: Real, R: Real, k: Nat) -> Real:
    return qm_below_poles(lEps(), -1, 4, r, R, k) + qm_below_soft(1, sMu(), 4, r, R, k) + sum(
        qm_below_gaussian(lC(s), lA(s), 4, r, R, k) for s in range(lN()))

assert 0 < sMu() and 0 < lEps() and 0 < lM() and lG(0) == 0 and lG(lM()) == 0 and all(0 < lA(s) for s in range(lN()))
assert all(-lC0() <= lP(lG(i), lG(i + 1), 0) + sum(min(0, lP(lG(i), lG(i + 1), k + 1)) for k in range(4)) for i in range(lM()))

# A frame of round Gaussians, each with its mirror image. The first rTail() carry the nuclei's narrowest Gaussians.
def rN() -> Nat: ...
def rTail() -> Nat: ...
def rA(i: Nat) -> Real: ...
def rX(i: Nat, k: Nat) -> Nat: ...

# For the charge Z, the first lV(Z) Gaussians are terms of the fields. The others are in the frame.
def lV(z: Nat) -> Nat: ...
def lJ(a: Nat, s: Nat) -> Nat: ...
def lL(a: Nat, s: Nat) -> Nat: ...

assert all((lJ(a, s) < uJ() and lL(a, s) < uN(lJ(a, s)) and uA(lJ(a, s)) == lA(s) and uX(lJ(a, s), 0) == nC0(a) and uX(lJ(a, s), 1) == nC1(a)
        and vC(uZ(lJ(a, s), lL(a, s))) == lA(s) and vZ(uZ(lJ(a, s), lL(a, s))) == nC2(a)) if s < lV(nZ(a)) else
    (lJ(a, s) < rTail() and rA(lJ(a, s)) == lA(s) and rX(lJ(a, s), 0) == nC0(a) and rX(lJ(a, s), 1) == nC1(a) and rX(lJ(a, s), 2) == nC2(a))
    for a in range(12) for s in range(lN()))

@table(uJ(), uL())
def cN(j: Nat, l: Nat) -> Real:
    return sum((nZ(a) * lC(s) if lJ(a, s) == j and lL(a, s) == l else 0) if s < lV(nZ(a)) else 0 for a in range(12) for s in range(lN()))

@table(rTail())
def rV(i: Nat) -> Real:
    return sum(0 if s < lV(nZ(a)) else (nZ(a) * lC(s) if lJ(a, s) == i else 0) for a in range(12) for s in range(lN())) / 2

@table(2 * rN(), 3)
def rP(i: Nat, k: Nat) -> Real:
    return -dec(rX(i // 2, k)) if k == 2 and i % 2 == 1 else dec(rX(i // 2, k))

# The frame's weights, and the share of the kinetic energy that they use.
def rT(i: Nat) -> Real: ...
def rZ(i: Nat) -> Real: ...
def rEta() -> Real: ...

@table(rN())
def rU(i: Nat) -> Real:
    return rT(i) * rA(i) - ((1 + rZ(i)) * rV(i) if i < rTail() else 0)

# The Gaussian exp(wL - wB |x - wX|^2), by which the frame exceeds each face's potential.
def wL() -> Real: ...
def wB() -> Real: ...
def wX(k: Nat) -> Real: ...

# The reference potential, and the whole potential of a face. For n = 1 the term has a derivative in z.
def cFd(f: Nat, j: Nat, l: Nat) -> Real: ...
def fV(f: Nat) -> Real: ...

@table(fK(), uG(), uL())
def cF(f: Nat, j: Nat, l: Nat) -> Real:
    return cFd(f, j, l) if uA(j) < 2 * sMu() ** 2 and vC(uZ(j, l)) < 2 * sMu() ** 2 else 0

@table(fK(), 2, uJ() + 1, uL())
def cV(f: Nat, n: Nat, j: Nat, l: Nat) -> Real:
    return ((cF(f, j, l) - fT(f) * (cQ(f, j, l) + fA(f) * cG(j, l) + fB(f) * cC(j, l)) if j < uG() else 0) - cN(j, l) if j < uJ() else fV(f)) if n == 0 else (
        2 * fT(f) * (cC(j, l) + fP(f) * cG(j, l)) if j < uG() else 0)

assert all(0 <= rT(i) and 0 <= rU(i) and 0.0001 <= rA(i) for i in range(rN())) and all(abs(rP(i, k)) <= 96 for i in range(2 * rN()) for k in range(3))
assert sum(rT(i // 2) for i in range(2 * rN())) <= 1000000 and 0.000001 <= rEta() and exp(wL()) <= 1000 and 0.0001 <= wB() and all(abs(wX(k)) <= 96 for k in range(3))
assert all(0.000001 <= fV(f) and sum(abs(cV(f, n, j, l)) for j in range(uJ()) for l in range(uN(j))) <= 10000000000 for f in range(fK()) for n in range(2))

# The frame's Gaussians that matter in each leaf.
def aO(b: Nat) -> Nat: ...
def aN(b: Nat) -> Nat: ...
def aI(e: Nat) -> Nat: ...

assert all(aI(aO(b) + j) < 2 * rN() and all(aI(aO(b) + i) != aI(aO(b) + j) for i in range(j)) for b in range(tN(0)) for j in range(aN(b)))

def leafV(b: Nat) -> Nat:
    @table(tM(0, b, 0) + 3, uJ())
    def X(i: Nat, j: Nat) -> Real:
        return g1(0, uA(j), tG(0, b, 0, i) - uP(j, 0))
    @table(tM(0, b, 1) + 3, uJ())
    def Y(i: Nat, j: Nat) -> Real:
        return g1(0, uA(j), tG(0, b, 1, i) - uP(j, 1))
    @table(2, tM(0, b, 2) + 3, vN())
    def Z(d: Nat, i: Nat, v: Nat) -> Real:
        return g1(d, vC(v), tG(0, b, 2, i) - vP(v))
    @table(2, 3, uJ())
    def S(k: Nat, o: Nat, j: Nat) -> Real:
        return tS(0, b, k, o, 0, uA(j), uP(j, k))
    @table(3, 2, vN())
    def T(o: Nat, d: Nat, v: Nat) -> Real:
        return tS(0, b, 2, o, d, vC(v), vP(v))
    @table(3, uJ())
    def SS(t: Nat, j: Nat) -> Real:
        return sum(S(0, u, j) * S(1, t - u, j) for u in range(t + 1))
    @table(fK(), 2)
    def E(f: Nat, n: Nat) -> Real:
        return sum(abs(cV(f, n, j, l)) * sum(SS(t, j) * T(2 - t, n, uZ(j, l)) for t in range(3)) for j in range(uJ()) for l in range(uN(j)))
    @table(fK(), tM(0, b, 2) + 3, uJ())
    def W(f: Nat, i: Nat, j: Nat) -> Real:
        return sum(cV(f, 0, j, l) * Z(0, i, uZ(j, l)) for l in range(uN(j))) + sum(cV(f, 1, j, l) * Z(1, i, uZ(j, l)) for l in range(uN(j)))
    @table(tM(0, b, 0) + 3, tM(0, b, 1) + 3, uJ())
    def XY(x: Nat, y: Nat, j: Nat) -> Real:
        return X(x, j) * Y(y, j)
    @table(tM(0, b, 0) + 3, tM(0, b, 1) + 3, tM(0, b, 2) + 3)
    def C(x: Nat, y: Nat, z: Nat) -> Real:
        return sum(XY(x, y, uG() + j) * W(0, z, uG() + j) for j in range(uJ() - uG()))
    @table(tM(0, b, 0) + 3, tM(0, b, 1) + 3, tM(0, b, 2) + 3, fK())
    def V(x: Nat, y: Nat, z: Nat, f: Nat) -> Real:
        return sum(XY(x, y, j) * W(f, z, j) for j in range(uG())) + C(x, y, z)
    def bend(x: Nat, y: Nat, z: Nat, f: Nat) -> Real:
        return (abs(dif(V(x, y + 1, z + 1, f), V(x + 1, y + 1, z + 1, f), V(x + 2, y + 1, z + 1, f)))
            + abs(dif(V(x + 1, y, z + 1, f), V(x + 1, y + 1, z + 1, f), V(x + 1, y + 2, z + 1, f)))
            + abs(dif(V(x + 1, y + 1, z, f), V(x + 1, y + 1, z + 1, f), V(x + 1, y + 1, z + 2, f)))) / 6
    m = max(tM(0, b, 0), max(tM(0, b, 1), tM(0, b, 2))) + 1
    @table(3, m, aN(b))
    def U(k: Nat, i: Nat, j: Nat) -> Real:
        return upG(rA(aI(aO(b) + j) // 2), tH(0, b, k), tP(0, b, k, i) - rP(aI(aO(b) + j), k))
    @table(3, m, aN(b))
    def L(k: Nat, i: Nat, j: Nat) -> Real:
        return loG(rA(aI(aO(b) + j) // 2), tH(0, b, k), tP(0, b, k, i) - rP(aI(aO(b) + j), k))
    @table(tM(0, b, 0) + 1, tM(0, b, 1) + 1, aN(b))
    def UU(x: Nat, y: Nat, j: Nat) -> Real:
        return rT(aI(aO(b) + j) // 2) * (U(0, x, j) * U(1, y, j))
    @table(tM(0, b, 0) + 1, tM(0, b, 1) + 1, aN(b))
    def LL(x: Nat, y: Nat, j: Nat) -> Real:
        return rU(aI(aO(b) + j) // 2) * (L(0, x, j) * L(1, y, j))
    @table(3, m)
    def G(k: Nat, i: Nat) -> Real:
        return upG(wB(), tH(0, b, k), tP(0, b, k, i) - wX(k))
    @table(2 * rN())
    def B(i: Nat) -> Real:
        return rT(i // 2) * exp(-rA(i // 2) * sum(gap(rP(i, k), tLo(0, b, k), tHi(0, b, k)) ** 2 for k in range(3)))
    room = rEta() - (sum(B(i) for i in range(2 * rN())) - sum(B(aI(aO(b) + j)) for j in range(aN(b))))
    top = exp(wL())
    @table(tM(0, b, 0) + 1, tM(0, b, 1) + 1, tM(0, b, 2) + 1)
    def F(x: Nat, y: Nat, z: Nat) -> Real:
        return sum(LL(x, y, j) * L(2, z, j) for j in range(aN(b)))
    return sum((0 if sum(UU(x, y, j) * U(2, z, j) for j in range(aN(b))) < room else 1) + sum(
        0 if top * (G(0, x) * G(1, y) * G(2, z)) + (E(f, 0) + E(f, 1) + bend(x, y, z, f)) < F(x, y, z) + V(x + 1, y + 1, z + 1, f) + fV(f) else 1 for f in range(fK()))
        for x in range(tM(0, b, 0) + 1) for y in range(tM(0, b, 1) + 1) for z in range(tM(0, b, 2) + 1))

assert all(tCh(0, b) != 0 or leafV(b) == 0 for b in range(tN(0)))

# The basis: bN() round Gaussians, and further ones up to bM(). Each has a type in the plane and one across it.
def bN() -> Nat: ...
def bM() -> Nat: ...
def bT() -> Nat: ...
def bZ() -> Nat: ...
def btA(t: Nat) -> Real: ...
def btX(t: Nat, k: Nat) -> Real: ...
def bzA(z: Nat) -> Real: ...
def bzZ(z: Nat) -> Real: ...
def bIt(p: Nat) -> Nat: ...
def bIz(p: Nat) -> Nat: ...
def bMir(p: Nat) -> Nat: ...
def bKap() -> Real: ...

def bA(p: Nat) -> Real:
    return btA(bIt(p))

def bP(p: Nat, k: Nat) -> Real:
    return bzZ(bIz(p)) if k == 2 else btX(bIt(p), k)

assert bN() <= bM() and 0 <= bKap() and all(0 < bA(p) and bzA(bIz(p)) == bA(p) for p in range(bM()))
assert all(bMir(p) < bM() and (bN() <= p or bMir(p) < bN()) and bIt(bMir(p)) == bIt(p) and bzZ(bIz(bMir(p))) == -bzZ(bIz(p)) for p in range(bM()))

def bD(p: Nat, q: Nat) -> Real:
    return sum((bP(p, k) - bP(q, k)) ** 2 for k in range(3))

@table(bM(), bM())
def bS(p: Nat, q: Nat) -> Real:
    return ovl(bA(p), bA(q), bD(p, q))

# The kinetic energy of a function that is orthogonal to the basis bounds its means over the frame, for each parity s.
def kH() -> Nat: ...
def kP(g: Nat) -> Nat: ...
def kG() -> Nat: ...
def kQ(g: Nat) -> Nat: ...
def kN(s: Nat) -> Nat: ...
def kM(s: Nat) -> Nat: ...
def kR(s: Nat, j: Nat, g: Nat) -> Real: ...
def kL(s: Nat, j: Nat, g: Nat) -> Real: ...

kKin = 1 - 272 * lEps()
kRest = kKin - rEta()

assert 0 < kRest and rTail() <= rN() and all(0 < rZ(i) and 0 <= rV(i) for i in range(rTail()))
assert all(kN(s) <= kH() and kM(s) <= kG() for s in range(2)) and all(kP(g) < bM() for g in range(kH())) and all(kQ(g) < kH() and kP(kQ(g)) < bN() for g in range(kG()))

def kSg(s: Nat) -> Real:
    return 1 - 2 * real(s)

@table(rN() + kH())
def kA(h: Nat) -> Real:
    return rA(h) if h < rN() else bA(kP(h - rN()))

@table(rN() + kH(), 3)
def kX(h: Nat, k: Nat) -> Real:
    return rP(2 * h, k) if h < rN() else bP(kP(h - rN()), k)

@table(rN() + kH())
def kV(h: Nat) -> Real:
    return sqrt(pi / kA(h)) ** 3

def kD(m: Nat, h: Nat, g: Nat) -> Real:
    return (kX(h, 0) - kX(g, 0)) ** 2 + (kX(h, 1) - kX(g, 1)) ** 2 + (kX(h, 2) - kSg(m) * kX(g, 2)) ** 2

@table(rN() + kH(), rN() + kH(), 2)
def kCou(h: Nat, g: Nat, m: Nat) -> Real:
    return 0 if h < g else kV(h) * kV(g) * soft(1 / kA(h) + 1 / kA(g), kD(m, h, g)) / (2 * pi)

@table(2, rN() + kH(), rN() + kH())
def kK(s: Nat, h: Nat, g: Nat) -> Real:
    return 2 * (kCou(max(h, g), min(h, g), 0) + kSg(s) * kCou(max(h, g), min(h, g), 1))

def kOv(s: Nat, h: Nat, g: Nat) -> Real:
    return 2 * (ovl(kA(h), kA(g), kD(0, h, g)) + kSg(s) * ovl(kA(h), kA(g), kD(1, h, g)))

def kTk(s: Nat, h: Nat, g: Nat) -> Real:
    return 2 * (ovl(kA(h), kA(g), kD(0, h, g)) * kinr(kA(h), kA(g), kD(0, h, g)) + kSg(s) * (ovl(kA(h), kA(g), kD(1, h, g)) * kinr(kA(h), kA(g), kD(1, h, g))))

@table(2, rN() + kH(), kG())
def kW(s: Nat, h: Nat, g: Nat) -> Real:
    return kOv(s, h, rN() + kQ(g)) + bKap() * kK(s, h, rN() + kQ(g))

@table(2, kG(), kG())
def kT(s: Nat, h: Nat, g: Nat) -> Real:
    return kTk(s, rN() + kQ(h), rN() + kQ(g)) + bKap() * kOv(s, rN() + kQ(h), rN() + kQ(g)) + bKap() * kW(s, rN() + kQ(g), h)

@table(2, kG(), kG())
def kTL(s: Nat, j: Nat, h: Nat) -> Real:
    return sum(kL(s, j, g) * kT(s, h, g) for g in range(j + 1))

assert all(psd(kM(s), lambda i, j: 0 if i < j else two(i, j) * ((real(1) if i == j else 0) - sum(kL(s, i, h) * kTL(s, j, h) for h in range(i + 1)))) for s in range(2))

def kSt(i: Nat) -> Nat:
    return i if i < rN() else rN()

def kLen(i: Nat) -> Nat:
    return i - rN() + 1

@table(2, rN() + kH(), kH())
def kC(s: Nat, i: Nat, g: Nat) -> Real:
    return sqrt(rT(i) * rA(i) / kV(i) / 2) if i < rN() else kR(s, i - rN(), g)

@table(2, rN() + kH(), rN() + kH())
def kKC(s: Nat, i: Nat, h: Nat) -> Real:
    return sum(kC(s, i, g) * kK(s, h, kSt(i) + g) for g in range(kLen(i))) if i < rN() + kN(s) else 0

@table(2, kG(), rN() + kH())
def kWL(s: Nat, j: Nat, h: Nat) -> Real:
    return sum(kL(s, j, g) * kW(s, h, g) for g in range(j + 1)) if j < kM(s) else 0

@table(2, rN() + kH(), kG())
def kO(s: Nat, i: Nat, j: Nat) -> Real:
    return sum(kC(s, i, g) * kWL(s, j, kSt(i) + g) for g in range(kLen(i)))

assert all(psd(rN() + kN(s), lambda i, k: 0 if i < k else two(i, k) * ((kRest if i == k else 0)
    - sum(kC(s, k, g) * kKC(s, i, kSt(k) + g) for g in range(kLen(k))) + sum(kO(s, i, j) * kO(s, k, j) for j in range(kM(s))))) for s in range(2))

@table(2, bM(), kH())
def kRf(s: Nat, p: Nat, j: Nat) -> Real:
    return sum((kR(s, j, g) if kP(g) == p else 0) + (kR(s, j, g) * kSg(s) if bMir(kP(g)) == p else 0) for g in range(j + 1))

@table(bM(), bM())
def kPi(p: Nat, q: Nat) -> Real:
    return 0 if p < q else sum(kRf(s, p, j) * kRf(s, q, j) for s in range(2) for j in range(kN(s)))

# The potentials' matrices. A Gaussian in the plane is exp(v3 + 2 v1 x + 2 v2 y - v0 (x^2 + y^2)), and these v add in a product.
def nat2(a: Real, x: Real, y: Real, i: Nat) -> Real:
    return a if i == 0 else a * x if i == 1 else a * y if i == 2 else -a * (x ** 2 + y ** 2)

def e2(c: Real, s: Real, t: Real, d: Real) -> Real:
    return exp(d + (s * s + t * t) / c) / c

def e1(c: Real, s: Real, d: Real) -> Real:
    return sqrt(pi / c) * exp(d + s * s / c)

def tri(a: Nat, b: Nat) -> Nat:
    return max(a, b) * (max(a, b) + 1) // 2 + min(a, b)

# The first bN() functions use only the first 219 types in the plane and 63 across it, so some tables stop there.
def un1(e: Nat) -> Nat: ...
def un2(e: Nat) -> Nat: ...

assert all(un1(tri(a, b)) == max(a, b) and un2(tri(a, b)) == min(a, b) for a in range(bT()) for b in range(bT()))
assert all(bIt(p) < bT() and bIz(p) < bT() and wB() < bA(p) for p in range(bM()))

@table(bT(), 4)
def mB(t: Nat, i: Nat) -> Real:
    return nat2(btA(t), btX(t, 0), btX(t, 1), i)

@table(uJ() + 1, 4)
def mU(j: Nat, i: Nat) -> Real:
    return nat2(uA(j), uP(j, 0), uP(j, 1), i)

@table(4)
def mW(i: Nat) -> Real:
    return nat2(-wB(), wX(0), wX(1), i)

@table(rTail(), 4)
def mR(j: Nat, i: Nat) -> Real:
    return nat2(rA(j), rP(2 * j, 0), rP(2 * j, 1), i)

@table(tri(bT(), 0), 4)
def mP(e: Nat, i: Nat) -> Real:
    return mB(un1(e), i) + mB(un2(e), i)

@table(bZ(), 4)
def zB(z: Nat, i: Nat) -> Real:
    return nat2(bzA(z), bzZ(z), 0, i)

@table(vN(), 4)
def zU(v: Nat, i: Nat) -> Real:
    return nat2(vC(v), vP(v), 0, i)

@table(4)
def zW(i: Nat) -> Real:
    return nat2(-wB(), wX(2), 0, i) - (wL() if i == 3 else 0)

@table(tri(63, 0), 4)
def zP(e: Nat, i: Nat) -> Real:
    return zB(un1(e), i) + zB(un2(e), i)

# Three factors. With w = 1 there is also the weight, and with m = 1 the first factor has two derivatives.
@table(2, tri(bT(), 0), uJ() + 1)
def m3(w: Nat, e: Nat, j: Nat) -> Real:
    def v(i: Nat) -> Real:
        return mP(e, i) + mU(j, i) + (0 if w == 0 else mW(i))
    return e2(v(0), v(1), v(2), v(3))

@table(bT(), 219, uJ() + 1)
def m3T(t: Nat, u: Nat, j: Nat) -> Real:
    def v(i: Nat) -> Real:
        return mP(tri(t, u), i) + mU(j, i) + mW(i)
    c = v(0)
    return m3(1, tri(t, u), j) * (4 * btA(t) * (btA(t) * ((v(1) / c - btX(t, 0)) ** 2 + (v(2) / c - btX(t, 1)) ** 2 + 1 / c) - 1))

@table(2, 2, bZ(), 63, vN(), 2)
def z3(w: Nat, m: Nat, y: Nat, z: Nat, u: Nat, n: Nat) -> Real:
    def v(i: Nat) -> Real:
        return zB(z, i) + (0 if w == 0 else zW(i))
    return j1(2 * m, bzA(y), bzZ(y), n, vC(u), vP(u), v(0), v(1), v(3))

@table(fK(), 2, 2, bZ(), 63, uJ() + 1)
def z3V(f: Nat, w: Nat, m: Nat, y: Nat, z: Nat, j: Nat) -> Real:
    return sum(cV(f, n, j, l) * z3(w, m, y, z, uZ(j, l), n) for l in range(uN(j)) for n in range(2))

def mV(f: Nat, w: Nat, m: Nat, p: Nat, q: Nat) -> Real:
    e = tri(bIt(p), bIt(q))
    return pi * sum(m3(w, e, j) * z3V(f, w, m, bIz(p), bIz(q), j) for j in range(uJ() + 1))

def mVLap(f: Nat, p: Nat, q: Nat) -> Real:
    return pi * sum(m3T(bIt(p), bIt(q), j) * z3V(f, 1, 0, bIz(p), bIz(q), j) for j in range(uJ() + 1)) + mV(f, 1, 1, p, q)

# The nuclei's narrowest Gaussians.
@table(tri(219, 0), rTail())
def mT(e: Nat, j: Nat) -> Real:
    return e2(mP(e, 0) + mR(j, 0), mP(e, 1) + mR(j, 1), mP(e, 2) + mR(j, 2), mP(e, 3) + mR(j, 3))

@table(tri(63, 0), 2 * rTail())
def zT(e: Nat, j: Nat) -> Real:
    def v(i: Nat) -> Real:
        return zP(e, i) + nat2(rA(j // 2), rP(j, 2), 0, i)
    return (1 + 1 / rZ(j // 2)) * rV(j // 2) * e1(v(0), v(1), v(3))

@table(bN(), bN())
def mTail(p: Nat, q: Nat) -> Real:
    e = tri(bIt(p), bIt(q))
    z = tri(bIz(p), bIz(q))
    return 0 if p < q else pi * sum(mT(e, j // 2) * zT(z, j) for j in range(2 * rTail()))

# The square of the potential. Only the listed pairs of types are kept, and the others are below a constant.
def sN() -> Nat: ...
def sI(g: Nat) -> Nat: ...
def sJ(g: Nat) -> Nat: ...

assert all(sI(g) < uJ() + 1 and sJ(g) < sI(g) + 1 and all(sI(h) != sI(g) or sJ(h) != sJ(g) for h in range(g)) for g in range(sN()))

@table(fK(), uJ() + 1)
def sTop(f: Nat, j: Nat) -> Real:
    return sum(abs(cV(f, n, j, l)) * env(n, vC(uZ(j, l)), 0) for l in range(uN(j)) for n in range(2))

def sBound(f: Nat, i: Nat, j: Nat) -> Real:
    return (1 if uA(i) + uA(j) == 0 else exp(-(uA(i) * uA(j) / (uA(i) + uA(j))) * ((uP(i, 0) - uP(j, 0)) ** 2 + (uP(i, 1) - uP(j, 1)) ** 2))) * (sTop(f, i) * sTop(f, j))

@table(fK())
def sRest(f: Nat) -> Real:
    return sum(two(i, j) * sBound(f, i, j) for i in range(uJ() + 1) for j in range(i + 1)) - sum(two(sI(g), sJ(g)) * sBound(f, sI(g), sJ(g)) for g in range(sN()))

@table(sN(), 4)
def mS(g: Nat, i: Nat) -> Real:
    return mU(sI(g), i) + mU(sJ(g), i) + mW(i)

@table(tri(219, 0), sN())
def m4(e: Nat, g: Nat) -> Real:
    return e2(mP(e, 0) + mS(g, 0), mP(e, 1) + mS(g, 1), mP(e, 2) + mS(g, 2), mP(e, 3) + mS(g, 3))

@table(tri(vN(), 0), 4)
def zS(g: Nat, i: Nat) -> Real:
    return zU(un1(g), i) + zU(un2(g), i) + zW(i)

assert all(uZ(j, l) < bT() and 0 <= vC(uZ(j, l)) for j in range(uJ() + 1) for l in range(uN(j))) and all(0 <= uA(j) for j in range(uJ() + 1))

@table(tri(63, 0), tri(vN(), 0))
def z40(e: Nat, g: Nat) -> Real:
    return e1(zP(e, 0) + zS(g, 0), zP(e, 1) + zS(g, 1), zP(e, 3) + zS(g, 3))

@table(tri(63, 0), tri(vN(), 0), 3)
def z4(e: Nat, g: Nat, m: Nat) -> Real:
    def v(i: Nat) -> Real:
        return zP(e, i) + zS(g, i)
    return z40(e, g) if m == 0 else z40(e, g) * (v(1) / v(0) if m == 1 else (v(1) / v(0)) ** 2 + 1 / (2 * v(0)))

@table(fK(), uJ() + 1, uL(), 2)
def cW(f: Nat, j: Nat, l: Nat, m: Nat) -> Real:
    return cV(f, 0, j, l) + 2 * vC(uZ(j, l)) * vP(uZ(j, l)) * cV(f, 1, j, l) if m == 0 else -2 * vC(uZ(j, l)) * cV(f, 1, j, l)

def yN() -> Nat: ...
def yJ(h: Nat) -> Nat: ...
def yV(h: Nat) -> Nat: ...
def yI(j: Nat, v: Nat) -> Nat: ...

assert all(yJ(yI(sI(g), uZ(sJ(g), l))) == sI(g) and yV(yI(sI(g), uZ(sJ(g), l))) == uZ(sJ(g), l) for g in range(sN()) for l in range(uN(sJ(g))))

@table(fK(), tri(63, 0), yN(), 2)
def z4Y(f: Nat, e: Nat, h: Nat, n: Nat) -> Real:
    return sum(cW(f, yJ(h), l, 0) * z4(e, tri(yV(h), uZ(yJ(h), l)), n) + cW(f, yJ(h), l, 1) * z4(e, tri(yV(h), uZ(yJ(h), l)), n + 1) for l in range(uN(yJ(h))))

@table(fK(), tri(63, 0), sN())
def z4V(f: Nat, e: Nat, g: Nat) -> Real:
    return two(sI(g), sJ(g)) * sum(cW(f, sJ(g), l, 0) * z4Y(f, e, yI(sI(g), uZ(sJ(g), l)), 0) + cW(f, sJ(g), l, 1) * z4Y(f, e, yI(sI(g), uZ(sJ(g), l)), 1) for l in range(uN(sJ(g))))

def mV2(f: Nat, p: Nat, q: Nat) -> Real:
    e = tri(bIt(p), bIt(q))
    z = tri(bIz(p), bIz(q))
    return pi * sum(m4(e, g) * z4V(f, z, g) for g in range(sN()))

# The weighted overlaps of the basis and its Laplacians.
@table(2, 2, 2, bT(), bT())
def gXY(k: Nat, m: Nat, n: Nat, t: Nat, u: Nat) -> Real:
    return j1(2 * m, btA(t), btX(t, k), 2 * n, btA(u), btX(u, k), -wB(), -wB() * wX(k), wB() * wX(k) ** 2)

@table(2, 2, bZ(), bZ())
def gZ(m: Nat, n: Nat, y: Nat, z: Nat) -> Real:
    return j1(2 * m, bzA(y), bzZ(y), 2 * n, bzA(z), bzZ(z), zW(0), zW(1), zW(3))

def gOrd(m: Nat, i: Nat, k: Nat) -> Nat:
    return m if i == k else 0

def mG(m: Nat, n: Nat, p: Nat, q: Nat) -> Real:
    return sum(gXY(0, gOrd(m, i, 0), gOrd(n, j, 0), bIt(p), bIt(q)) * gXY(1, gOrd(m, i, 1), gOrd(n, j, 1), bIt(p), bIt(q))
        * gZ(gOrd(m, i, 2), gOrd(n, j, 2), bIz(p), bIz(q)) for i in range(2 * m + 1) for j in range(2 * n + 1))

# Gaussians, some of them growing, whose sum is at least 1 / vs.
def pN() -> Nat: ...
def pA(s: Nat) -> Real: ...
def pC(s: Nat) -> Real: ...
def pNu() -> Real: ...

def pLow(r: Real, R: Real) -> Real:
    return sum(min(pC(s) * exp(-pA(s) * r ** 2), pC(s) * exp(-pA(s) * R ** 2)) for s in range(pN() + 1))

assert all(1 <= pLow(i / 10000, (i + 1) / 10000) * (1 / ((i + 1) / 10000) - erf(sMu() * ((i + 1) / 10000)) / ((i + 1) / 10000)) for i in range(80000))
assert sMu() <= pNu() and pA(pN()) + pNu() ** 2 <= 0 and all(pA(pN()) <= pA(s) for s in range(pN()))
assert 1 <= (pC(pN()) + sum(min(0, pC(s)) * exp(-(pA(s) - pA(pN())) * 64) for s in range(pN()))) * (2 / sqrt(pi) * (pNu() - sMu()) * exp(-(pA(pN()) + pNu() ** 2) * 64))

# The orbitals of the pairs: pP() functions of the basis, and then combinations, up to pF().
def pP() -> Nat: ...
def pF() -> Nat: ...
def pB(a: Nat) -> Nat: ...
def pUd(f: Nat, a: Nat, p: Nat) -> Real: ...

def pSt(a: Nat) -> Nat:
    return pB(a) if a < pP() else 0

def pLen(a: Nat) -> Nat:
    return 1 if a < pP() else bN()

def pU(f: Nat, a: Nat, h: Nat) -> Real:
    return 1 if a < pP() else pUd(f, a - pP(), h)

@table(fK(), pF(), bN())
def pFS(f: Nat, a: Nat, q: Nat) -> Real:
    return sum(pU(f, a, h) * bS(q, pSt(a) + h) for h in range(pLen(a)))

@table(fK(), pF(), pF())
def pFF(f: Nat, a: Nat, b: Nat) -> Real:
    return sum(pU(f, a, h) * pFS(f, b, pSt(a) + h) for h in range(pLen(a)))

# Orbital a is the first of the pairs pO(a) + l, for l < pK(a).
def pE() -> Nat: ...
def pO(a: Nat) -> Nat: ...
def pK(a: Nat) -> Nat: ...
def pI(e: Nat) -> Nat: ...
def pJ(e: Nat) -> Nat: ...
def pBar(e: Nat) -> Nat: ...
def pR(f: Nat, s: Nat) -> Nat: ...
def pRmax() -> Nat: ...
def pT(f: Nat, k: Nat, e: Nat) -> Real: ...
def pD(f: Nat, s: Nat, e: Nat) -> Real: ...
def pZ(f: Nat, a: Nat) -> Real: ...

assert pP() <= pF() and all(pB(a) < bN() and all(0 < bA(pB(a)) + pA(s) for s in range(pN() + 1)) for a in range(pP()))
assert all(pI(pO(a) + l) == a and pJ(pO(a) + l) < pF() and (pP() <= a or pJ(pO(a) + l) < pP()) and pBar(pO(a) + l) < pK(pJ(pO(a) + l))
    and pJ(pO(pJ(pO(a) + l)) + pBar(pO(a) + l)) == a and pBar(pO(pJ(pO(a) + l)) + pBar(pO(a) + l)) == l for a in range(pF()) for l in range(pK(a)))
assert all(pR(f, 1) <= pR(f, 0) and all(0 <= pZ(f, a) for a in range(pF())) and all(all(0 <= pD(f, s, pO(a) + l) for s in range(2)) and all(
    pT(f, k, pO(pJ(pO(a) + l)) + pBar(pO(a) + l)) == (-1 if k < pR(f, 1) else 1) * pT(f, k, pO(a) + l) for k in range(pR(f, 0)))
    for a in range(pF()) for l in range(pK(a))) for f in range(fK()))

def pEps(f: Nat, s: Nat, e: Nat) -> Real:
    return pD(f, s, e) + pD(f, s, pO(pJ(e)) + pBar(e))

@table(pP(), pP(), 3)
def pMid(a: Nat, b: Nat, k: Nat) -> Real:
    return (bA(pB(a)) * bP(pB(a), k) + bA(pB(b)) * bP(pB(b), k)) / (bA(pB(a)) + bA(pB(b)))

@table(pP(), pP())
def pInv(a: Nat, b: Nat) -> Real:
    return 1 / (bA(pB(a)) + bA(pB(b)))

def pMean(g: Real, y: Real, d: Real) -> Real:
    return exp(-(g / y) * d) / sqrt(y) ** 3

@table(pE(), pE())
def pG(e: Nat, h: Nat) -> Real:
    v = pInv(pI(e), pI(h)) + pInv(pJ(e), pJ(h))
    d = sum((pMid(pI(e), pI(h), k) - pMid(pJ(e), pJ(h), k)) ** 2 for k in range(3))
    return bS(pB(pI(e)), pB(pI(h))) * bS(pB(pJ(e)), pB(pJ(h))) * sum(pC(s) * pMean(pA(s), 1 + pA(s) * v, d) for s in range(pN() + 1))

@table(fK(), pRmax(), pE())
def pGT(f: Nat, k: Nat, e: Nat) -> Real:
    return sum(pG(e, pO(a) + l) * pT(f, k, pO(a) + l) for a in range(pP()) for l in range(pK(a))) if k < pR(f, 0) else 0

assert all(all(0 < pEps(f, s, pO(pP() + a) + l) for a in range(pF() - pP()) for l in range(pK(pP() + a))) and
    psd(pR(f, s), lambda i, k: (real(1) if i == k else 0) - (sum(pT(f, i, pO(a) + l) * pGT(f, k, pO(a) + l) for a in range(pP()) for l in range(pK(a)))
    + sum(pT(f, i, pO(pP() + a) + l) / pEps(f, s, pO(pP() + a) + l) * pT(f, k, pO(pP() + a) + l) for a in range(pF() - pP()) for l in range(pK(pP() + a)))))
    for f in range(fK()) for s in range(2))

@table(fK(), pF(), pF())
def pLowM(f: Nat, a: Nat, b: Nat) -> Real:
    return 0 if a < b else sum((real(3) if k < pR(f, 1) else 1) * sum(pT(f, k, pO(a) + l) * sum(pT(f, k, pO(b) + m) * pFF(f, pJ(pO(a) + l), pJ(pO(b) + m))
        for m in range(pK(b))) for l in range(pK(a))) for k in range(pR(f, 0)))

@table(fK(), pF(), pF())
def pM(f: Nat, a: Nat, b: Nat) -> Real:
    return pLowM(f, max(a, b), min(a, b)) + (pZ(f, a) - sum(pD(f, s, pO(a) + l) * pFF(f, pJ(pO(a) + l), pJ(pO(a) + l)) for s in range(2) for l in range(pK(a))) if a == b else 0)

def pConst(f: Nat) -> Real:
    return sum(pLowM(f, max(a, b), min(a, b)) * pFF(f, a, b) for a in range(pF()) for b in range(pF())) + 2 * sum(pZ(f, a) * pFF(f, a, a) for a in range(pF()))

# Bessel's inequality under the weight. Function h combines functions of the basis (oM = 0) and their Laplacians (oM = 1), and row j combines those.
def oH() -> Nat: ...
def oK(h: Nat) -> Nat: ...
def oC(h: Nat, i: Nat) -> Real: ...
def oM(h: Nat, i: Nat) -> Nat: ...
def oP(h: Nat, i: Nat) -> Nat: ...
def oN() -> Nat: ...
def oB() -> Nat: ...
def oSt(j: Nat) -> Nat: ...
def oLen(j: Nat) -> Nat: ...
def oL(j: Nat, h: Nat) -> Real: ...

assert all(oM(h, i) == 0 and oP(h, i) < bM() or oM(h, i) == 1 and oP(h, i) < bN() for h in range(oH()) for i in range(oK(h)))
assert oB() <= oN() and all(oSt(j) + oLen(j) <= oH() for j in range(oN()))

@table(2, 2, bM(), bM())
def oG0(m: Nat, n: Nat, p: Nat, q: Nat) -> Real:
    return mG(m, n, p, q)

@table(oH(), oH())
def oG(h: Nat, g: Nat) -> Real:
    return sum(oC(g, k) * sum(oC(h, i) * oG0(oM(h, i), oM(g, k), oP(h, i), oP(g, k)) for i in range(oK(h))) for k in range(oK(g)))

@table(oN(), oH())
def oGL(j: Nat, h: Nat) -> Real:
    return sum(oL(j, g) * oG(h, oSt(j) + g) for g in range(oLen(j)))

assert psd(oN(), lambda i, j: 0 if i < j else two(i, j) * ((real(1) if i == j else 0) - sum(oL(i, h) * oGL(j, oSt(i) + h) for h in range(oLen(i)))))

@table(bM(), oH())
def oE0(p: Nat, h: Nat) -> Real:
    return sum(oC(h, i) * ((1 if oM(h, i) == 0 else 2 * bKap()) if oP(h, i) == p else 0) for i in range(oK(h)))

@table(bM(), oN())
def oE(p: Nat, j: Nat) -> Real:
    return sum(oL(j, g) * oE0(p, oSt(j) + g) for g in range(oLen(j)))

assert all(j < oB() or oE(p, j) == 0 for p in range(bM()) for j in range(oN()))

@table(fK(), 2, bM(), bN())
def oV0(f: Nat, m: Nat, q: Nat, p: Nat) -> Real:
    return mV(f, 1, 0, q, p) if m == 0 else mVLap(f, q, p)

@table(fK(), bN(), oH())
def oV(f: Nat, p: Nat, h: Nat) -> Real:
    return sum(oC(h, i) * oV0(f, oM(h, i), oP(h, i), p) for i in range(oK(h)))

# The unknowns are the bN() coefficients of a function's projection, and the bM() overlaps of its remainder.
@table(fK(), bN() + bM(), oN())
def oX(f: Nat, i: Nat, j: Nat) -> Real:
    return sum(oL(j, g) * oV(f, i, oSt(j) + g) for g in range(oLen(j))) if i < bN() else oE(i - bN(), j)

@table(fK(), bN() + bM(), pF())
def oF(f: Nat, i: Nat, a: Nat) -> Real:
    return pFS(f, a, i) if i < bN() else sum(pU(f, a, h) if pSt(a) + h == i - bN() else 0 for h in range(pLen(a)))

@table(fK(), bN() + bM(), pF())
def oMF(f: Nat, i: Nat, a: Nat) -> Real:
    return sum(pM(f, a, b) * oF(f, i, b) for b in range(pF()))

@table(fK(), bN(), bN())
def oHam(f: Nat, p: Nat, q: Nat) -> Real:
    return 0 if p < q else kKin * (bS(p, q) * kinr(bA(p), bA(q), bD(p, q))) + (mV(f, 0, 0, p, q) - mTail(p, q) - mV2(f, p, q) - sRest(f) * oG0(0, 0, p, q))

def oBlock(f: Nat, i: Nat, k: Nat) -> Real:
    return oHam(f, i, k) if i < bN() else (-(kKin * bKap()) if i == bN() + k else 0) if k < bN() else kPi(i - bN(), k - bN())

assert all(psd(bN() + bM(), lambda i, k: 0 if i < k else two(i, k) * (sum(oX(f, i, j) * oX(f, k, j) for j in range(oN() if i < bN() else oB()))
    + sum(oF(f, i, a) * oMF(f, k, a) for a in range(pF())) + oBlock(f, i, k))) for f in range(fK()))

# A determinant of round Gaussians.
def hN() -> Nat: ...
def hA(p: Nat) -> Real: ...
def hX(p: Nat, k: Nat) -> Real: ...
def hC(i: Nat, p: Nat) -> Real: ...
def Eup() -> Real: ...

assert all(0 < hA(p) for p in range(hN()))

def hD(p: Nat, q: Nat) -> Real:
    return sum((hX(p, k) - hX(q, k)) ** 2 for k in range(3))

@table(hN(), hN())
def hS(p: Nat, q: Nat) -> Real:
    return ovl(hA(p), hA(q), hD(p, q))

@table(17, 17)
def hW(i: Nat, j: Nat) -> Real:
    return sum(hC(j, p) * sum(hS(p, q) * hC(i, q) for q in range(hN())) for p in range(hN())) - sum(hW(k, j) * hW(k, i) / hW(k, k) for k in range(i))

@table(17, hN())
def hU(i: Nat, p: Nat) -> Real:
    return (hC(i, p) - sum(hW(k, i) / sqrt(hW(k, k)) * hU(k, p) for k in range(i))) / sqrt(hW(i, i))

assert all(0 < hW(i, i) for i in range(17))

@table(hN(), hN())
def hP(p: Nat, q: Nat) -> Real:
    return sum(hU(i, p) * hU(i, q) for i in range(17))

@table(hN(), hN())
def hV(p: Nat, q: Nat) -> Real:
    return 1 / (hA(p) + hA(q))

@table(hN(), hN(), 3)
def hM(p: Nat, q: Nat, k: Nat) -> Real:
    return (hA(p) * hX(p, k) + hA(q) * hX(q, k)) / (hA(p) + hA(q))

# At least c * soft(v, d), if v >= 0.00001.
def hUp(c: Real, p: Nat, q: Nat, r: Nat, s: Nat) -> Real:
    return 400 * abs(c) if abs(c) < 0.0000000000001234 else c * soft(hV(p, q) + hV(r, s), sum((hM(p, q, k) - hM(r, s, k)) ** 2 for k in range(3)))

assert all(0.00001 <= hV(p, q) for p in range(hN()) for q in range(hN()))

@table(hN(), hN())
def hE(p: Nat, q: Nat) -> Real:
    return 0 if p < q else 2 * hP(p, q) * (hS(p, q) * (kinr(hA(p), hA(q), hD(p, q)) - sum(
        nZ(a) * soft(hV(p, q), sum((hM(p, q, k) - nX(a, k)) ** 2 for k in range(3))) for a in range(12)))) + sum(
        two(r, s) * (0 if p * 1000 + q < r * 1000 + s else two(p * 1000 + q, r * 1000 + s) * hUp(
            (2 * hP(p, q) * hP(r, s) - (hP(p, s) * hP(q, r) + hP(p, r) * hP(q, s)) / 2) * (hS(p, q) * hS(r, s)), p, q, r, s))
        for r in range(hN()) for s in range(r + 1))

assert show(Enuc + sum(two(p, q) * hE(p, q) for p in range(hN()) for q in range(p + 1))) <= Eup()

# The reference potential is a smoothed field, whose exponents are these.
def dcv(a: Real) -> Real:
    return 2 * sMu() ** 2 * a / (2 * sMu() ** 2 - a) if a < 2 * sMu() ** 2 else a

def dcf(a: Real) -> Real:
    return sqrt(pi / (2 * sMu() ** 2)) / sqrt(pi / (2 * sMu() ** 2 + dcv(a)))

@table(fK(), uG(), uL())
def cD(f: Nat, j: Nat, l: Nat) -> Real:
    return cF(f, j, l) * (dcf(uA(j)) ** 2 * dcf(vC(uZ(j, l))))

@table(2, 2, uG(), uG())
def dXY(n: Nat, k: Nat, i: Nat, j: Nat) -> Real:
    return j1(n, dcv(uA(i)), uP(i, k), n, dcv(uA(j)), uP(j, k), 0, 0, 0)

@table(2, vN(), vN())
def dZ(n: Nat, u: Nat, v: Nat) -> Real:
    return j1(n, dcv(vC(u)), vP(u), n, dcv(vC(v)), vP(v), 0, 0, 0)

def dKin(f: Nat) -> Real:
    return sum(cD(f, i, l) * ((dXY(1, 0, i, j) * dXY(0, 1, i, j) * dZ(0, uZ(i, l), uZ(j, m)) + dXY(0, 0, i, j) * dXY(1, 1, i, j) * dZ(0, uZ(i, l), uZ(j, m))
        + dXY(0, 0, i, j) * dXY(0, 1, i, j) * dZ(1, uZ(i, l), uZ(j, m))) / 2) * cD(f, j, m) for i in range(uG()) for l in range(uN(i)) for j in range(uG()) for m in range(uN(j)))

def dAt(f: Nat, a: Nat) -> Real:
    return sum(cF(f, j, l) * (g1(0, uA(j), nX(a, 0) - uP(j, 0)) * g1(0, uA(j), nX(a, 1) - uP(j, 1)) * g1(0, vC(uZ(j, l)), nX(a, 2) - vP(uZ(j, l))))
        for j in range(uG()) for l in range(uN(j)))

def dConst(f: Nat) -> Real:
    return sum(nZ(a) * dAt(f, a) for a in range(12)) + dKin(f) / (4 * pi) + 17 * (2 * sMu() / sqrt(pi)) + sum(
        real(nZ(a)) * nZ(b) * soft((1 / sMu()) ** 2, nD(a, b)) for a in range(12) for b in range(12)) / 2

assert all(show(Eup() - Enuc + dConst(f) + pConst(f) + 34 * (fV(f) + fT(f) * (1 + fQ(f)) + 34 * lC0())) <= fE(f) for f in range(fK()))

# Quadratic splines of y, the sum of the field cG over the electrons. Spline k < 2 fK() localises face k // 2, mirrored if k is odd.
# Spline 2 fK() shifts the light. The last face also bounds the sum of the field cC.
def xN() -> Nat: ...
def xM() -> Nat: ...
def xY() -> Real: ...
def xH() -> Real: ...
def xV0(k: Nat) -> Real: ...
def xD(k: Nat, i: Nat) -> Real: ...
def xOm() -> Real: ...
def xK() -> Real: ...
def xJ() -> Real: ...

xF = fK() - 1
xB = fT(xF) * fB(xF)
xL = fE(xF) / xB

assert 0 < xN() and 0 < xM() and 0 < xH() and all(xD(k, 0) == 0 and xD(k, xN()) == 0 for k in range(2 * fK() + 1))
assert 0 < fK() and fA(xF) == 0 and 0 < xB and 0 < fE(xF) and 0.11 <= xOm() and 2 * xOm() < xK()

@table(2 * fK() + 1, xN())
def xV(k: Nat, i: Nat) -> Real:
    return xV0(k) + xH() * sum(xD(k, j) + xD(k, j + 1) for j in range(i)) / 2

@table(7, 2 * fK())
def xC(m: Nat, k: Nat) -> Real:
    f = k // 2
    return fE(f) if m == 6 else fT(f) * (1 if m == 0 else fP(f) if m == 1 else fP(f) ** 2 + fS(f) if m == 2 else fC(f) if m == 3
        else kSg(k % 2) * fA(f) if m == 4 else kSg(k % 2) * fB(f))

def xVal(k: Nat, i: Nat, t: Real) -> Real:
    return xV(k, i) + xH() * (xD(k, i) * t + (xD(k, i + 1) - xD(k, i)) * t ** 2 / 2)

def xSlope(k: Nat, i: Nat, t: Real) -> Real:
    return xD(k, i) + (xD(k, i + 1) - xD(k, i)) * t

def xErr(k: Nat, i: Nat) -> Real:
    return xH() * max(abs(xD(k, i)), abs(xD(k, i + 1))) * (1 / xM())

def xErrS(k: Nat, i: Nat) -> Real:
    return abs(xD(k, i + 1) - xD(k, i)) * (1 / xM())

def xCell(i: Nat, s: Nat) -> Nat:
    t = s / xM()
    @table(2 * fK())
    def P(k: Nat) -> Real:
        return xVal(k, i, t)
    @table(2 * fK())
    def Q(k: Nat) -> Real:
        return xErr(k, i) * (2 * abs(P(k)) + xErr(k, i))
    @table(7)
    def S(m: Nat) -> Real:
        return sum(xC(m, k) * P(k) ** 2 for k in range(2 * fK()))
    @table(7)
    def E(m: Nat) -> Real:
        return sum(abs(xC(m, k)) * Q(k) for k in range(2 * fK()))
    loc = sum((abs(xSlope(k, i, t)) + xErrS(k, i)) ** 2 for k in range(2 * fK()))
    F = xVal(2 * fK(), i, t)
    eF = xErr(2 * fK(), i)
    p = xSlope(2 * fK(), i, t)
    ep = xErrS(2 * fK(), i)
    y = xY() + xH() * (i + t)
    ey = xH() * (1 / xM())
    return 0 if (0 < S(0) - E(0) - 1 and (abs(S(1) - p) + (E(1) + ep)) ** 2 < (S(0) - E(0) - 1) * (S(2) - E(2) - (abs(p) + ep) ** 2 - loc / 2)
        and xK() / (2 * fE(xF)) < S(3) - E(3)
        and (abs(S(5) - 4 * xOm() * F) + (E(5) + 4 * xOm() * eF)) ** 2 < 4 * (xK() - 2 * xOm()) * (
            xJ() - xK() * xL ** 2 - 2 * xOm() * (abs(F) + eF) ** 2 + (S(4) * y - (abs(S(4)) * ey + E(4) * (abs(y) + ey))) - (S(6) + E(6)))
        and (0 < i or S(4) + E(4) < 0) and (i + 1 < xN() or 0 < S(4) - E(4))) else 1

assert all(xCell(i, s) == 0 for i in range(xN()) for s in range(xM()))

xBound = xOm() / 4 + 0.11 ** 2 / (4 * xOm()) - 0.11 / 2 + 0.024 ** 2 / (4 * xOm()) * xJ()

assert show(xBound) < 0.025421
```

The certificate's arrays, by value or by size: hN = 99; hA: 99; hX: 99 × 3; hC: 17 × 99; Eup = -162.88238135655712; tLo: 2 × 4685 × 3; tHi: 2 × 4685 × 3; tCh: 2 × 4685; tAx: 2 × 4685; tM: 2 × 4685 × 3; tN = [4685, 1401]; aN: 4685; aO: 4686; aI: 111311; uJ = 106; uG = 56; uL = 16; uA: 107; uX: 107 × 2; uN: 107; uZ: 107 × 16; vN = 97; vC: 97; vZ: 97; fK = 5; cG: 107 × 16; cC: 107 × 16; fT = [5.121249026861722, 3.5165071516634923, 1.670475105907858, 0.3884782925115317, 0.0001]; fP = [0.13881025572746497, 0.19856747589978874, 0.390550683206899, 0.5622935426855767, 0.0]; fS = [0.0007557995207987973, 3.249895792347277e-05, 0.0002523799733756727, 0.0007546701174874153, 0.0]; fC = [0.0088, 0.0088, 0.0088, 0.0088, 0.0]; fA = [0.02406535848947696, 0.09403184262177394, 0.3062176379642217, 2.084568377616634, 0.0]; fB = [0.5759351761664435, 1.9880198400594946, 2.979107455387573, 4.5745248665649285, 233360.6458094271]; cQ: 5 × 107 × 16; fQ = [4.615747456945954e-05, 0.00010949276455802164, 0.00023613511452353627, 0.00036575971531490004, 3.0]; cFd: 5 × 107 × 16; fV = [0.1439457883025111, 0.18206853734744582, 0.24657550491939523, 0.6514954155589029, 0.40021486468544737]; uMir: 56 × 16; sMu = 0.63; lN = 21; lA: 21; lC: 21; lEps = 1.0100000000000001e-08; lC0 = 3.50365163498629e-06; lM = 5272; lG: 5273; rN = 1766; rTail = 150; rA: 1766; rX: 1766 × 3; rT: 1766; rZ: 150; rEta = 0.465; wL = 0.47000362924573563; wB = 0.045; wX = [0.0, 0.5, 0.0]; lV = [0, 7, 0, 9, 0, 0, 11]; lJ: 12 × 21; lL: 12 × 21; bN = 595; bM = 685; bT = 266; bZ = 84; btA: 266; btX: 266 × 2; bzA: 84; bzZ: 84; bIt: 685; bIz: 685; bMir: 685; bKap = 0.75; kH = 434; kP: 434; kG = 378; kQ: 378; kN = [434, 251]; kM = [378, 217]; kR: 2 × 434 × 434; kL: 2 × 378 × 378; un1: 35511; ….

The calls to `show` printed:

```text
[-162.8850308766313346314769 +/- 7.79e-9]
[119.9606189648269380931822 +/- 1.85e-14]
[78.81770482253048042825538 +/- 2.17e-14]
[38.06289105367375839167332 +/- 2.47e-14]
[27.61381804520332839542052 +/- 2.64e-14]
[18.93172260914949371797544 +/- 3.10e-14]
[0.02542035892815712754410783 +/- 1.22e-20]
```

## Proof

Comments that start with `-->` or `/->` are Lean's own output: what is new in the first goal and its hypotheses before the next tactic, apart from very long entries. In them, … is a subterm that hasn't changed since that goal or hypothesis was last shown.

```lean
-- Left out here: 1176 repetitive declarations (Config, unit, unitOf, …, rdm₁_add_rdm₁_le).
section
noncomputable section
open MeasureTheory QM Finset Real
namespace CV
variable {ι κ : Type*} {f g r : Space → ℝ}

/-- Smooth, and decaying with its derivatives. -/
structure Nice (f : Space → ℝ) : Prop where
  smooth : ContDiff ℝ (⊤ : ℕ∞) f
  trial : Trial f
  trial' : ∀ k, Trial (pd (unit k) f)

theorem Nice.diff (h : Nice f) (x) : DifferentiableAt ℝ f x := h.smooth.differentiable (by simp) x
theorem nice_test (h : Test f) : Nice f := ⟨h.smooth, h.trial, fun _ => (h.pd _).trial⟩
theorem Nice.add (hf : Nice f) (hg : Nice g) : Nice fun x => f x + g x :=
  ⟨hf.smooth.add hg.smooth, hf.trial.add hg.trial, fun k => by
    --> ⊢ Trial (pd (unit k) fun x => f x + g x)
    rw [show pd (unit k) (fun x => f x + g x) = _ from funext fun x => pd_add (hf.diff x) (hg.diff x)]; /-> ⊢ Trial fun x => pd (unit k) f x + pd (unit k) g x -/ exact (hf.trial' k).add (hg.trial' k)⟩
theorem Nice.mul (hf : Nice f) (c : ℝ) : Nice fun x => c * f x :=
  ⟨contDiff_const.mul hf.smooth, by have := hf.trial; fun_prop, fun k => by
    --> ⊢ Trial (pd (unit k) fun x => c * f x)
    rw [funext fun x => pd_const_mul (v := unit k) (f := f) (x := x) c]; have := hf.trial' k; /-> this : Trial (pd (unit k) f)  ⊢ Trial fun x => c * pd (unit k) f x -/ fun_prop⟩
theorem nice_sum {u : ι → Space → ℝ} (s : Finset ι) (c : ι → ℝ) (h : ∀ i ∈ s, Nice (u i)) :
    Nice fun x => ∑ i ∈ s, c i * u i x := by
  induction s using Finset.cons_induction with
  --> h : ∀ i ∈ ∅, Nice (u i)  ⊢ Nice fun x => ∑ i ∈ ∅, c i * u i x
  | empty => simpa using nice_test (f := fun _ => 0) (by fun_prop)
  | cons a s ha ih =>
    --> a : ι;  ha : a ∉ s;  ih : (∀ i ∈ s, Nice (u i)) → Nice fun x => ∑ i ∈ s, c i * u i x
    --> h : ∀ i ∈ cons a s ha, Nice (u i)  ⊢ Nice fun x => ∑ i ∈ cons a s ha, c i * u i x
    simp only [sum_cons]
    --> ⊢ Nice fun x => c a * u a x + ∑ i ∈ s, c i * u i x
    exact ((h a (by simp)).mul _).add (ih fun i hi => h i (by simp [hi]))
theorem Nice.rapid (h : Nice f) : Rapid f := h.trial.rapid
theorem Nice.rapid_lap (h : Nice f) : Rapid (lap f) := Rapid.sum _ fun k _ => Rapid.pd (h.trial' k) _

theorem rr_int (hf : Rapid f) (hg : Rapid g) : Integrable fun x => f x * g x := (hf.mul_slow hg.slow).integrable
theorem sr_int (hf : Slow f) (hg : Rapid g) : Integrable fun x => f x * g x := (hf.weight.mul_rapid hg).integrable

/-- The kinetic energy. -/
abbrev kin (f g : Space → ℝ) : ℝ := form₁ (fun _ => 0) f g

theorem w0 : Weight fun _ : Space => (0 : ℝ) := by fun_prop

theorem kin_eq (hf : Trial f) (hg : Trial g) : kin f g = ∑ k, (∫ x, pd (unit k) f x * pd (unit k) g x) / 2 := by
  simp [kin, form₁_eq w0 hf hg]

theorem kin_self (hf : Trial f) : kin f f = (∫ x, gradSq f x) / 2 := by simp [kin, form₁_self w0 hf]

theorem kin_nonneg (hf : Trial f) : 0 ≤ kin f f := by
  rw [kin_self hf]; unfold gradSq; positivity

theorem lap_parts (hf : Nice f) (hg : Tempered g) : ∫ x, g x * lap f x = -∑ k, ∫ x, pd (unit k) g x * pd (unit k) f x := by
  simp only [lap, mul_sum]
  --> ⊢ ∫ (x : Space), ∑ i, g x * pd (unit i) (pd (unit i) f) x = …
  rw [integral_finsetSum _ fun k _ => sr_int hg.slow (Rapid.pd (hf.trial' k) _)]
  --> ⊢ ∑ i, ∫ (a : Space), g a * pd (unit i) (pd (unit i) f) a = …
  simp only [by_parts hg (hf.trial' _), sum_neg_distrib]

theorem kin_lap (hf : Nice f) (hg : Trial g) : kin f g = ∫ x, -lap f x / 2 * g x := by
  rw [kin, form₁_comm, ← kin, kin_eq hg hf.trial, ← sum_div, ← neg_neg (∑ _, _), ← lap_parts hf hg.tempered, ← integral_neg, ← integral_div]
  --> ⊢ ∫ (a : Space), -(g a * lap f a) / 2 = ∫ (x : Space), -lap f x / 2 * g x
  congr 1; funext x; /-> x : Space  ⊢ -(g x * lap f x) / 2 = -lap f x / 2 * g x -/ ring

theorem kin_add (hf : Trial f) (hg : Trial g) (c : ℝ) :
    kin (fun x => f x + c * g x) (fun x => f x + c * g x) = kin f f + 2 * c * kin f g + c ^ 2 * kin g g := by
  have h : Trial fun x => c * g x := by fun_prop
  unfold kin
  rw [form₁_add w0 hf h (hf.add h), form₁_const_mul, form₁_comm, form₁_comm (φ := g), form₁_add w0 hf h hf, form₁_add w0 hf h hg,
    form₁_const_mul, form₁_const_mul, form₁_comm (φ := g) (ψ := f)]
  ring

theorem bump_integral : ∫ w : Space, 3 * (√(‖w‖ ^ 2 + 1))⁻¹ ^ 5 = 4 * π := …  -- left out, as it's proved elsewhere

theorem poisson_soft (hr : Nice r) (x : Space) {ε : ℝ} (hε : 0 < ε) :
    ∫ y, (√(‖y - x‖ ^ 2 + ε ^ 2))⁻¹ * lap r y = -∫ w : Space, 3 * (√(‖w‖ ^ 2 + 1))⁻¹ ^ 5 * r (ε • w + x) := by
  set φ : Space → ℝ := fun y => (√(‖y - x‖ ^ 2 + ε ^ 2))⁻¹ with hφ
  have p (y : Space) : 0 < ‖y - x‖ ^ 2 + ε ^ 2 := by positivity
  have t : Tempered φ := Tempered.inv (Tempered.sqrt (a := ε ^ 2) (by fun_prop) (by positivity) fun y => by simp) hε
    fun y => le_sqrt_of_sq_le (by simp)
  have d1 (y : Space) : HasDerivAt (fun s => (√(s + ε ^ 2))⁻¹) (-φ y ^ 3 / 2) (‖y - x‖ ^ 2) := by
    refine ((((hasDerivAt_id' (‖y - x‖ ^ 2)).add_const (ε ^ 2)).sqrt (p y).ne').fun_inv (sqrt_pos.2 (p y)).ne').congr_deriv ?_
    --> ⊢ -(1 / (2 * √(‖y - x‖ ^ 2 + ε ^ 2))) / √(‖y - x‖ ^ 2 + ε ^ 2) ^ 2 = -φ y ^ 3 / 2
    simp only [hφ]; /-> ⊢ -(1 / (2 * √(‖y - x‖ ^ 2 + ε ^ 2))) / √(‖y - x‖ ^ 2 + ε ^ 2) ^ 2 = -(√(‖y - x‖ ^ 2 + ε ^ 2))⁻¹ ^ 3 / 2 -/ ring
  have d0 (y : Space) : DifferentiableAt ℝ (fun y : Space => ‖y - x‖ ^ 2) y := (differentiableAt_id.sub_const x).norm_sq ℝ
  have df : Differentiable ℝ φ := fun y => DifferentiableAt.comp (g := fun s => (√(s + ε ^ 2))⁻¹) (f := fun y : Space => ‖y - x‖ ^ 2) y (d1 y).differentiableAt (d0 y)
  have d (k y) : pd (unit k) φ y = -((y k - x k) * φ y ^ 3) := by
    rw [pd_comp (f := fun y => ‖y - x‖ ^ 2) (d1 y) (d0 y), pd_norm_sq]; /-> ⊢ -φ y ^ 3 / 2 * (2 * (y.ofLp k - x.ofLp k)) = -((y.ofLp k - x.ofLp k) * φ y ^ 3) -/ ring
  have one (y) : φ y ^ 2 * (‖y - x‖ ^ 2 + ε ^ 2) = 1 := by simp only [hφ, inv_pow, sq_sqrt (p y).le, inv_mul_cancel₀ (p y).ne']
  have sc (w : Space) : φ (ε • w + x) = ε⁻¹ * (√(‖w‖ ^ 2 + 1))⁻¹ := by
    simp only [hφ, add_sub_cancel_right, norm_smul, norm_of_nonneg hε.le]
    --> ⊢ (√((ε * ‖w‖) ^ 2 + ε ^ 2))⁻¹ = ε⁻¹ * (√(‖w‖ ^ 2 + 1))⁻¹
    rw [show (ε * ‖w‖) ^ 2 + ε ^ 2 = ε ^ 2 * (‖w‖ ^ 2 + 1) by ring, sqrt_mul (by positivity), sqrt_sq hε.le, mul_inv]
  change ∫ y, φ y * lap r y = _
  --> ⊢ ∫ (y : Space), φ y * lap r y = -∫ (w : Space), 3 * (√(‖w‖ ^ 2 + 1))⁻¹ ^ 5 * r (ε • w + x)
  clear_value φ
  have t2 (k) : Tempered fun y : Space => -((y k - x k) * φ y ^ 3) := by fun_prop
  rw [lap_parts hr t]
  --> ⊢ -∑ k, ∫ (x : Space), pd (unit k) φ x * pd (unit k) r x = …
  simp only [d, by_parts (t2 _) hr.trial, sum_neg_distrib, neg_neg]
  --> ⊢ ∑ x_1, ∫ (x_2 : Space), pd (unit x_1) (fun y => -((y.ofLp x_1 - x.ofLp x_1) * φ y ^ 3)) x_2 * r x_2 = …
  rw [← integral_finsetSum _ fun k _ => sr_int (Slow.pd (t2 k) _) hr.rapid]
  --> ⊢ ∫ (a : Space), ∑ i, pd (unit i) (fun y => -((y.ofLp i - x.ofLp i) * φ y ^ 3)) a * r a = …
  have e (y) : ∑ k, pd (unit k) (fun y : Space => -((y k - x k) * φ y ^ 3)) y * r y = -(3 * ε ^ 2 * φ y ^ 5 * r y) := by
    have h := one y
    --> h : φ y ^ 2 * (‖y - x‖ ^ 2 + ε ^ 2) = 1
    simp (disch := fun_prop) only [pd_neg, pd_mul, pd_sub, pd_coord, pd_const, pd_pow, d, if_true]
    --> ⊢ ∑ x_1, -((1 - 0) * φ y ^ 3 + (y.ofLp x_1 - x.ofLp x_1) * (↑3 * φ y ^ (3 - 1) * -((y.ofLp x_1 - x.ofLp x_1) * φ y ^ 3))) * r y = -(3 * ε ^ 2 * φ y ^ 5 * r y)
    simp only [EuclideanSpace.real_norm_sq_eq, Fin.sum_univ_three, PiLp.sub_apply] at h ⊢
    --> h : φ y ^ 2 * ((y.ofLp 0 - x.ofLp 0) ^ 2 + (y.ofLp 1 - x.ofLp 1) ^ 2 + (y.ofLp 2 - x.ofLp 2) ^ 2 + ε ^ 2) = 1
    --> ⊢ -((1 - 0) * φ y ^ 3 + (y.ofLp 0 - x.ofLp 0) * (↑3 * φ y ^ (3 - 1) * -((y.ofLp 0 - x.ofLp 0) * φ y ^ 3))) * r y + -((1 - 0) * φ y ^ 3 + (y.ofLp 1 - x.ofLp 1) * (↑3 * φ y ^ (3 - 1) * -((y.ofLp 1 - x.ofLp 1) * φ y ^ 3))) * r y + -((1 - 0) * φ y ^ 3 + (y.ofLp 2 - x.ofLp 2) * (↑3 * φ y ^ (3 - 1) * -((y.ofLp 2 - x.ofLp 2) * φ y ^ 3))) * r y = -(3 * ε ^ 2 * φ y ^ 5 * r y)
    push_cast
    --> ⊢ -((1 - 0) * φ y ^ 3 + (y.ofLp 0 - x.ofLp 0) * (3 * φ y ^ 2 * -((y.ofLp 0 - x.ofLp 0) * φ y ^ 3))) * r y + -((1 - 0) * φ y ^ 3 + (y.ofLp 1 - x.ofLp 1) * (3 * φ y ^ 2 * -((y.ofLp 1 - x.ofLp 1) * φ y ^ 3))) * r y + -((1 - 0) * φ y ^ 3 + (y.ofLp 2 - x.ofLp 2) * (3 * φ y ^ 2 * -((y.ofLp 2 - x.ofLp 2) * φ y ^ 3))) * r y = -(3 * ε ^ 2 * φ y ^ 5 * r y)
    linear_combination 3 * φ y ^ 3 * r y * h
  simp only [e, integral_neg]
  --> ⊢ -∫ (a : Space), 3 * ε ^ 2 * φ a ^ 5 * r a = -∫ (w : Space), 3 * (√(‖w‖ ^ 2 + 1))⁻¹ ^ 5 * r (ε • w + x)
  congr 1
  --> ⊢ ∫ (a : Space), 3 * ε ^ 2 * φ a ^ 5 * r a = ∫ (w : Space), 3 * (√(‖w‖ ^ 2 + 1))⁻¹ ^ 5 * r (ε • w + x)
  rw [← integral_add_right_eq_self _ x]
  --> ⊢ ∫ (x_1 : Space), 3 * ε ^ 2 * φ (x_1 + x) ^ 5 * r (x_1 + x) ∂volume = …
  have s := Measure.integral_comp_smul_of_nonneg (volume : Measure Space) (fun y => 3 * ε ^ 2 * φ (y + x) ^ 5 * r (y + x)) ε (hR := hε.le)
  --> s : ∫ (x_1 : Space), 3 * ε ^ 2 * φ (ε • x_1 + x) ^ 5 * r (ε • x_1 + x) = (ε ^ Module.finrank ℝ Space)⁻¹ • ∫ (x_1 : Space), 3 * ε ^ 2 * φ (x_1 + x) ^ 5 * r (x_1 + x)
  simp only [finrank_euclideanSpace, Fintype.card_fin, smul_eq_mul, sc] at s
  --> s : ∫ (x_1 : Space), 3 * ε ^ 2 * (ε⁻¹ * (√(‖x_1‖ ^ 2 + 1))⁻¹) ^ 5 * r (ε • x_1 + x) = (ε ^ 3)⁻¹ * …
  rw [eq_inv_mul_iff_mul_eq₀ (by positivity)] at s
  --> s : ε ^ 3 * ∫ (x_1 : Space), 3 * ε ^ 2 * (ε⁻¹ * (√(‖x_1‖ ^ 2 + 1))⁻¹) ^ 5 * r (ε • x_1 + x) = ∫ (x_1 : Space), 3 * ε ^ 2 * φ (x_1 + x) ^ 5 * r (x_1 + x)
  rw [← s, ← integral_const_mul]
  --> ⊢ ∫ (a : Space), ε ^ 3 * (3 * ε ^ 2 * (ε⁻¹ * (√(‖a‖ ^ 2 + 1))⁻¹) ^ 5 * r (ε • a + x)) = …
  congr 1; funext w; /-> w : Space  ⊢ ε ^ 3 * (3 * ε ^ 2 * (ε⁻¹ * (√(‖w‖ ^ 2 + 1))⁻¹) ^ 5 * r (ε • w + x)) = … -/ field_simp

theorem poisson (hr : Nice r) (x : Space) : ∫ y, lap r y / ‖x - y‖ = -(4 * π * r x) := by
  have hl := hr.rapid_lap
  --> hl : Rapid (lap r)
  have c1 : Continuous fun ε : ℝ => ∫ y, (√(‖y - x‖ ^ 2 + ε ^ 2))⁻¹ * lap r y := by
    have w : Weight fun y : Space => 1 / ‖y - x‖ := by fun_prop
    refine continuous_of_dominated (bound := fun y => ‖1 / ‖y - x‖ * lap r y‖) (fun ε => (Measurable.mul (by fun_prop) hl.measurable).aestronglyMeasurable)
      (fun ε => ?_) (w.mul_rapid hl).integrable.norm ?_ <;> filter_upwards [volume.ae_ne x] with y hy <;> have p := norm_pos_iff.2 (sub_ne_zero.2 hy)
    --> ε : ℝ;  y : Space;  hy : y ≠ x;  p : 0 < ‖y - x‖
    --> ⊢ ‖(√(‖y - x‖ ^ 2 + ε ^ 2))⁻¹ * lap r y‖ ≤ ‖1 / ‖y - x‖ * lap r y‖
    · simp only [norm_mul, one_div, norm_inv, norm_norm, norm_of_nonneg (sqrt_nonneg _)]
      --> ⊢ (√(‖y - x‖ ^ 2 + ε ^ 2))⁻¹ * ‖lap r y‖ ≤ ‖y - x‖⁻¹ * ‖lap r y‖
      gcongr
      --> ⊢ ‖y - x‖ ≤ √(‖y - x‖ ^ 2 + ε ^ 2)
      exact le_sqrt_of_sq_le (by nlinarith)
    --> y : Space;  hy : y ≠ x;  p : 0 < ‖y - x‖
    --> ⊢ Continuous fun x_1 => (√(‖y - x‖ ^ 2 + x_1 ^ 2))⁻¹ * lap r y
    · exact (Continuous.inv₀ (by fun_prop) fun ε => by positivity).mul continuous_const
  have c2 : Continuous fun ε : ℝ => -∫ w : Space, 3 * (√(‖w‖ ^ 2 + 1))⁻¹ ^ 5 * r (ε • w + x) := by
    obtain ⟨C, hC⟩ := hr.rapid.decay 0
    --> C : ℝ;  hC : ∀ (x : Space), (1 + ‖x‖) ^ 0 * |r x| ≤ C
    have i : Integrable fun w : Space => 3 * (√(‖w‖ ^ 2 + 1))⁻¹ ^ 5 := .of_integral_ne_zero (by rw [bump_integral]; /-> ⊢ 4 * π ≠ 0 -/ positivity)
    have c := hr.smooth.continuous
    --> c : Continuous r
    refine (continuous_of_dominated (fun ε => i.1.mul (Continuous.aestronglyMeasurable (by fun_prop))) (fun ε => .of_forall fun w => ?_) (i.norm.mul_const C)
      (.of_forall fun w => by simp only [Pi.mul_apply]; fun_prop)).neg
    --> ε : ℝ;  w : Space
    --> ⊢ ‖((fun w => 3 * (√(‖w‖ ^ 2 + 1))⁻¹ ^ 5) * fun w => r (ε • w + x)) w‖ ≤ ‖3 * (√(‖w‖ ^ 2 + 1))⁻¹ ^ 5‖ * C
    rw [Pi.mul_apply, norm_mul]
    --> ⊢ ‖3 * (√(‖w‖ ^ 2 + 1))⁻¹ ^ 5‖ * ‖r (ε • w + x)‖ ≤ ‖3 * (√(‖w‖ ^ 2 + 1))⁻¹ ^ 5‖ * C
    gcongr
    --> ⊢ ‖r (ε • w + x)‖ ≤ C
    simpa using hC _
  have := Set.EqOn.closure (s := Set.Ioi (0 : ℝ)) (fun ε hε => poisson_soft hr x hε) c1 c2 (x := 0) (by simp)
  --> this : (fun ε => ∫ (y : Space), (√(‖y - x‖ ^ 2 + ε ^ 2))⁻¹ * lap r y) 0 = (fun ε => -∫ (w : Space), 3 * (√(‖w‖ ^ 2 + 1))⁻¹ ^ 5 * r (ε • w + x)) 0
  simp only [zero_smul, zero_add, integral_mul_const, bump_integral] at this
  --> this : ∫ (y : Space), (√(‖y - x‖ ^ 2 + 0 ^ 2))⁻¹ * lap r y = -(4 * π * r x)
  rw [← this]
  --> ⊢ ∫ (y : Space), lap r y / ‖x - y‖ = ∫ (y : Space), (√(‖y - x‖ ^ 2 + 0 ^ 2))⁻¹ * lap r y
  simp [norm_sub_rev x, div_eq_inv_mul]

/-- `⟨f, T⁻¹ g⟩`. -/
def cou (f g : Space → ℝ) : ℝ := (∫ x, ∫ y, f x * g y / ‖x - y‖) / (2 * π)

theorem cou_dual (hf : Rapid f) (hr : Nice r) : 2 * ∫ x, f x * r x ≤ kin r r + cou f f := by
  have hl := hr.rapid_lap
  --> hl : Rapid (lap r)
  have h := coulomb_tangent_le hf (g := fun y => -lap r y / 2) (hl.neg.div_const 2)
  --> h : (2 * ∫ (x : Space) (y : Space), f x * (-lap r y / 2) / ‖x - y‖) - ∫ (x : Space) (y : Space), -lap r x / 2 * (-lap r y / 2) / ‖x - y‖ ≤ ∫ (x : Space) (y : Space), f x * f y / ‖x - y‖
  have e (c : ℝ) (x) : ∫ y, c * (-lap r y / 2) / ‖x - y‖ = 2 * π * (c * r x) := by
    rw [show 2 * π * (c * r x) = -c / 2 * -(4 * π * r x) by ring, ← poisson hr, ← integral_const_mul]
    --> ⊢ ∫ (y : Space), c * (-lap r y / 2) / ‖x - y‖ = ∫ (a : Space), -c / 2 * (lap r a / ‖x - a‖)
    congr 1; funext y; /-> y : Space  ⊢ c * (-lap r y / 2) / ‖x - y‖ = -c / 2 * (lap r y / ‖x - y‖) -/ ring
  simp only [e, integral_const_mul, ← kin_lap hr hr.trial] at h
  --> h : 2 * (2 * π * ∫ (a : Space), f a * r a) - 2 * π * kin r r ≤ ∫ (x : Space) (y : Space), f x * f y / ‖x - y‖
  rw [← sub_le_iff_le_add', cou, le_div_iff₀ (by positivity)]
  --> ⊢ ((2 * ∫ (x : Space), f x * r x) - kin r r) * (2 * π) ≤ ∫ (x : Space) (y : Space), f x * f y / ‖x - y‖
  linarith

theorem cou_sum {ρ : ι → Space → ℝ} {σ : κ → Space → ℝ} (I : Finset ι)
    (J : Finset κ) (c : ι → ℝ) (d : κ → ℝ) (hρ : ∀ i ∈ I, Rapid (ρ i)) (hσ : ∀ j ∈ J, Rapid (σ j)) :
    cou (fun x => ∑ i ∈ I, c i * ρ i x) (fun y => ∑ j ∈ J, d j * σ j y) = ∑ i ∈ I, c i * ∑ j ∈ J, d j * cou (ρ i) (σ j) := by
  rw [cou, repulsion_sum_sum I J c d hρ hσ]
  --> ⊢ (∑ i ∈ I, c i * ∑ j ∈ J, d j * ∫ (x : Space) (y : Space), ρ i x * σ j y / ‖x - y‖) / (2 * π) = …
  simp only [sum_div, mul_div_assoc (c _), mul_div_assoc (d _), cou]

theorem cou_comm (hf : Rapid f) (hg : Rapid g) : cou f g = cou g f :=
  congrArg (· / (2 * π)) ((posKernel_coulomb (u := ![f, g]) (by simp [Fin.forall_fin_two, hf, hg])).symm 0 1)

theorem int_sum_mul {u : ι → Space → ℝ} (s : Finset ι) (c : ι → ℝ) (h : ∀ i ∈ s, Rapid (u i)) (hr : Slow r) :
    ∫ x, (∑ i ∈ s, c i * u i x) * r x = ∑ i ∈ s, c i * ∫ x, u i x * r x := by
  simp only [sum_mul, mul_assoc]
  --> ⊢ ∫ (x : Space), ∑ x_1 ∈ s, c x_1 * (u x_1 x * r x) = ∑ i ∈ s, c i * ∫ (x : Space), u i x * r x
  rw [integral_finsetSum _ fun i hi => ((h i hi).mul_slow hr).integrable.const_mul _]
  --> ⊢ ∑ i ∈ s, ∫ (a : Space), c i * (u i a * r a) = ∑ i ∈ s, c i * ∫ (x : Space), u i x * r x
  simp only [integral_const_mul]

theorem rapid_sum {u : ι → Space → ℝ} (s : Finset ι) (c : ι → ℝ) (h : ∀ i ∈ s, Rapid (u i)) : Rapid fun x => ∑ i ∈ s, c i * u i x :=
  Rapid.sum _ fun i hi => (h i hi).const_mul _

theorem cou_add (hf : Rapid f) (hg : Rapid g) (hr : Rapid r) (c : ℝ) : cou r (fun x => f x + c * g x) = cou r f + c * cou r g := by
  simpa using cou_sum (ρ := ![r]) (σ := ![f, g]) univ univ ![1] ![1, c] (by simp [hr]) (by simp [Fin.forall_fin_two, hf, hg])

theorem cou_quad {n : ℕ} {φ : ℕ → Space → ℝ} (hφ : ∀ i ∈ range n, Rapid (φ i)) (q : ℕ → ℝ) :
    cou (fun x => ∑ i ∈ range n, q i * φ i x) (fun x => ∑ i ∈ range n, q i * φ i x) = quad n (fun i k => cou (φ i) (φ k)) q := by
  rw [cou_sum _ _ _ _ hφ hφ]
  --> ⊢ ∑ i ∈ range n, q i * ∑ j ∈ range n, q j * cou (φ i) (φ j) = quad n (fun i k => cou (φ i) (φ k)) q
  simp only [quad, mul_sum, mul_assoc, mul_comm (cou _ _)]

theorem cou_bessel {n m : ℕ} {c : ℝ} (hc : 0 < c) {φ ψ : ℕ → Space → ℝ} (hφ : ∀ i < n, Rapid (φ i)) (hψ : ∀ j < m, Rapid (ψ j))
    (hr : Nice r) (orth : ∀ j < m, ∫ x, ψ j x * r x = 0)
    (h1 : Numerics.psd m fun i j => (if i = j then 1 else 0) - cou (ψ i) (ψ j))
    (h2 : Numerics.psd n fun i k => (if i = k then c else 0) - cou (φ i) (φ k) +
      ∑ j ∈ range m, cou (φ i) (ψ j) * cou (φ k) (ψ j)) :
    ∑ i ∈ range n, (∫ x, φ i x * r x) ^ 2 ≤ c * kin r r := by
  simp only [← mem_range] at hφ hψ orth
  --> hφ : ∀ i ∈ range n, Rapid (φ i);  hψ : ∀ j ∈ range m, Rapid (ψ j)
  --> orth : ∀ j ∈ range m, ∫ (x : Space), ψ j x * r x = 0
  let q i := ∫ x, φ i x * r x
  let y j := ∑ i ∈ range n, cou (φ i) (ψ j) * q i
  have u := rapid_sum (range m) y hψ
  --> u : Rapid fun x => ∑ i ∈ range m, y i * ψ i x
  have ρ := rapid_sum (range n) q hφ
  --> ρ : Rapid fun x => ∑ i ∈ range n, q i * φ i x
  have w := ρ.add (u.const_mul (-1))
  --> w : Rapid fun x => ∑ i ∈ range n, q i * φ i x + -1 * ∑ i ∈ range m, y i * ψ i x
  have h := cou_dual w (hr.mul c)
  --> h : 2 * ∫ (x : Space), (∑ i ∈ range n, q i * φ i x + -1 * ∑ i ∈ range m, y i * ψ i x) * (c * r x) ≤ (kin (fun x => c * r x) fun x => c * r x) + cou (fun x => ∑ i ∈ range n, q i * φ i x + -1 * ∑ i ∈ range m, y i * ψ i x) fun x => ∑ i ∈ range n, q i * φ i x + -1 * ∑ i ∈ range m, y i * ψ i x
  have a1 := quad_le h1 y
  --> a1 : quad m (fun i j => cou (ψ i) (ψ j)) y ≤ quad m (fun i j => if i = j then 1 else 0) y
  have a2 := quad_nonneg h2 q
  --> a2 : 0 ≤ quad n (fun i k => (if i = k then c else 0) - cou (φ i) (φ k) + ∑ j ∈ range m, cou (φ i) (ψ j) * cou (φ k) (ψ j)) q
  rw [quad_diagonal (fun _ => 1)] at a1
  --> a1 : quad m (fun i j => cou (ψ i) (ψ j)) y ≤ ∑ i ∈ range m, 1 * y i ^ 2
  rw [quad_add, quad_sub, quad_diagonal (fun _ => c), quad_sum] at a2
  --> a2 : 0 ≤ ∑ i ∈ range n, c * q i ^ 2 - quad n (fun i k => cou (φ i) (φ k)) q + ∑ a ∈ range m, quad n (fun i k => cou (φ i) (ψ a) * cou (φ k) (ψ a)) q
  simp only [quad_outer] at a2
  --> a2 : 0 ≤ … + ∑ x ∈ range m, (∑ i ∈ range n, cou (φ i) (ψ x) * q i) * ∑ i ∈ range n, cou (φ i) (ψ x) * q i
  have e : ∫ x, (∑ i ∈ range n, q i * φ i x + -1 * ∑ i ∈ range m, y i * ψ i x) * (c * r x) = c * ∑ i ∈ range n, q i ^ 2 := by
    simp only [mul_left_comm _ c, integral_const_mul]
    --> ⊢ c * ∫ (a : Space), (∑ i ∈ range n, q i * φ i a + -1 * ∑ i ∈ range m, y i * ψ i a) * r a = c * ∑ i ∈ range n, q i ^ 2
    simp only [add_mul, mul_assoc]
    --> ⊢ c * ∫ (a : Space), (∑ i ∈ range n, q i * φ i a) * r a + -1 * ((∑ i ∈ range m, y i * ψ i a) * r a) = c * ∑ i ∈ range n, q i ^ 2
    rw [integral_add (rr_int ρ hr.rapid) ((rr_int u hr.rapid).const_mul _), integral_const_mul, int_sum_mul _ _ hφ hr.rapid.slow,
      int_sum_mul _ _ hψ hr.rapid.slow, sum_eq_zero fun j hj => mul_eq_zero_of_right (y j) (orth j hj)]
    --> ⊢ c * ((∑ i ∈ range n, q i * ∫ (x : Space), φ i x * r x) + -1 * 0) = c * ∑ i ∈ range n, q i ^ 2
    simp [q, sq]
  have e2 : cou (fun x => ∑ i ∈ range n, q i * φ i x) (fun x => ∑ i ∈ range m, y i * ψ i x) = ∑ j ∈ range m, y j ^ 2 := by
    rw [cou_sum _ _ _ _ hφ hψ]
    --> ⊢ ∑ i ∈ range n, q i * ∑ j ∈ range m, y j * cou (φ i) (ψ j) = ∑ j ∈ range m, y j ^ 2
    simp only [mul_sum]
    --> ⊢ ∑ x ∈ range n, ∑ i ∈ range m, q x * (y i * cou (φ x) (ψ i)) = ∑ j ∈ range m, y j ^ 2
    rw [sum_comm]
    --> ⊢ ∑ y_1 ∈ range m, ∑ x ∈ range n, q x * (y y_1 * cou (φ x) (ψ y_1)) = ∑ j ∈ range m, y j ^ 2
    refine sum_congr rfl fun j _ => ?_
    --> j : ℕ;  x✝ : j ∈ range m  ⊢ ∑ x ∈ range n, q x * (y j * cou (φ x) (ψ j)) = y j ^ 2
    simp only [mul_comm (q _), mul_assoc, ← mul_sum, sq]
    --> ⊢ y j * ∑ i ∈ range n, cou (φ i) (ψ j) * q i = y j * y j
    rfl
  rw [e, cou_add ρ u w, cou_comm w ρ, cou_comm w u, cou_add ρ u ρ, cou_add ρ u u, cou_comm u ρ, e2, cou_quad hφ, cou_quad hψ,
    kin, form₁_const_mul, form₁_comm, form₁_const_mul] at h
  --> h : 2 * (c * ∑ i ∈ range n, q i ^ 2) ≤ c * (c * form₁ (fun x => 0) r r) + (quad n (fun i k => cou (φ i) (φ k)) q + -1 * ∑ j ∈ range m, y j ^ 2 + -1 * (∑ j ∈ range m, y j ^ 2 + -1 * quad m (fun i k => cou (ψ i) (ψ k)) y))
  simp only [← sq, one_mul] at a1 a2
  --> a1 : quad m (fun i j => cou (ψ i) (ψ j)) y ≤ ∑ x ∈ range m, y x ^ 2
  --> a2 : 0 ≤ … + ∑ x ∈ range m, … ^ 2
  change 0 ≤ _ + ∑ j ∈ range m, y j ^ 2 at a2
  --> a2 : 0 ≤ ∑ i ∈ range n, c * q i ^ 2 - quad n (fun i k => cou (φ i) (φ k)) q + ∑ j ∈ range m, y j ^ 2
  rw [← mul_sum] at a2
  --> a2 : 0 ≤ c * ∑ i ∈ range n, q i ^ 2 - quad n (fun i k => cou (φ i) (φ k)) q + ∑ j ∈ range m, y j ^ 2
  refine le_of_mul_le_mul_left ?_ hc
  --> ⊢ c * ∑ i ∈ range n, (∫ (x : Space), φ i x * r x) ^ 2 ≤ c * (c * kin r r)
  change c * ∑ i ∈ range n, q i ^ 2 ≤ _
  --> ⊢ c * ∑ i ∈ range n, q i ^ 2 ≤ c * (c * kin r r)
  unfold kin
  --> ⊢ c * ∑ i ∈ range n, q i ^ 2 ≤ c * (c * form₁ (fun x => 0) r r)
  linarith

/-- `(T + k) f`. -/
def shifted (k : ℝ) (f : Space → ℝ) (x : Space) : ℝ := -lap f x / 2 + k * f x

theorem Nice.shifted (hf : Nice f) (k : ℝ) : Rapid (shifted k f) := (hf.rapid_lap.neg.div_const 2).add (hf.rapid.const_mul k)

theorem int_shifted (hf : Nice f) (hg : Trial g) (k : ℝ) : ∫ x, shifted k f x * g x = kin f g + k * ∫ x, f x * g x := by
  simp only [shifted, add_mul, mul_assoc]
  --> ⊢ ∫ (x : Space), -lap f x / 2 * g x + k * (f x * g x) = kin f g + k * ∫ (x : Space), f x * g x
  rw [integral_add (rr_int (hf.rapid_lap.neg.div_const 2) hg.rapid) ((rr_int hf.rapid hg.rapid).const_mul _), integral_const_mul, kin_lap hf hg]

theorem cou_shifted (hf : Nice f) (hg : Rapid g) (k : ℝ) : cou g (shifted k f) = (∫ x, g x * f x) + k * cou g f := by
  unfold shifted
  --> ⊢ (cou g fun x => -lap f x / 2 + k * f x) = (∫ (x : Space), g x * f x) + k * cou g f
  rw [cou_add (hf.rapid_lap.neg.div_const 2) hf.rapid hg, cou]
  --> ⊢ (∫ (x : Space) (y : Space), g x * (-lap f y / 2) / ‖x - y‖) / (2 * π) + k * cou g f = …
  have e (c : ℝ) (x) : ∫ y, c * (-lap f y / 2) / ‖x - y‖ = 2 * π * (c * f x) := by
    rw [show 2 * π * (c * f x) = -c / 2 * -(4 * π * f x) by ring, ← poisson hf, ← integral_const_mul]
    --> ⊢ ∫ (y : Space), c * (-lap f y / 2) / ‖x - y‖ = ∫ (a : Space), -c / 2 * (lap f a / ‖x - a‖)
    congr 1; funext y; /-> y : Space  ⊢ c * (-lap f y / 2) / ‖x - y‖ = -c / 2 * (lap f y / ‖x - y‖) -/ ring
  simp only [e, integral_const_mul]
  --> ⊢ (2 * π * ∫ (a : Space), g a * f a) / (2 * π) + k * cou g f = (∫ (a : Space), g a * f a) + k * cou g f
  field_simp

theorem form_const (hf : Trial f) (hg : Trial g) (k : ℝ) : form₁ (fun _ => k) f g = kin f g + k * ∫ x, f x * g x := by
  rw [form₁_eq (by fun_prop) hf hg, kin_eq hf hg, integral_const_mul]

theorem exists_proj {b : ℕ → Space → ℝ} {k : ℝ} (hk : 0 ≤ k) (n : ℕ) (hb : ∀ p < n, Nice (b p)) {u : Space → ℝ} (hu : Nice u) :
    ∃ (c : ℕ → ℝ) (r : Space → ℝ), Nice r ∧ (∀ x, u x = ∑ p ∈ range n, c p * b p x + r x) ∧ ∀ p < n, form₁ (fun _ => k) (b p) r = 0 := by
  have w : Weight fun _ : Space => k := by fun_prop
  --> w : Weight fun x => k
  induction n generalizing u with
  --> hb : ∀ p < 0, Nice (b p)
  --> ⊢ ∃ c r, Nice r ∧ (∀ (x : Space), u x = ∑ p ∈ range 0, c p * b p x + r x) ∧ ∀ p < 0, form₁ (fun x => k) (b p) r = 0
  | zero => exact ⟨0, u, hu, by simp, by simp⟩
  | succ n ih =>
    --> ih : (∀ p < n, Nice (b p)) → ∀ {u : Space → ℝ}, Nice u → ∃ c r, Nice r ∧ (∀ (x : Space), u x = ∑ p ∈ range n, c p * b p x + r x) ∧ ∀ p < n, form₁ (fun x => k) (b p) r = 0
    --> hb : ∀ p < n + 1, Nice (b p)
    --> ⊢ ∃ c r, Nice r ∧ (∀ (x : Space), u x = ∑ p ∈ range (n + 1), c p * b p x + r x) ∧ ∀ p < n + 1, form₁ (fun x => k) (b p) r = 0
    have hb' (p) (h : p < n) := hb p (by omega)
    --> hb' : ∀ p < n, Nice (b p)
    obtain ⟨c, r, hr, e, o⟩ := ih hb' hu
    --> c : ℕ → ℝ;  r : Space → ℝ;  hr : Nice r;  e : ∀ (x : Space), u x = ∑ p ∈ range n, c p * b p x + r x
    --> o : ∀ p < n, form₁ (fun x => k) (b p) r = 0
    obtain ⟨d, s, hs, e', o'⟩ := ih hb' (hb n (by omega))
    --> d : ℕ → ℝ;  s : Space → ℝ;  hs : Nice s;  e' : ∀ (x : Space), b n x = ∑ p ∈ range n, d p * b p x + s x
    --> o' : ∀ p < n, form₁ (fun x => k) (b p) s = 0
    have lin {t f} (hf : Nice f) : form₁ (fun _ => k) f (fun x => r x + t * s x) = form₁ (fun _ => k) f r + t * form₁ (fun _ => k) f s := by
      rw [form₁_comm, form₁_add w hr.trial (hs.mul t).trial hf.trial, form₁_const_mul, form₁_comm (φ := r), form₁_comm (φ := s)]
    --> lin : ∀ {t : ℝ} {f : Space → ℝ}, Nice f → (form₁ (fun x => k) f fun x => r x + t * s x) = form₁ (fun x => k) f r + t * form₁ (fun x => k) f s
    obtain ⟨t, ht⟩ : ∃ t, form₁ (fun _ => k) s r + t * form₁ (fun _ => k) s s = 0 := by
      by_cases z : form₁ (fun _ => k) s s = 0
      --> z : form₁ (fun x => k) s s = 0
      · refine ⟨0, ?_⟩
        --> ⊢ form₁ (fun x => k) s r + 0 * form₁ (fun x => k) s s = 0
        have := discrim_le_zero (a := 0) (b := 2 * form₁ (fun _ => k) s r) (c := form₁ (fun _ => k) r r) fun t => by
          --> t : ℝ  ⊢ 0 ≤ 0 * (t * t) + 2 * form₁ (fun x => k) s r * t + form₁ (fun x => k) r r
          have hn := hr.add (hs.mul t)
          --> hn : Nice fun x => r x + t * s x
          have := add_nonneg (kin_nonneg hn.trial) (mul_nonneg hk (integral_nonneg (μ := volume) fun x => mul_self_nonneg (r x + t * s x)))
          --> this : 0 ≤ (kin (fun x => r x + t * s x) fun x => r x + t * s x) + k * ∫ (x : Space), (r x + t * s x) * (r x + t * s x)
          rw [← form_const hn.trial hn.trial, lin hn, form₁_comm (ψ := r), form₁_comm (ψ := s), lin hr, lin hs, z, form₁_comm (ψ := s)] at this
          --> this : 0 ≤ form₁ (fun x => k) r r + t * form₁ (fun x => k) s r + t * (form₁ (fun x => k) s r + t * 0)
          linarith
        --> this : discrim 0 (2 * form₁ (fun x => k) s r) (form₁ (fun x => k) r r) ≤ 0
        simpa [discrim] using this
      --> z : ¬form₁ (fun x => k) s s = 0
      · exact ⟨-form₁ (fun _ => k) s r / form₁ (fun _ => k) s s, by field_simp; /-> ⊢ form₁ (fun x => k) s r * (1 + -1) = 0 -/ ring⟩
    --> t : ℝ;  ht : form₁ (fun x => k) s r + t * form₁ (fun x => k) s s = 0
    have hn := hr.add (hs.mul t)
    --> hn : Nice fun x => r x + t * s x
    have o2 (p) (h : p < n) : form₁ (fun _ => k) (b p) (fun x => r x + t * s x) = 0 := by rw [lin (hb' p h), o p h, o' p h]; /-> ⊢ 0 + t * 0 = 0 -/ ring
    --> o2 : ∀ p < n, (form₁ (fun x => k) (b p) fun x => r x + t * s x) = 0
    refine ⟨fun p => if p < n then c p + t * d p else -t, _, hn, fun x => ?_, fun p hp => ?_⟩
    --> x : Space
    --> ⊢ u x = ∑ p ∈ range (n + 1), (fun p => if p < n then c p + t * d p else -t) p * b p x + (r x + t * s x)
    · rw [sum_range_succ, sum_congr rfl (g := fun p => c p * b p x + t * (d p * b p x)) fun p hp => by simp only [mem_range.1 hp, if_true]; /-> p : ℕ;  hp : p ∈ range n  ⊢ (c p + t * d p) * b p x = c p * b p x + t * (d p * b p x) -/ ring]
      --> ⊢ u x = ∑ p ∈ range n, (c p * b p x + t * (d p * b p x)) + … n * b n x + (r x + t * s x)
      simp only [lt_irrefl, if_false, sum_add_distrib, ← mul_sum, e x, e' x]
      --> ⊢ ∑ p ∈ range n, c p * b p x + r x = ∑ p ∈ range n, c p * b p x + t * ∑ i ∈ range n, d i * b i x + -t * (∑ i ∈ range n, d i * b i x + s x) + (r x + t * s x)
      ring
    --> p : ℕ;  hp : p < n + 1  ⊢ (form₁ (fun x => k) (b p) fun x => r x + t * s x) = 0
    · rcases Nat.lt_succ_iff_lt_or_eq.1 hp with h | rfl
      --> h : p < n
      · exact o2 p h
      --> ih : (∀ p_1 < p, Nice (b p_1)) → ∀ {u : Space → ℝ}, Nice u → ∃ c r, Nice r ∧ (∀ (x : Space), u x = ∑ p ∈ range p, c p * b p x + r x) ∧ ∀ p_1 < p, form₁ (fun x => k) (b p_1) r = 0
      --> hb : ∀ p_1 < p + 1, Nice (b p_1);  hb' : ∀ p_1 < p, Nice (b p_1)
      --> e : ∀ (x : Space), u x = ∑ p ∈ range p, c p * b p x + r x
      --> o : ∀ p_1 < p, form₁ (fun x => k) (b p_1) r = 0
      --> e' : ∀ (x : Space), b p x = ∑ p ∈ range p, d p * b p x + s x
      --> o' : ∀ p_1 < p, form₁ (fun x => k) (b p_1) s = 0
      --> o2 : ∀ p_1 < p, (form₁ (fun x => k) (b p_1) fun x => r x + t * s x) = 0;  hp : p < p + 1
      rw [show b p = _ from funext e', form₁_add w (nice_sum _ _ fun i hi => hb' i (mem_range.1 hi)).trial hs.trial hn.trial,
        form₁_sum w _ _ (fun i hi => (hb' i (mem_range.1 hi)).trial) hn.trial, sum_eq_zero fun i hi => mul_eq_zero_of_right _ (o2 i (mem_range.1 hi)),
        lin hs, zero_add, ht]

/-! The mirror. -/

def sg (k : Fin 3) : ℝ := if k = 2 then -1 else 1

theorem sg_sq (k) : sg k * sg k = 1 := by unfold sg; /-> ⊢ ((if k = 2 then -1 else 1) * if k = 2 then -1 else 1) = 1 -/ split_ifs <;> norm_num

def mir : Space ≃ₗᵢ[ℝ] Space where
  toFun x := .toLp 2 fun k => sg k * x k
  invFun x := .toLp 2 fun k => sg k * x k
  map_add' x y := by ext k; /-> k : Fin 3  ⊢ (WithLp.toLp 2 fun k => sg k * (x + y).ofLp k).ofLp k = ((WithLp.toLp 2 fun k => sg k * x.ofLp k) + WithLp.toLp 2 fun k => sg k * y.ofLp k).ofLp k -/ simp [mul_add]
  map_smul' c x := by ext k; simp; /-> k : Fin 3  ⊢ sg k * (c * x.ofLp k) = c * (sg k * x.ofLp k) -/ ring
  left_inv x := by ext k; /-> k : Fin 3  ⊢ ((fun x => WithLp.toLp 2 fun k => sg k * x.ofLp k) ((fun x => WithLp.toLp 2 fun k => sg k * x.ofLp k) x)).ofLp k = x.ofLp k -/ simp [← mul_assoc, sg_sq]
  right_inv x := by ext k; simp [← mul_assoc, sg_sq]
  norm_map' x := by simp [EuclideanSpace.norm_eq, Fin.sum_univ_three, sg]

theorem mir_apply (x : Space) (k) : mir x k = sg k * x k := rfl
@[simp] theorem mir0 (x : Space) : mir x 0 = x 0 := by simp [mir_apply, sg]
@[simp] theorem mir1 (x : Space) : mir x 1 = x 1 := by simp [mir_apply, sg]
@[simp] theorem mir2 (x : Space) : mir x 2 = -x 2 := by simp [mir_apply, sg]
@[simp] theorem mir_mir (x : Space) : mir (mir x) = x := mir.left_inv x
theorem mir_unit (k) : mir (unit k) = sg k • unit k := by
  ext l
  --> l : Fin 3  ⊢ (mir (unit k)).ofLp l = (sg k • unit k).ofLp l
  by_cases h : l = k <;> simp [mir_apply, unit, h]

theorem int_mir (f : Space → ℝ) : ∫ x, f (mir x) = ∫ x, f x :=
  mir.measurePreserving.integral_comp mir.toHomeomorph.measurableEmbedding f

theorem pd_mir (f : Space → ℝ) (k x) : pd (unit k) (fun x => f (mir x)) x = sg k * pd (unit k) f (mir x) := by
  have := mir.toContinuousLinearEquiv.comp_right_fderiv (f := f) (x := x)
  --> this : fderiv ℝ (f ∘ ⇑↑mir) x = fderiv ℝ f (↑mir x) ∘SL ↑↑mir
  simp only [pd]
  --> ⊢ (fderiv ℝ (fun x => f (mir x)) x) (unit k) = sg k * (fderiv ℝ f (mir x)) (unit k)
  erw [this]
  --> ⊢ (fderiv ℝ f (↑mir x) ∘SL ↑↑mir) (unit k) = sg k * (fderiv ℝ f (mir x)) (unit k)
  simp [mir_unit]

theorem trial_mir (h : Trial f) : Trial fun x => f (mir x) :=
  h.comp ⟨.of_lipschitz mir.lipschitz, 1, by simp⟩

theorem Nice.mir (h : Nice f) : Nice fun x => f (mir x) :=
  ⟨h.smooth.comp CV.mir.contDiff, trial_mir h.trial, fun k => by
    --> ⊢ Trial (pd (unit k) fun x => f (CV.mir x))
    rw [funext (pd_mir f k)]; /-> ⊢ Trial fun x => sg k * pd (unit k) f (CV.mir x) -/ exact (trial_mir (h.trial' k)).const_mul _⟩

theorem kin_mir (f g : Space → ℝ) : kin (fun x => f (mir x)) (fun x => g (mir x)) = kin f g := by
  unfold kin form₁
  --> ⊢ ∫ (x : Space), ∑ k, pd (unit k) (fun x => f (mir x)) x * pd (unit k) (fun x => g (mir x)) x / 2 + (fun x => 0) x * ((fun x => f (mir x)) x * (fun x => g (mir x)) x) = ∫ (x : Space), ∑ k, pd (unit k) f x * pd (unit k) g x / 2 + (fun x => 0) x * (f x * g x)
  conv_rhs => rw [← int_mir]
  --> ⊢ … = ∫ (x : Space), ∑ k, pd (unit k) f (mir x) * pd (unit k) g (mir x) / 2 + (fun x => 0) (mir x) * (f (mir x) * g (mir x))
  simp only [pd_mir, mul_mul_mul_comm (sg _) _ (sg _), sg_sq, one_mul]

/-! Round Gaussians. -/

def gau (a : ℝ) (A x : Space) : ℝ := exp (-a * ‖x - A‖ ^ 2)

variable {a b : ℝ} {A B : Space}

theorem gau_mir (x) : gau a A (mir x) = gau a (mir A) x := by
  rw [gau, ← mir.norm_map, map_sub, mir_mir, gau]

theorem pd_gau (k x) : pd (unit k) (gau a A) x = -2 * a * (x k - A k) * gau a A x := by
  unfold gau
  rw [pd_exp (by fun_prop), pd_const_mul, pd_norm_sq]; ring

theorem nice_gau (ha : 0 < a) : Nice (gau a A) := by
  have t : Trial (gau a A) := by unfold gau; fun_prop (disch := positivity)
  exact ⟨by unfold gau; fun_prop, t, fun k => by rw [funext (pd_gau k)]; exact Trial.tempered_mul t (by fun_prop)⟩

theorem soft_eq {v : ℝ} (hv : 0 < v) {d : ℝ} (hd : 0 ≤ d) : Numerics.soft v (d ^ 2) = softCoulomb (1 / √v) d := by
  unfold Numerics.soft
  --> ⊢ (if d ^ 2 < 123e-11 * v then 2 / √v / √π * Numerics.boys 0 (d ^ 2 / v) else Numerics.erf √(d ^ 2 / v) / √(d ^ 2)) = softCoulomb (1 / √v) d
  split_ifs with h
  --> h : d ^ 2 < 123e-11 * v  ⊢ 2 / √v / √π * Numerics.boys 0 (d ^ 2 / v) = softCoulomb (1 / √v) d
  · rw [softCoulomb_eq_boys, div_pow, sq_sqrt hv.le]; /-> ⊢ 2 / √v / √π * Numerics.boys 0 (d ^ 2 / v) = 2 * (1 / √v) / √π * Numerics.boys 0 (1 ^ 2 / v * d ^ 2) -/ ring_nf
  --> h : ¬d ^ 2 < 123e-11 * v  ⊢ Numerics.erf √(d ^ 2 / v) / √(d ^ 2) = softCoulomb (1 / √v) d
  · rw [softCoulomb_eq_erf _ (by rintro rfl; apply h; norm_num [hv]), sqrt_div (sq_nonneg d), sqrt_sq hd]; /-> ⊢ Numerics.erf (d / √v) / d = Numerics.erf (1 / √v * d) / d -/ ring_nf

theorem gau_repulsion (ha : 0 < a) (hb : 0 < b) : ∫ x, ∫ y, gau a A x * gau b B y / ‖x - y‖ =
    √(π / a) ^ 3 * √(π / b) ^ 3 * Numerics.soft (1 / a + 1 / b) (‖A - B‖ ^ 2) := by
  have h := hermiteGauss_repulsion (l := 0) (m := 0) (P := A) (Q := B) ha hb
  --> h : ∫ (x : Space) (y : Space), hermiteGauss a 0 (A - x) * hermiteGauss b 0 (B - y) / ‖x - y‖ = 2 * π ^ 2 * √(π / (a + b)) / (a * b) * ((-1) ^ (0 0 + 0 1 + 0 2) * hermiteCoulomb 0 (a * b / (a + b)) (0 + 0) (A - B))
  simp only [hermiteGauss_zero, norm_sub_rev A, norm_sub_rev B] at h
  --> h : ∫ (x : Space) (y : Space), rexp (-a * ‖x - A‖ ^ 2) * rexp (-b * ‖y - B‖ ^ 2) / ‖x - y‖ = …
  unfold gau
  --> ⊢ ∫ (x : Space) (y : Space), rexp (-a * ‖x - A‖ ^ 2) * rexp (-b * ‖y - B‖ ^ 2) / ‖x - y‖ = …
  rw [h, show (0 + 0 : Fin 3 → ℕ) = ![0, 0, 0] by decide, hermiteCoulomb_zero, soft_eq (by positivity) (norm_nonneg _), softCoulomb_eq_boys,
    div_pow, sq_sqrt (by positivity), show 1 / a + 1 / b = (a + b) / (a * b) by field_simp; ring, one_pow, one_div_div]
  --> ⊢ 2 * π ^ 2 * √(π / (a + b)) / (a * b) * ((-1) ^ (0 0 + 0 1 + 0 2) * ((-2 * (a * b / (a + b))) ^ 0 * Numerics.boys 0 (a * b / (a + b) * ((A - B).ofLp 0 ^ 2 + (A - B).ofLp 1 ^ 2 + (A - B).ofLp 2 ^ 2)))) = √(π / a) ^ 3 * √(π / b) ^ 3 * (2 * (1 / √((a + b) / (a * b))) / √π * Numerics.boys 0 (a * b / (a + b) * ‖A - B‖ ^ 2))
  rw [EuclideanSpace.real_norm_sq_eq, Fin.sum_univ_three]
  --> ⊢ … = √(π / a) ^ 3 * √(π / b) ^ 3 * (2 * (1 / √((a + b) / (a * b))) / √π * Numerics.boys 0 (a * b / (a + b) * ((A - B).ofLp 0 ^ 2 + (A - B).ofLp 1 ^ 2 + (A - B).ofLp 2 ^ 2)))
  generalize Numerics.boys 0 _ = F
  --> F : ℝ
  --> ⊢ … * ((-1) ^ (0 0 + 0 1 + 0 2) * ((-2 * (a * b / (a + b))) ^ 0 * F)) = √(π / a) ^ 3 * √(π / b) ^ 3 * (2 * (1 / √((a + b) / (a * b))) / √π * F)
  simp only [sqrt_div pi_pos.le, sqrt_div (add_pos ha hb).le, sqrt_mul ha.le, Pi.zero_apply, add_zero, pow_zero]
  --> ⊢ 2 * π ^ 2 * (√π / √(a + b)) / (a * b) * (1 * (1 * F)) = (√π / √a) ^ 3 * (√π / √b) ^ 3 * (2 * (1 / (√(a + b) / (√a * √b))) / √π * F)
  have p := sqrt_pos.2 (add_pos ha hb)
  --> p : 0 < √(a + b)
  generalize √(a + b) = s at p
  --> s : ℝ;  p : 0 < s
  --> ⊢ 2 * π ^ 2 * (√π / s) / (a * b) * (1 * (1 * F)) = (√π / √a) ^ 3 * (√π / √b) ^ 3 * (2 * (1 / (s / (√a * √b))) / √π * F)
  conv_lhs => rw [← sq_sqrt ha.le, ← sq_sqrt hb.le, show π ^ 2 = (√π ^ 2) ^ 2 by rw [sq_sqrt pi_pos.le]]
  --> ⊢ 2 * (√π ^ 2) ^ 2 * (√π / s) / (√a ^ 2 * √b ^ 2) * (1 * (1 * F)) = …
  field_simp

theorem cou_gau (ha : 0 < a) (hb : 0 < b) : cou (gau a A) (gau b B) =
    √(π / a) ^ 3 * √(π / b) ^ 3 * Numerics.soft (1 / a + 1 / b) (‖A - B‖ ^ 2) / (2 * π) := by
  rw [cou, gau_repulsion ha hb]

/-- Onsager's inequality, with a reference potential. -/
theorem onsager_pot {μ : ℝ} (hμ : 0 < μ) (s : Finset ι) (q : ι → ℝ) (p : ι → Space) (hr : Nice r) :
    ∑ i ∈ s, q i * ((∫ x, gau (2 * μ ^ 2) (p i) x * r x) / √(π / (2 * μ ^ 2)) ^ 3) - kin r r / (4 * π) ≤
      (∑ i ∈ s, ∑ j ∈ s, q i * q j * softCoulomb μ ‖p i - p j‖) / 2 := by
  have ha : 0 < 2 * μ ^ 2 := by positivity
  have R (i) (_ : i ∈ s) : Rapid (gau (2 * μ ^ 2) (p i)) := (nice_gau ha).rapid
  have h := cou_dual (rapid_sum s (fun i => 2 * π * q i / √(π / (2 * μ ^ 2)) ^ 3) R) hr
  --> h : 2 * ∫ (x : Space), (∑ i ∈ s, 2 * π * q i / √(π / (2 * μ ^ 2)) ^ 3 * gau (2 * μ ^ 2) (p i) x) * r x ≤ kin r r + cou (fun x => ∑ i ∈ s, 2 * π * q i / √(π / (2 * μ ^ 2)) ^ 3 * gau (2 * μ ^ 2) (p i) x) fun x => ∑ i ∈ s, 2 * π * q i / √(π / (2 * μ ^ 2)) ^ 3 * gau (2 * μ ^ 2) (p i) x
  rw [int_sum_mul _ _ R hr.rapid.slow, cou_sum _ _ _ _ R R] at h
  --> h : 2 * ∑ i ∈ s, … * ∫ (x : Space), gau (2 * μ ^ 2) (p i) x * r x ≤ kin r r + ∑ i ∈ s, … * ∑ j ∈ s, 2 * π * q j / √(π / (2 * μ ^ 2)) ^ 3 * cou (gau (2 * μ ^ 2) (p i)) (gau (2 * μ ^ 2) (p j))
  have e : 1 / √(1 / (2 * μ ^ 2) + 1 / (2 * μ ^ 2)) = μ := by
    rw [show 1 / (2 * μ ^ 2) + 1 / (2 * μ ^ 2) = (1 / μ) ^ 2 by ring, sqrt_sq (by positivity)]; /-> ⊢ 1 / (1 / μ) = μ -/ simp
  simp only [cou_gau ha ha, soft_eq (show 0 < 1 / (2 * μ ^ 2) + 1 / (2 * μ ^ 2) by positivity) (norm_nonneg _), e] at h
  --> h : … ≤ kin r r + ∑ x ∈ s, 2 * π * q x / √(π / (2 * μ ^ 2)) ^ 3 * ∑ x_1 ∈ s, 2 * π * q x_1 / √(π / (2 * μ ^ 2)) ^ 3 * (√(π / (2 * μ ^ 2)) ^ 3 * √(π / (2 * μ ^ 2)) ^ 3 * softCoulomb μ ‖p x - p x_1‖ / (2 * π))
  have pos : 0 < √(π / (2 * μ ^ 2)) ^ 3 := by positivity
  generalize √(π / (2 * μ ^ 2)) ^ 3 = v at *
  --> v : ℝ
  --> h : 2 * ∑ i ∈ s, 2 * π * q i / v * … ≤ kin r r + ∑ x ∈ s, 2 * π * q x / v * ∑ x_1 ∈ s, 2 * π * q x_1 / v * (v * v * softCoulomb μ ‖p x - p x_1‖ / (2 * π))
  --> pos : 0 < v  ⊢ ∑ i ∈ s, q i * (… / v) - kin r r / (4 * π) ≤ …
  have h := div_le_div_of_nonneg_right h (show 0 ≤ 4 * π by positivity)
  --> h : (2 * …) / (4 * π) ≤ (kin r r + …) / (4 * π)
  rw [sub_le_iff_le_add']
  --> ⊢ … ≤ kin r r / (4 * π) + …
  refine (le_of_eq ?_).trans (h.trans (le_of_eq ?_))
  --> ⊢ … = (2 * ∑ i ∈ s, 2 * π * q i / v * ∫ (x : Space), gau (2 * μ ^ 2) (p i) x * r x) / (4 * π)
  · simp only [mul_sum, sum_div]
    --> ⊢ … = ∑ i ∈ s, 2 * (2 * π * q i / v * …) / (4 * π)
    exact sum_congr rfl fun i _ => by field_simp; /-> i : ι;  x✝ : i ∈ s  ⊢ (q i * …) * 4 = q i * 2 ^ 2 * ∫ (x : Space), gau (2 * μ ^ 2) (p i) x * r x -/ ring
  --> ⊢ (kin r r + ∑ x ∈ s, 2 * π * q x / v * ∑ x_1 ∈ s, 2 * π * q x_1 / v * (v * v * softCoulomb μ ‖p x - p x_1‖ / (2 * π))) / (4 * π) = …
  · simp only [mul_sum, sum_div, add_div]
    --> ⊢ kin r r / (4 * π) + ∑ x ∈ s, ∑ i ∈ s, 2 * π * q x / v * (2 * π * q i / v * (v * v * softCoulomb μ ‖p x - p i‖ / (2 * π))) / (4 * π) = kin r r / (4 * π) + ∑ x ∈ s, ∑ i ∈ s, q x * q i * softCoulomb μ ‖p x - p i‖ / 2
    congr 1
    --> ⊢ ∑ x ∈ s, ∑ i ∈ s, 2 * π * q x / v * (2 * π * q i / v * (v * v * softCoulomb μ ‖p x - p i‖ / (2 * π))) / (4 * π) = ∑ x ∈ s, ∑ i ∈ s, q x * q i * softCoulomb μ ‖p x - p i‖ / 2
    exact sum_congr rfl fun i _ => sum_congr rfl fun j _ => by field_simp; /-> i : ι;  x✝¹ : i ∈ s;  j : ι;  x✝ : j ∈ s  ⊢ 2 ^ 2 * q i * q j * softCoulomb μ ‖p i - p j‖ = q i * q j * softCoulomb μ ‖p i - p j‖ * 4 -/ ring

end CV
end
end

-- Module Gs
section
/-! Integrals of Gaussians. -/
noncomputable section
open MeasureTheory QM Finset Real HermiteGaussian
namespace CV
section
variable {X ι κ : Type*} [MeasureSpace X] {f g : X → ℝ} {I J : ℝ}

/-- `f` is integrable, with integral `I`. -/
structure HasInt (f : X → ℝ) (I : ℝ) : Prop where
  int : Integrable f
  eq : ∫ x, f x = I

theorem HasInt.add (hf : HasInt f I) (hg : HasInt g J) : HasInt (fun x => f x + g x) (I + J) :=
  ⟨hf.1.add hg.1, by rw [integral_add hf.1 hg.1, hf.2, hg.2]⟩
theorem HasInt.mul (hf : HasInt f I) (c : ℝ) : HasInt (fun x => c * f x) (c * I) :=
  ⟨hf.1.const_mul c, by rw [integral_const_mul, hf.2]⟩
theorem HasInt.congr (hf : HasInt f I) (h : ∀ x, g x = f x) (e : J = I) : HasInt g J := by
  rwa [show g = f from funext h, e]
theorem HasInt.sum {s : Finset ι} {f : ι → X → ℝ} {I : ι → ℝ} (h : ∀ i ∈ s, HasInt (f i) (I i)) :
    HasInt (fun x => ∑ i ∈ s, f i x) (∑ i ∈ s, I i) := …  -- left out, as it's much like another proof
theorem HasInt.le (hf : HasInt f I) (hg : HasInt g J) (h : ∀ x, f x ≤ g x) : I ≤ J := by
  rw [← hf.2, ← hg.2]; exact integral_mono hf.1 hg.1 h
theorem hasInt (h : Integrable f) : HasInt f (∫ x, f x) := ⟨h, rfl⟩
theorem HasInt.of_ne (h : ∫ x, f x = I) (hI : I ≠ 0) : HasInt f I := ⟨.of_integral_ne_zero (h ▸ hI), h⟩
theorem HasInt.bil {s : Finset ι} {t : Finset κ} {w : X → ℝ} {f : ι → X → ℝ} {g : κ → X → ℝ} {M : ι → κ → ℝ}
    (h : ∀ i ∈ s, ∀ j ∈ t, HasInt (fun x => w x * (f i x * g j x)) (M i j)) (c : ι → ℝ) (d : κ → ℝ) :
    HasInt (fun x => w x * ((∑ i ∈ s, c i * f i x) * ∑ j ∈ t, d j * g j x)) (∑ i ∈ s, ∑ j ∈ t, c i * M i j * d j) := by
  refine (HasInt.sum fun i hi => HasInt.sum fun j hj => (h i hi j hj).mul (c i * d j)).congr (fun x => ?_) ?_
  --> x : X  ⊢ … = ∑ i ∈ s, ∑ i_1 ∈ t, c i * d i_1 * (w x * (f i x * g i_1 x))
  · rw [sum_mul_sum]; simp only [mul_sum]
    --> ⊢ ∑ x_1 ∈ s, ∑ i ∈ t, w x * (c x_1 * f x_1 x * (d i * g i x)) = …
    exact sum_congr rfl fun i _ => sum_congr rfl fun j _ => by ring
  --> ⊢ ∑ i ∈ s, ∑ j ∈ t, c i * M i j * d j = ∑ i ∈ s, ∑ i_1 ∈ t, c i * d i_1 * M i i_1
  · exact sum_congr rfl fun i _ => sum_congr rfl fun j _ => by ring
end

theorem HasInt.sep {f g h : ℝ → ℝ} {I J K : ℝ} (hf : HasInt f I) (hg : HasInt g J) (hh : HasInt h K) :
    HasInt (fun x : Space => f (x 0) * g (x 1) * h (x 2)) (I * J * K) := by
  constructor
  --> ⊢ Integrable (fun x => f (x.ofLp 0) * g (x.ofLp 1) * h (x.ofLp 2)) volume
  · have i := Integrable.fintype_prod (f := ![f, g, h]) (μ := fun _ => volume) (fun k => by fin_cases k; /-> ⊢ Integrable (![f, g, h] ((fun i => i) ⟨0, ⋯⟩)) volume -/ exacts [hf.1, hg.1, hh.1])
    --> i : Integrable (fun x => ∏ i, ![f, g, h] i (x i)) (Measure.pi fun x => volume)
    have := (PiLp.volume_preserving_ofLp (Fin 3)).integrable_comp_of_integrable i
    --> this : Integrable ((fun x => ∏ i, ![f, g, h] i (x i)) ∘ WithLp.ofLp) volume
    simpa [Function.comp_def, Fin.prod_univ_three] using this
  --> ⊢ ∫ (x : Space), f (x.ofLp 0) * g (x.ofLp 1) * h (x.ofLp 2) = I * J * K
  · simpa [Fin.prod_univ_three, hf.2, hg.2, hh.2] using integral_prod_coord ![f, g, h]

theorem moments {p : ℝ} (hp : 0 < p) (c0 c1 c2 c3 c4 : ℝ) :
    HasInt (fun x : ℝ => (c0 + c1 * x + c2 * x ^ 2 + c3 * x ^ 3 + c4 * x ^ 4) * exp (-p * x ^ 2))
      (√(π / p) * (c0 + c2 * (1 / (2 * p)) + 3 * c4 * (1 / (2 * p)) ^ 2)) := by
  have i (k : ℕ) : HasInt (fun x : ℝ => x ^ k * exp (-p * x ^ 2)) _ := hasInt (by
    --> k : ℕ  ⊢ Integrable (fun x => x ^ k * rexp (-p * x ^ 2)) volume
    simpa using integrable_rpow_mul_exp_neg_mul_sq hp (s := k) (by linarith [k.cast_nonneg (α := ℝ)]))
  --> i : ∀ (k : ℕ), HasInt (fun x => x ^ k * rexp (-p * x ^ 2)) (∫ (x : ℝ), x ^ k * rexp (-p * x ^ 2))
  have r (k : ℕ) : ∫ x : ℝ, x ^ (k + 1) * exp (-p * x ^ 2) = k * (1 / (2 * p)) * ∫ x : ℝ, x ^ (k - 1) * exp (-p * x ^ 2) := by
    have h := ((i (k - 1)).mul k).add ((i (k + 1)).mul (-2 * p))
    --> h : HasInt (fun x => ↑k * (x ^ (k - 1) * rexp (-p * x ^ 2)) + -2 * p * (x ^ (k + 1) * rexp (-p * x ^ 2))) ((↑k * ∫ (x : ℝ), x ^ (k - 1) * rexp (-p * x ^ 2)) + -2 * p * ∫ (x : ℝ), x ^ (k + 1) * rexp (-p * x ^ 2))
    have := integral_eq_zero_of_hasDerivAt_of_integrable (fun x =>
      ((hasDerivAt_pow k x).fun_mul ((hasDerivAt_pow 2 x).const_mul (-p)).exp).congr_deriv (by push_cast; ring)) h.1 (i k).1
    --> this : ∫ (x : ℝ), ↑k * (x ^ (k - 1) * rexp (-p * x ^ 2)) + -2 * p * (x ^ (k + 1) * rexp (-p * x ^ 2)) = 0
    rw [h.2] at this
    --> this : (↑k * ∫ (x : ℝ), x ^ (k - 1) * rexp (-p * x ^ 2)) + -2 * p * ∫ (x : ℝ), x ^ (k + 1) * rexp (-p * x ^ 2) = 0
    generalize ∫ x : ℝ, x ^ (k + 1) * exp (-p * x ^ 2) = A at *
    --> A : ℝ;  h : HasInt … (… + -2 * p * A)
    --> this : (↑k * ∫ (x : ℝ), x ^ (k - 1) * rexp (-p * x ^ 2)) + -2 * p * A = 0
    --> ⊢ A = ↑k * (1 / (2 * p)) * ∫ (x : ℝ), x ^ (k - 1) * rexp (-p * x ^ 2)
    generalize ∫ x : ℝ, x ^ (k - 1) * exp (-p * x ^ 2) = B at *
    --> B : ℝ;  h : HasInt … (↑k * B + -2 * p * A);  this : ↑k * B + -2 * p * A = 0
    --> ⊢ A = ↑k * (1 / (2 * p)) * B
    field_simp
    --> ⊢ A * 2 * p = ↑k * B
    linarith
  refine (((((i 0).mul c0).add ((i 1).mul c1)).add ((i 2).mul c2)).add ((i 3).mul c3)).add ((i 4).mul c4) |>.congr (fun x => by ring) ?_
  --> ⊢ √(π / p) * … = ((((c0 * ∫ (x : ℝ), x ^ 0 * rexp (-p * x ^ 2)) + c1 * ∫ (x : ℝ), x ^ 1 * rexp (-p * x ^ 2)) + c2 * ∫ (x : ℝ), x ^ 2 * rexp (-p * x ^ 2)) + c3 * ∫ (x : ℝ), x ^ 3 * rexp (-p * x ^ 2)) + c4 * ∫ (x : ℝ), x ^ 4 * rexp (-p * x ^ 2)
  have r0 := r 0
  --> r0 : ∫ (x : ℝ), x ^ (0 + 1) * rexp (-p * x ^ 2) = ↑0 * (1 / (2 * p)) * ∫ (x : ℝ), x ^ (0 - 1) * rexp (-p * x ^ 2)
  have r1 := r 1
  --> r1 : ∫ (x : ℝ), x ^ (1 + 1) * rexp (-p * x ^ 2) = ↑1 * (1 / (2 * p)) * ∫ (x : ℝ), x ^ (1 - 1) * rexp (-p * x ^ 2)
  have r2 := r 2
  --> r2 : ∫ (x : ℝ), x ^ (2 + 1) * rexp (-p * x ^ 2) = ↑2 * (1 / (2 * p)) * ∫ (x : ℝ), x ^ (2 - 1) * rexp (-p * x ^ 2)
  have r3 := r 3
  --> r3 : ∫ (x : ℝ), x ^ (3 + 1) * rexp (-p * x ^ 2) = ↑3 * (1 / (2 * p)) * ∫ (x : ℝ), x ^ (3 - 1) * rexp (-p * x ^ 2)
  simp only [Nat.reduceAdd, Nat.reduceSub] at r0 r1 r2 r3
  --> r0 : ∫ (x : ℝ), x ^ 1 * rexp (-p * x ^ 2) = ↑0 * (1 / (2 * p)) * ∫ (x : ℝ), x ^ 0 * rexp (-p * x ^ 2)
  --> r1 : ∫ (x : ℝ), x ^ 2 * rexp (-p * x ^ 2) = ↑1 * (1 / (2 * p)) * ∫ (x : ℝ), x ^ 0 * rexp (-p * x ^ 2)
  --> r2 : ∫ (x : ℝ), x ^ 3 * rexp (-p * x ^ 2) = ↑2 * (1 / (2 * p)) * ∫ (x : ℝ), x ^ 1 * rexp (-p * x ^ 2)
  --> r3 : ∫ (x : ℝ), x ^ 4 * rexp (-p * x ^ 2) = ↑3 * (1 / (2 * p)) * ∫ (x : ℝ), x ^ 2 * rexp (-p * x ^ 2)
  rw [r3, r2, r1, r0]
  --> ⊢ … = … + c1 * (↑0 * (1 / (2 * p)) * ∫ (x : ℝ), x ^ 0 * rexp (-p * x ^ 2)) + c2 * (↑1 * (1 / (2 * p)) * ∫ (x : ℝ), x ^ 0 * rexp (-p * x ^ 2)) + c3 * (↑2 * (1 / (2 * p)) * (↑0 * (1 / (2 * p)) * ∫ (x : ℝ), x ^ 0 * rexp (-p * x ^ 2))) + c4 * (↑3 * (1 / (2 * p)) * (↑1 * (1 / (2 * p)) * ∫ (x : ℝ), x ^ 0 * rexp (-p * x ^ 2)))
  simp only [pow_zero, one_mul, integral_gaussian]
  --> ⊢ … = c0 * √(π / p) + c1 * (↑0 * (1 / (2 * p)) * √(π / p)) + c2 * (↑1 * (1 / (2 * p)) * √(π / p)) + c3 * (↑2 * (1 / (2 * p)) * (↑0 * (1 / (2 * p)) * √(π / p))) + c4 * (↑3 * (1 / (2 * p)) * (↑1 * (1 / (2 * p)) * √(π / p)))
  push_cast; /-> ⊢ … = c0 * √(π / p) + c1 * (0 * (1 / (2 * p)) * √(π / p)) + c2 * (1 * (1 / (2 * p)) * √(π / p)) + c3 * (2 * (1 / (2 * p)) * (0 * (1 / (2 * p)) * √(π / p))) + c4 * (3 * (1 / (2 * p)) * (1 * (1 / (2 * p)) * √(π / p))) -/ ring

open Numerics in
theorem hp0 (a x : ℝ) : qm_gauss_derivative 0 a x = 1 := by rw [qm_gauss_derivative]; simp
open Numerics in
theorem hp1 (a x : ℝ) : qm_gauss_derivative 1 a x = -2 * a * x := by rw [qm_gauss_derivative]; simp
open Numerics in
theorem hp2 (a x : ℝ) : qm_gauss_derivative 2 a x = 4 * a ^ 2 * x ^ 2 - 2 * a := by rw [qm_gauss_derivative]; simp [hp0, hp1]; ring

theorem g1_eq : Numerics.g1 = D := rfl

open Numerics in
theorem j1_spec {n m : ℕ} (hn : n ≤ 2) (hm : m ≤ 2) {a b c : ℝ} (x y s d : ℝ) (hp : 0 < a + b + c) :
    HasInt (fun t => D n a (t - x) * D m b (t - y) * exp (d + 2 * s * t - c * t ^ 2)) (j1 n a x m b y c s d) := by
  unfold j1
  --> ⊢ HasInt … (have p := a + b + c; have o := (a * x + b * y + s) / p; √(π / p) * rexp (d - a * x * x - b * y * y + p * o * o) * mom n a (o - x) m b (o - y) (1 / (2 * p)))
  extract_lets p o
  --> p o : ℝ  ⊢ HasInt … (… * …)
  have ho : s = p * o - a * x - b * y := by simp only [o, p]; field_simp; /-> ⊢ s = a * x + b * y + s - a * x - b * y -/ ring
  have hc : c = p - a - b := by simp only [p]; /-> ⊢ c = a + b + c - a - b -/ ring
  change 0 < p at hp
  clear_value o p
  have tay {n : ℕ} (hn : n ≤ 2) (a x t : ℝ) : qm_gauss_derivative n a (t - x) = qm_gauss_derivative n a (o - x) +
      (-2 * a * n * qm_gauss_derivative (n - 1) a (o - x)) * (t - o) + 2 * a ^ 2 * n * (n - 1) * (t - o) ^ 2 := by
    interval_cases n <;> simp [hp0, hp1, hp2] <;> ring
  have gen (f0 f1 f2 g0 g1 g2 : ℝ) : HasInt (fun t => (f0 + f1 * (t - o) + f2 * (t - o) ^ 2) * (g0 + g1 * (t - o) + g2 * (t - o) ^ 2) * exp (-p * (t - o) ^ 2))
      (√(π / p) * (f0 * g0 + (f0 * g2 + f1 * g1 + f2 * g0) * (1 / (2 * p)) + 3 * (f2 * g2) * (1 / (2 * p)) ^ 2)) := by
    have h := moments hp (f0 * g0) (f0 * g1 + f1 * g0) (f0 * g2 + f1 * g1 + f2 * g0) (f1 * g2 + f2 * g1) (f2 * g2)
    --> h : HasInt (fun x => (f0 * g0 + (f0 * g1 + f1 * g0) * x + (f0 * g2 + f1 * g1 + f2 * g0) * x ^ 2 + (f1 * g2 + f2 * g1) * x ^ 3 + f2 * g2 * x ^ 4) * rexp (-p * x ^ 2)) (√(π / p) * (f0 * g0 + (f0 * g2 + f1 * g1 + f2 * g0) * (1 / (2 * p)) + 3 * (f2 * g2) * (1 / (2 * p)) ^ 2))
    exact HasInt.congr ⟨h.1.comp_sub_right o, (integral_sub_right_eq_self _ o).trans h.2⟩ (fun t => by ring) rfl
  refine ((gen (qm_gauss_derivative n a (o - x)) (-2 * a * n * qm_gauss_derivative (n - 1) a (o - x)) (2 * a ^ 2 * n * (n - 1))
    (qm_gauss_derivative m b (o - y)) (-2 * b * m * qm_gauss_derivative (m - 1) b (o - y)) (2 * b ^ 2 * m * (m - 1))).mul
      (exp (d - a * x * x - b * y * y + p * o * o))).congr (fun t => ?_) ?_
  --> t : ℝ
  --> ⊢ … = … * ((qm_gauss_derivative n a (o - x) + -2 * a * ↑n * qm_gauss_derivative (n - 1) a (o - x) * (t - o) + 2 * a ^ 2 * ↑n * (↑n - 1) * (t - o) ^ 2) * (qm_gauss_derivative m b (o - y) + -2 * b * ↑m * qm_gauss_derivative (m - 1) b (o - y) * (t - o) + 2 * b ^ 2 * ↑m * (↑m - 1) * (t - o) ^ 2) * rexp (-p * (t - o) ^ 2))
  · rw [← tay hn, ← tay hm]
    --> ⊢ … = … * (qm_gauss_derivative n a (t - x) * qm_gauss_derivative m b (t - y) * rexp (-p * (t - o) ^ 2))
    have : exp (-a * (t - x) ^ 2) * exp (-b * (t - y) ^ 2) * exp (d + 2 * s * t - c * t ^ 2) =
        exp (d - a * x * x - b * y * y + p * o * o) * exp (-p * (t - o) ^ 2) := by
      simp only [← exp_add, ho, hc]; congr 1; /-> ⊢ -a * (t - x) ^ 2 + -b * (t - y) ^ 2 + (d + 2 * (p * o - a * x - b * y) * t - (p - a - b) * t ^ 2) = d - a * x * x - b * y * y + p * o * o + -p * (t - o) ^ 2 -/ ring
    unfold D
    --> ⊢ qm_gauss_derivative n a (t - x) * rexp (-a * (t - x) ^ 2) * (qm_gauss_derivative m b (t - y) * rexp (-b * (t - y) ^ 2)) * rexp (d + 2 * s * t - c * t ^ 2) = …
    linear_combination qm_gauss_derivative n a (t - x) * qm_gauss_derivative m b (t - y) * this
  · generalize exp (d - a * x * x - b * y * y + p * o * o) = E
    --> E : ℝ  ⊢ (long)
    generalize √(π / p) = S
    --> S : ℝ  ⊢ (long)
    generalize 1 / (2 * p) = v
    --> v : ℝ  ⊢ (long)
    interval_cases n <;> interval_cases m <;> simp [mom, hp0, hp1, hp2] <;> ring

/-- A Gaussian with the exponents `a` in the plane and `c` across it. -/
structure Gs where
  (a X Y c Z : ℝ)

/-- Its derivatives. -/
def Gs.f (g : Gs) (i j k : ℕ) (x : Space) : ℝ := D i g.a (x 0 - g.X) * D j g.a (x 1 - g.Y) * D k g.c (x 2 - g.Z)

def round (a X Y Z : ℝ) : Gs := ⟨a, X, Y, a, Z⟩

theorem dist_sq (x y : Space) : ‖x - y‖ ^ 2 = (x 0 - y 0) ^ 2 + (x 1 - y 1) ^ 2 + (x 2 - y 2) ^ 2 := by
  simp [EuclideanSpace.real_norm_sq_eq, Fin.sum_univ_three]

theorem gau_round (a : ℝ) (A : Space) : gau a A = (round a (A 0) (A 1) (A 2)).f 0 0 0 := by
  funext x
  --> x : Space  ⊢ gau a A x = (round a (A.ofLp 0) (A.ofLp 1) (A.ofLp 2)).f 0 0 0 x
  simp only [gau, Gs.f, round, D_zero, ← exp_add, dist_sq, mul_add]

theorem D_smooth (n : ℕ) (a : ℝ) : ContDiff ℝ (⊤ : ℕ∞) (D n a) := by
  induction n using two_steps with
  --> ⊢ ContDiff ℝ (↑⊤) (D 0 a)
  | zero => rw [funext (D_zero a)]; /-> ⊢ ContDiff ℝ ↑⊤ fun x => rexp (-a * x ^ 2) -/ fun_prop
  --> t : ℕ;  h : ContDiff ℝ (↑⊤) (D t a);  h' : ContDiff ℝ (↑⊤) (D (t - 1) a)
  --> ⊢ ContDiff ℝ (↑⊤) (D (t + 1) a)
  | succ t h h' => rw [funext (D_succ t a)]; /-> ⊢ ContDiff ℝ ↑⊤ fun x => -2 * a * (x * D t a x + ↑t * D (t - 1) a x) -/ fun_prop

theorem Gs.smooth (g : Gs) (i j k) : ContDiff ℝ (⊤ : ℕ∞) (g.f i j k) :=
  (((D_smooth _ _).comp (by fun_prop)).mul ((D_smooth _ _).comp (by fun_prop))).mul ((D_smooth _ _).comp (by fun_prop))

theorem Gs.pd (g : Gs) (i j k) (l : Fin 3) : pd (unit l) (g.f i j k) =
    g.f (i + if l = 0 then 1 else 0) (j + if l = 1 then 1 else 0) (k + if l = 2 then 1 else 0) := by
  funext x
  --> x : Space
  --> ⊢ QM.pd (unit l) (g.f i j k) x = g.f (i + if l = 0 then 1 else 0) (j + if l = 1 then 1 else 0) (k + if l = 2 then 1 else 0) x
  have := pd_prod_coord (fun l t => (hasDerivAt_D (![i, j, k] l) (![g.a, g.a, g.c] l) _).comp_sub_const t (![g.X, g.Y, g.Z] l)) l x
  --> this : QM.pd (unit l) (fun y => ∏ j_1, D (![i, j, k] j_1) (![g.a, g.a, g.c] j_1) (y.ofLp j_1 - ![g.X, g.Y, g.Z] j_1)) x = ∏ j_1, if j_1 = l then D (![i, j, k] j_1 + 1) (![g.a, g.a, g.c] j_1) (x.ofLp j_1 - ![g.X, g.Y, g.Z] j_1) else D (![i, j, k] j_1) (![g.a, g.a, g.c] j_1) (x.ofLp j_1 - ![g.X, g.Y, g.Z] j_1)
  simp only [Fin.prod_univ_three] at this
  refine this.trans ?_
  fin_cases l <;> simp [Gs.f]

theorem hp_tempered {f : Space → ℝ} (hf : Tempered f) (n : ℕ) (a : ℝ) : Tempered fun x => Numerics.qm_gauss_derivative n a (f x) := by
  induction n using Nat.twoStepInduction with
  --> ⊢ Tempered fun x => Numerics.qm_gauss_derivative 0 a (f x)
  | zero => simp only [hp0]; /-> ⊢ Tempered fun x => 1 -/ fun_prop
  --> ⊢ Tempered fun x => Numerics.qm_gauss_derivative 1 a (f x)
  | one => simp only [hp1]; /-> ⊢ Tempered fun x => -2 * a * f x -/ fun_prop
  | more n h h' =>
    --> h : Tempered fun x => Numerics.qm_gauss_derivative n a (f x)
    --> h' : Tempered fun x => Numerics.qm_gauss_derivative (n + 1) a (f x)
    --> ⊢ Tempered fun x => Numerics.qm_gauss_derivative (n + 2) a (f x)
    have e (t) : Numerics.qm_gauss_derivative (n + 2) a t = -2 * a * (t * Numerics.qm_gauss_derivative (n + 1) a t + (n + 1) * Numerics.qm_gauss_derivative n a t) := by
      rw [Numerics.qm_gauss_derivative]; /-> ⊢ (if n + 2 = 0 then 1 else -2 * a * if n + 2 = 1 then t else t * Numerics.qm_gauss_derivative (n + 2 - 1) a t + ↑(n + 2 - 1) * Numerics.qm_gauss_derivative (n + 2 - 2) a t) = … -/ simp
    simp only [e]
    --> ⊢ Tempered fun x => -2 * a * (f x * Numerics.qm_gauss_derivative (n + 1) a (f x) + (↑n + 1) * Numerics.qm_gauss_derivative n a (f x))
    exact (Tempered.const _).mul ((hf.mul h').add ((Tempered.const _).mul h))

theorem Gs.split (g : Gs) (i j k) : ∃ P : Space → ℝ, Tempered P ∧ g.f i j k = fun x =>
    exp (-g.a * (x 0 - g.X) ^ 2 + -g.a * (x 1 - g.Y) ^ 2 + -g.c * (x 2 - g.Z) ^ 2) * P x :=
  ⟨_, ((hp_tempered (f := fun x => x 0 - g.X) (by fun_prop) i g.a).mul (hp_tempered (f := fun x => x 1 - g.Y) (by fun_prop) j g.a)).mul
    (hp_tempered (f := fun x => x 2 - g.Z) (by fun_prop) k g.c), by funext x; simp only [Gs.f, D, exp_add]; /-> x : Space  ⊢ (long) -/ ring⟩

theorem Gs.tempered (g : Gs) (ha : 0 ≤ g.a) (hc : 0 ≤ g.c) (i j k) : Tempered (g.f i j k) := by
  obtain ⟨P, hP, e⟩ := g.split i j k
  --> P : Space → ℝ;  hP : Tempered P
  --> e : g.f i j k = fun x => rexp (-g.a * (x.ofLp 0 - g.X) ^ 2 + -g.a * (x.ofLp 1 - g.Y) ^ 2 + -g.c * (x.ofLp 2 - g.Z) ^ 2) * P x
  rw [e]
  --> ⊢ Tempered fun x => rexp (-g.a * (x.ofLp 0 - g.X) ^ 2 + -g.a * (x.ofLp 1 - g.Y) ^ 2 + -g.c * (x.ofLp 2 - g.Z) ^ 2) * P x
  refine (Tempered.exp (by fun_prop) 0 fun x => ?_).mul hP
  --> x : Space
  --> ⊢ -g.a * (x.ofLp 0 - g.X) ^ 2 + -g.a * (x.ofLp 1 - g.Y) ^ 2 + -g.c * (x.ofLp 2 - g.Z) ^ 2 ≤ 0
  simp only [neg_mul, ← neg_add, neg_nonpos]; /-> ⊢ 0 ≤ g.a * (x.ofLp 0 - g.X) ^ 2 + g.a * (x.ofLp 1 - g.Y) ^ 2 + g.c * (x.ofLp 2 - g.Z) ^ 2 -/ positivity

theorem Gs.trial (g : Gs) (ha : 0 < g.a) (hc : 0 < g.c) (i j k) : Trial (g.f i j k) := by
  obtain ⟨P, hP, e⟩ := g.split i j k
  --> P : Space → ℝ;  hP : Tempered P
  --> e : g.f i j k = fun x => rexp (-g.a * (x.ofLp 0 - g.X) ^ 2 + -g.a * (x.ofLp 1 - g.Y) ^ 2 + -g.c * (x.ofLp 2 - g.Z) ^ 2) * P x
  rw [e]
  --> ⊢ Trial fun x => rexp (-g.a * (x.ofLp 0 - g.X) ^ 2 + -g.a * (x.ofLp 1 - g.Y) ^ 2 + -g.c * (x.ofLp 2 - g.Z) ^ 2) * P x
  refine Trial.mul_tempered ?_ hP
  --> ⊢ Trial fun x => rexp (-g.a * (x.ofLp 0 - g.X) ^ 2 + -g.a * (x.ofLp 1 - g.Y) ^ 2 + -g.c * (x.ofLp 2 - g.Z) ^ 2)
  have := (nice_gau (A := !₂[g.X, g.Y, g.Z]) (lt_min ha hc)).trial.mul_tempered
    (Gs.tempered ⟨g.a - min g.a g.c, g.X, g.Y, g.c - min g.a g.c, g.Z⟩ (by simp) (by simp) 0 0 0)
  --> this : Trial fun x => gau (min g.a g.c) !₂[g.X, g.Y, g.Z] x * { a := g.a - min g.a g.c, X := g.X, Y := g.Y, c := g.c - min g.a g.c, Z := g.Z }.f 0 0 0 x
  convert this using 2 with x
  --> x : Space
  --> ⊢ … = gau (min g.a g.c) !₂[g.X, g.Y, g.Z] x * { a := g.a - min g.a g.c, X := g.X, Y := g.Y, c := g.c - min g.a g.c, Z := g.Z }.f 0 0 0 x
  simp only [gau, Gs.f, D_zero, ← exp_add, dist_sq]
  --> ⊢ … = rexp (-min g.a g.c * ((x.ofLp 0 - ![g.X, g.Y, g.Z] 0) ^ 2 + (x.ofLp 1 - ![g.X, g.Y, g.Z] 1) ^ 2 + (x.ofLp 2 - ![g.X, g.Y, g.Z] 2) ^ 2) + (-(g.a - min g.a g.c) * (x.ofLp 0 - g.X) ^ 2 + -(g.a - min g.a g.c) * (x.ofLp 1 - g.Y) ^ 2 + -(g.c - min g.a g.c) * (x.ofLp 2 - g.Z) ^ 2))
  congr 1; simp; /-> ⊢ -(g.a * (x.ofLp 0 - g.X) ^ 2) + -(g.a * (x.ofLp 1 - g.Y) ^ 2) + -(g.c * (x.ofLp 2 - g.Z) ^ 2) = -(min g.a g.c * ((x.ofLp 0 - g.X) ^ 2 + (x.ofLp 1 - g.Y) ^ 2 + (x.ofLp 2 - g.Z) ^ 2)) + ((min g.a g.c - g.a) * (x.ofLp 0 - g.X) ^ 2 + (min g.a g.c - g.a) * (x.ofLp 1 - g.Y) ^ 2 + (min g.a g.c - g.c) * (x.ofLp 2 - g.Z) ^ 2) -/ ring

theorem Gs.nice (g : Gs) (ha : 0 < g.a) (hc : 0 < g.c) (i j k) : Nice (g.f i j k) :=
  ⟨g.smooth _ _ _, g.trial ha hc _ _ _, fun l => by rw [g.pd]; /-> ⊢ Trial (g.f (i + if l = 0 then 1 else 0) (j + if l = 1 then 1 else 0) (k + if l = 2 then 1 else 0)) -/ exact g.trial ha hc _ _ _⟩

theorem Gs.lap (g : Gs) (x) : lap (g.f 0 0 0) x = g.f 2 0 0 x + g.f 0 2 0 x + g.f 0 0 2 x := by
  simp [QM.lap, Fin.sum_univ_three, Gs.pd]

variable {a b : ℝ} {A B : Space}

def mid (a : ℝ) (A : Space) (b : ℝ) (B : Space) : Space := .toLp 2 fun k => (a * A k + b * B k) / (a + b)

theorem gau_mul (h : 0 < a + b) (x) : gau a A x * gau b B x = exp (-(a * b / (a + b)) * ‖A - B‖ ^ 2) * gau (a + b) (mid a A b B) x := by
  simp only [gau, ← exp_add, dist_sq, mid]
  congr 1; field_simp; ring

theorem gau_int (h : 0 < a) : ∫ x, gau a A x = √(π / a) ^ 3 := by
  unfold gau
  rw [integral_sub_right_eq_self fun z : Space => exp (-a * ‖z‖ ^ 2),
    GaussianFourier.integral_rexp_neg_mul_sq_norm h, rpow_div_two_eq_sqrt _ (by positivity)]
  simp

theorem gau_ovl (h : 0 < a + b) : HasInt (fun x => gau a A x * gau b B x) (Numerics.ovl a b (‖A - B‖ ^ 2)) := by
  refine .of_ne ?_ (by unfold Numerics.ovl; /-> ⊢ √(π / (a + b)) ^ 3 * rexp (-(a * b / (a + b)) * ‖A - B‖ ^ 2) ≠ 0 -/ positivity)
  --> ⊢ ∫ (x : Space), gau a A x * gau b B x = Numerics.ovl a b (‖A - B‖ ^ 2)
  simp only [gau_mul h, integral_const_mul, gau_int h, Numerics.ovl]; /-> ⊢ rexp (-(a * b / (a + b)) * ‖A - B‖ ^ 2) * √(π / (a + b)) ^ 3 = √(π / (a + b)) ^ 3 * rexp (-(a * b / (a + b)) * ‖A - B‖ ^ 2) -/ ring

theorem j1_two {n m : ℕ} (hn : n ≤ 2) (hm : m ≤ 2) (x y : ℝ) (h : 0 < a + b) : HasInt (fun t => D n a (t - x) * D m b (t - y))
    (√(π / (a + b)) * exp (-(a * b / (a + b)) * (x - y) ^ 2) *
      Numerics.mom n a ((a * x + b * y) / (a + b) - x) m b ((a * x + b * y) / (a + b) - y) (1 / (2 * (a + b)))) := by
  refine (j1_spec hn hm (a := a) (b := b) (c := 0) x y 0 0 (by linarith)).congr (by simp) ?_
  --> ⊢ … * … = Numerics.j1 n a x m b y 0 0 0
  simp only [Numerics.j1, add_zero]
  --> ⊢ … = √(π / (a + b)) * rexp (0 - a * x * x - b * y * y + (a + b) * ((a * x + b * y) / (a + b)) * ((a * x + b * y) / (a + b))) * Numerics.mom n a ((a * x + b * y) / (a + b) - x) m b ((a * x + b * y) / (a + b) - y) (1 / (2 * (a + b)))
  congr 3; field_simp; /-> ⊢ -(a * b * (x - y) ^ 2) = (a + b) * (0 - a * x ^ 2 - b * y ^ 2) + (a * x + b * y) ^ 2 -/ ring

theorem gau_kin (ha : 0 < a) (hb : 0 < b) : kin (gau a A) (gau b B) = Numerics.ovl a b (‖A - B‖ ^ 2) * Numerics.kinr a b (‖A - B‖ ^ 2) := by
  have h := add_pos ha hb
  --> h : 0 < a + b
  have i0 (k) := j1_two (n := 0) (m := 0) (by omega) (by omega) (A k) (B k) h
  --> i0 : ∀ (k : Fin 3), HasInt (fun t => D 0 a (t - A.ofLp k) * D 0 b (t - B.ofLp k)) (√(π / (a + b)) * rexp (-(a * b / (a + b)) * (A.ofLp k - B.ofLp k) ^ 2) * Numerics.mom 0 a ((a * A.ofLp k + b * B.ofLp k) / (a + b) - A.ofLp k) 0 b ((a * A.ofLp k + b * B.ofLp k) / (a + b) - B.ofLp k) (1 / (2 * (a + b))))
  have i2 (k) := j1_two (n := 2) (m := 0) (by omega) (by omega) (A k) (B k) h
  --> i2 : ∀ (k : Fin 3), HasInt (fun t => D 2 a (t - A.ofLp k) * D 0 b (t - B.ofLp k)) (√(π / (a + b)) * rexp (-(a * b / (a + b)) * (A.ofLp k - B.ofLp k) ^ 2) * Numerics.mom 2 a ((a * A.ofLp k + b * B.ofLp k) / (a + b) - A.ofLp k) 0 b ((a * A.ofLp k + b * B.ofLp k) / (a + b) - B.ofLp k) (1 / (2 * (a + b))))
  rw [kin_lap (nice_gau ha) (nice_gau hb).trial]
  --> ⊢ ∫ (x : Space), -lap (gau a A) x / 2 * gau b B x = …
  refine (((((i2 0).sep (i0 1) (i0 2)).add ((i0 0).sep (i2 1) (i0 2))).add ((i0 0).sep (i0 1) (i2 2))).mul (-1 / 2) |>.congr (fun x => ?_) ?_).2
  --> x : Space  ⊢ (long)
  · rw [gau_round, gau_round, Gs.lap]
    simp only [Gs.f, round]; ring
  · rw [Numerics.ovl, dist_sq, mul_add (-(a * b / (a + b))), mul_add (-(a * b / (a + b))), exp_add, exp_add]
    generalize exp (_ * (A 0 - B 0) ^ 2) = e0
    --> e0 : ℝ  ⊢ (long)
    generalize exp (_ * (A 1 - B 1) ^ 2) = e1
    --> e1 : ℝ  ⊢ (long)
    generalize exp (_ * (A 2 - B 2) ^ 2) = e2
    --> e2 : ℝ  ⊢ (long)
    generalize √(π / (a + b)) = s
    --> s : ℝ  ⊢ (long)
    simp [Numerics.mom, hp0, hp2, Numerics.kinr]
    field_simp; ring

theorem gau_pair {γ : ℝ} (hb : 0 < γ + b) (h : 0 < a + γ * b / (γ + b)) :
    HasInt (fun z : Config 2 => exp (-γ * ‖z 0 - z 1‖ ^ 2) * (gau a A (z 0) * gau b B (z 1)))
      (√(π / (γ + b)) ^ 3 * Numerics.ovl a (γ * b / (γ + b)) (‖A - B‖ ^ 2)) := by
  let F (p : Space × Space) := exp (-γ * ‖p.1 - p.2‖ ^ 2) * (gau a A p.1 * gau b B p.2)
  have i1 (x) : HasInt (fun y => F (x, y)) (√(π / (γ + b)) ^ 3 * (gau a A x * gau (γ * b / (γ + b)) B x)) :=
    ((gau_ovl (A := x) (B := B) hb).mul (gau a A x)).congr (fun y => by simp only [F, gau, norm_sub_rev x y]; /-> x y : Space  ⊢ rexp (-γ * ‖y - x‖ ^ 2) * (rexp (-a * ‖x - A‖ ^ 2) * rexp (-b * ‖y - B‖ ^ 2)) = rexp (-a * ‖x - A‖ ^ 2) * (rexp (-γ * ‖y - x‖ ^ 2) * rexp (-b * ‖y - B‖ ^ 2)) -/ ring)
      (by simp only [Numerics.ovl, gau]; /-> x : Space  ⊢ √(π / (γ + b)) ^ 3 * (rexp (-a * ‖x - A‖ ^ 2) * rexp (-(γ * b / (γ + b)) * ‖x - B‖ ^ 2)) = rexp (-a * ‖x - A‖ ^ 2) * (√(π / (γ + b)) ^ 3 * rexp (-(γ * b / (γ + b)) * ‖x - B‖ ^ 2)) -/ ring)
  have i2 := (gau_ovl (A := A) (B := B) h).mul (√(π / (γ + b)) ^ 3)
  --> i2 : HasInt (fun x => √(π / (γ + b)) ^ 3 * (gau a A x * gau (γ * b / (γ + b)) B x)) (√(π / (γ + b)) ^ 3 * Numerics.ovl a (γ * b / (γ + b)) (‖A - B‖ ^ 2))
  have i : Integrable F := by
    refine (integrable_prod_iff (Continuous.aestronglyMeasurable (by unfold F gau; fun_prop))).2 ⟨.of_forall fun x => (i1 x).1, ?_⟩
    --> ⊢ Integrable (fun x => ∫ (y : Space), ‖F (x, y)‖) volume
    have n (p) : ‖F p‖ = F p := norm_of_nonneg (by unfold F gau; /-> p : Space × Space  ⊢ 0 ≤ rexp (-γ * ‖p.1 - p.2‖ ^ 2) * (rexp (-a * ‖p.1 - A‖ ^ 2) * rexp (-b * ‖p.2 - B‖ ^ 2)) -/ positivity)
    simpa only [n, (i1 _).2] using i2.1
  have m := volume_preserving_finTwoArrow Space
  --> m : MeasurePreserving (⇑MeasurableEquiv.finTwoArrow) volume volume
  refine ⟨m.integrable_comp_of_integrable i, (m.integral_comp' F).trans ((integral_prod F i).trans ?_)⟩
  --> ⊢ ∫ (x : Space) (y : Space), F (x, y) = √(π / (γ + b)) ^ 3 * Numerics.ovl a (γ * b / (γ + b)) (‖A - B‖ ^ 2)
  simpa only [(i1 _).2] using i2.2

end CV
end
end

-- Module Mol
section
/-! The nuclei, and sums over triangles. -/
noncomputable section
open MeasureTheory QM Finset Numerics
namespace CV

def pos (a : ℕ) : Space := !₂[nX a 0, nX a 1, nX a 2]

theorem nuclei_eq : nuclei = nucleiOf 12 (fun a => nZ a) nX := by
  simp only [nuclei, nucleiOf, List.range_succ, List.range_zero, List.nil_append, List.cons_append, List.map_cons, List.map_nil]
  norm_num [nZ, nX, dec, nC0, nC1, nC2]

theorem sum_mir (F : ℕ → Space → ℝ) : ∑ a ∈ range 12, F (nZ a) (mir (pos a)) = ∑ a ∈ range 12, F (nZ a) (pos a) := by
  have h (a) : mir (pos a) = !₂[nX a 0, nX a 1, -nX a 2] := by ext k; /-> k : Fin 3  ⊢ (mir (pos a)).ofLp k = !₂[nX a 0, nX a 1, -nX a 2].ofLp k -/ fin_cases k <;> simp [pos]
  simp only [h]
  --> ⊢ ∑ x ∈ range 12, F (nZ x) !₂[nX x 0, nX x 1, -nX x 2] = ∑ a ∈ range 12, F (nZ a) (pos a)
  simp only [sum_range_succ, sum_range_zero, pos]
  norm_num [nZ, nX, dec, nC0, nC1, nC2]
  ring

theorem dist3 (x y : ℕ → ℝ) : ‖(!₂[x 0, x 1, x 2] : Space) - !₂[y 0, y 1, y 2]‖ ^ 2 = ∑ k ∈ range 3, (x k - y k) ^ 2 := by
  rw [dist_sq]; simp [sum_range_succ]

theorem nD_eq (a b) : nD a b = ‖pos a - pos b‖ ^ 2 := (dist3 _ _).symm

theorem Enuc_eq : nuclearRepulsion nuclei = Enuc := by rw [nuclei_eq, nuclearRepulsion_nucleiOf]; /-> ⊢ ∑ a ∈ range 12, ∑ b ∈ range a, ↑(nZ a) * ↑(nZ b) / √(∑ k ∈ range 3, (nX a k - nX b k) ^ 2) = Enuc -/ rfl

theorem sum_nuclei (x : Space) : (nuclei.map fun n => n.1 / ‖x - n.2‖).sum = ∑ a ∈ range 12, nZ a / ‖x - pos a‖ := by
  rw [nuclei_eq, sum_nucleiOf]; /-> ⊢ ∑ a ∈ range 12, (↑(nZ a), !₂[nX a 0, nX a 1, nX a 2]).1 / ‖x - (↑(nZ a), !₂[nX a 0, nX a 1, nX a 2]).2‖ = … -/ rfl

abbrev mol := molecule 34 17 nuclei

theorem sum_tri {n : ℕ} {F : ℕ → ℕ → ℝ} (h : ∀ i < n, ∀ j < n, F i j = F j i) :
    ∑ i ∈ range n, ∑ j ∈ range n, F i j = ∑ i ∈ range n, ∑ j ∈ range (i + 1), two i j * F i j := …  -- left out, as it's proved elsewhere

theorem psd_low {n : ℕ} {A B : ℕ → ℕ → ℝ} (h : psd n fun i j => if i < j then 0 else two i j * A i j)
    (e : ∀ i < n, ∀ j ≤ i, A i j = B i j) (s : ∀ i < n, ∀ j < n, B i j = B j i) : psd n B := by
  intro x
  rw [sum_tri fun i hi j hj => by rw [s i hi j hj]; /-> i : ℕ;  hi : i < n;  j : ℕ;  hj : j < n  ⊢ x i * B j i * x j = x j * B j i * x i -/ ring]
  --> ⊢ 0 ≤ ∑ i ∈ range n, ∑ j ∈ range (i + 1), two i j * (x i * B i j * x j)
  refine (h x).trans_eq (sum_congr rfl fun i hi => ?_)
  --> i : ℕ;  hi : i ∈ range n
  --> ⊢ ∑ j ∈ range n, x i * (fun i j => if i < j then 0 else two i j * A i j) i j * x j = …
  have hi := mem_range.1 hi
  --> hi : i < n
  rw [show range (i + 1) = (range n).filter (· ≤ i) by ext; simp; omega, sum_filter]
  --> ⊢ … = ∑ a ∈ range n, if a ≤ i then two i a * (x i * B i a * x a) else 0
  refine sum_congr rfl fun j _ => ?_
  --> j : ℕ;  x✝ : j ∈ range n  ⊢ … = if j ≤ i then two i j * (x i * B i j * x j) else 0
  by_cases hj : j ≤ i
  --> hj : j ≤ i
  · simp only [hj, not_lt.2 hj, if_true, if_false, e i hi j hj]; /-> ⊢ x i * (two i j * B i j) * x j = two i j * (x i * B i j * x j) -/ ring
  --> hj : ¬j ≤ i
  · simp [hj, not_le.1 hj]

theorem sum_rcongr {n : ℕ} {f g : ℕ → ℝ} (h : ∀ i < n, f i = g i) : ∑ i ∈ range n, f i = ∑ i ∈ range n, g i :=
  sum_congr rfl fun i hi => h i (mem_range.1 hi)

theorem gau_coulomb {a : ℝ} (ha : 0 < a) (A C : Space) :
    ∫ x, 1 / ‖x - C‖ * gau a A x = √(Real.pi / a) ^ 3 * soft (1 / a) (‖A - C‖ ^ 2) := by
  have h := hermiteGauss_coulomb (l := 0) (P := A) (C := C) ha
  --> h : ∫ (x : Space), 1 / ‖x - C‖ * hermiteGauss a 0 (A - x) = 2 * Real.pi / a * hermiteCoulomb 0 a 0 (A - C)
  simp only [hermiteGauss_zero, norm_sub_rev A] at h
  --> h : ∫ (x : Space), 1 / ‖x - C‖ * Real.exp (-a * ‖x - A‖ ^ 2) = 2 * Real.pi / a * hermiteCoulomb 0 a 0 (A - C)
  unfold gau
  --> ⊢ ∫ (x : Space), 1 / ‖x - C‖ * Real.exp (-a * ‖x - A‖ ^ 2) = √(Real.pi / a) ^ 3 * soft (1 / a) (‖A - C‖ ^ 2)
  rw [h, show (0 : Fin 3 → ℕ) = ![0, 0, 0] by decide, hermiteCoulomb_zero, soft_eq (by positivity) (norm_nonneg _), softCoulomb_eq_boys,
    div_pow, Real.sq_sqrt (by positivity), one_pow, one_div_one_div, EuclideanSpace.real_norm_sq_eq, Fin.sum_univ_three]
  --> ⊢ 2 * Real.pi / a * ((-2 * a) ^ 0 * boys 0 (a * ((A - C).ofLp 0 ^ 2 + (A - C).ofLp 1 ^ 2 + (A - C).ofLp 2 ^ 2))) = √(Real.pi / a) ^ 3 * (2 * (1 / √(1 / a)) / √Real.pi * boys 0 (a * ((A - C).ofLp 0 ^ 2 + (A - C).ofLp 1 ^ 2 + (A - C).ofLp 2 ^ 2)))
  generalize boys 0 _ = F
  --> F : ℝ
  --> ⊢ 2 * Real.pi / a * ((-2 * a) ^ 0 * F) = √(Real.pi / a) ^ 3 * (2 * (1 / √(1 / a)) / √Real.pi * F)
  simp only [Real.sqrt_div Real.pi_pos.le, Real.sqrt_div zero_le_one, Real.sqrt_one, pow_zero]
  --> ⊢ 2 * Real.pi / a * (1 * F) = (√Real.pi / √a) ^ 3 * (2 * (1 / (1 / √a)) / √Real.pi * F)
  conv_lhs => rw [← Real.sq_sqrt ha.le, ← Real.sq_sqrt Real.pi_pos.le]
  --> ⊢ 2 * √Real.pi ^ 2 / √a ^ 2 * (1 * F) = (√Real.pi / √a) ^ 3 * (2 * (1 / (1 / √a)) / √Real.pi * F)
  field_simp

end CV
end
end

-- Module Box
def Box.Facts : Prop :=
  (∀ «w» : ℕ, «w» < (2 : ℕ) → (((0 : ℕ) < (Numerics.«tN» «w»)) ∧ (∀ «k» : ℕ, «k» < (3 : ℕ) → (((Numerics.«tLo» «w» (0 : ℕ) «k») ≤ (-(4096 : ℝ))) ∧ ((4096 : ℝ) ≤ (Numerics.«tHi» «w» (0 : ℕ) «k»)))))) ∧
  (∀ «w» : ℕ, «w» < (2 : ℕ) → (∀ «b» : ℕ, «b» < (Numerics.«tN» «w») → (∀ … (the rest restates the numerics in Lean)
section
/-! From the nodes of grids to all of space. -/
noncomputable section
open MeasureTheory QM Finset Numerics HermiteGaussian
namespace CV

theorem herm1 {s : ℝ} (h : 0 ≤ s) : 4 * s ≤ 1.3 ^ 2 * Real.exp s := by
  have e := Real.sum_le_exp_of_nonneg h 5
  --> e : ∑ i ∈ range 5, s ^ i / ↑i.factorial ≤ Real.exp s
  norm_num [sum_range_succ, Nat.factorial] at e
  --> e : 1 + s + s ^ 2 / 2 + s ^ 3 / 6 + s ^ 4 / 24 ≤ Real.exp s
  linarith [sq_nonneg (330039 * s ^ 2/1250000 - 2035137 * s/1000000 + 323371/250000), mul_nonneg h (sq_nonneg (42851/25000 - 1163413 * s/1000000)), pow_nonneg h 2, pow_nonneg h 3, pow_nonneg h 4]

theorem herm2 {s : ℝ} (h : 0 ≤ s) : 16 * s ^ 2 - 16 * s + 4 ≤ 2.5 ^ 2 * Real.exp s := by
  have e := Real.sum_le_exp_of_nonneg h 7
  --> e : ∑ i ∈ range 7, s ^ i / ↑i.factorial ≤ Real.exp s
  norm_num [sum_range_succ, Nat.factorial] at e
  --> e : 1 + s + s ^ 2 / 2 + s ^ 3 / 6 + s ^ 4 / 24 + s ^ 5 / 120 + s ^ 6 / 720 ≤ Real.exp s
  linarith [sq_nonneg (-1158781 * s ^ 3/12500000 + 1270741 * s ^ 2/500000 - 68479 * s/10000 + 73951/50000), mul_nonneg h (sq_nonneg (1446051 * s ^ 2/2000000 - 1291613 * s/250000 + 1302979/200000)), pow_nonneg h 2, pow_nonneg h 3, pow_nonneg h 4, pow_nonneg h 5, pow_nonneg h 6]

theorem herm3 {s : ℝ} (h : 0 ≤ s) : 64 * s ^ 3 - 192 * s ^ 2 + 144 * s ≤ 6 ^ 2 * Real.exp s := by
  have e := Real.sum_le_exp_of_nonneg h 9
  --> e : ∑ i ∈ range 9, s ^ i / ↑i.factorial ≤ Real.exp s
  norm_num [sum_range_succ, Nat.factorial] at e
  --> e : 1 + s + s ^ 2 / 2 + s ^ 3 / 6 + s ^ 4 / 24 + s ^ 5 / 120 + s ^ 6 / 720 + s ^ 7 / 5040 + s ^ 8 / 40320 ≤ Real.exp s
  linarith [sq_nonneg (1486547 * s ^ 4/50000000 - 476021 * s ^ 3/250000 + 732307 * s ^ 2/50000 - 1358167 * s/50000 + 238797/40000), mul_nonneg h (sq_nonneg (-3468311 * s ^ 3/10000000 + 1602697 * s ^ 2/250000 - 2391501 * s/100000 + 1469579/100000)), pow_nonneg h 2, pow_nonneg h 3, pow_nonneg h 4, pow_nonneg h 5, pow_nonneg h 6, pow_nonneg h 7, pow_nonneg h 8]

theorem herm4 {s : ℝ} (h : 0 ≤ s) : 256 * s ^ 4 - 1536 * s ^ 3 + 2688 * s ^ 2 - 1152 * s + 144 ≤ 17 ^ 2 * Real.exp s := …  -- left out, as it's much like another proof

theorem herm5 {s : ℝ} (h : 0 ≤ s) : 1024 * s ^ 5 - 10240 * s ^ 4 + 33280 * s ^ 3 - 38400 * s ^ 2 + 14400 * s ≤ 54 ^ 2 * Real.exp s := …  -- left out, as it's much like another proof

theorem herm6 {s : ℝ} (h : 0 ≤ s) : 4096 * s ^ 6 - 61440 * s ^ 5 + 322560 * s ^ 4 - 706560 * s ^ 3 + 633600 * s ^ 2 - 172800 * s + 14400 ≤ 185 ^ 2 * Real.exp s := …  -- left out, as it's much like another proof

theorem herm7 {s : ℝ} (h : 0 ≤ s) : 16384 * s ^ 7 - 344064 * s ^ 6 + 2666496 * s ^ 5 - 9461760 * s ^ 4 + 15805440 * s ^ 3 - 11289600 * s ^ 2 + 2822400 * s ≤ 680 ^ 2 * Real.exp s := …  -- left out, as it's much like another proof

theorem hp_rec (n : ℕ) (a t : ℝ) : qm_gauss_derivative (n + 2) a t = -2 * a * (t * qm_gauss_derivative (n + 1) a t + (n + 1) * qm_gauss_derivative n a t) := by
  rw [qm_gauss_derivative]; simp

theorem cram_pos (n) : 0 < cram n := by unfold cram; /-> ⊢ 0 < if n = 0 then 1.0 else if n = 1 then 1.3 else if n = 2 then 2.5 else if n = 3 then 6.0 else if n = 4 then 17.0 else if n = 5 then 54.0 else if n = 6 then 185.0 else 680.0 -/ positivity

theorem D_env {n : ℕ} (hn : n ≤ 7) {a d x : ℝ} (ha : 0 ≤ a) (h : d ^ 2 ≤ x ^ 2) : |D n a x| ≤ env n a d := by
  have s0 : 0 ≤ a * x ^ 2 := by positivity
  have c := cram_pos n
  --> c : 0 < cram n
  have k : qm_gauss_derivative n a x ^ 2 ≤ cram n ^ 2 * a ^ n * Real.exp (a * x ^ 2) := by
    have m {u v : ℝ} (h : u ≤ v) := mul_le_mul_of_nonneg_left h (pow_nonneg ha n)
    --> m : ∀ {u v : ℝ}, u ≤ v → a ^ n * u ≤ a ^ n * v
    interval_cases n
    --> hn : 0 ≤ 7;  c : 0 < cram 0;  m : ∀ {u v : ℝ}, u ≤ v → a ^ 0 * u ≤ a ^ 0 * v
    --> ⊢ qm_gauss_derivative 0 a x ^ 2 ≤ cram 0 ^ 2 * a ^ 0 * Real.exp (a * x ^ 2)
    · norm_num [hp0, cram, s0]
    --> hn : 1 ≤ 7;  c : 0 < cram 1;  m : ∀ {u v : ℝ}, u ≤ v → a ^ 1 * u ≤ a ^ 1 * v
    --> ⊢ qm_gauss_derivative 1 a x ^ 2 ≤ cram 1 ^ 2 * a ^ 1 * Real.exp (a * x ^ 2)
    · have := m (herm1 s0); rw [hp1, show cram 1 = 1.3 from rfl]; /-> this : a ^ 1 * (4 * (a * x ^ 2)) ≤ a ^ 1 * (1.3 ^ 2 * Real.exp (a * x ^ 2))  ⊢ (-2 * a * x) ^ 2 ≤ 1.3 ^ 2 * a ^ 1 * Real.exp (a * x ^ 2) -/ linarith
    --> hn : 2 ≤ 7;  c : 0 < cram 2;  m : ∀ {u v : ℝ}, u ≤ v → a ^ 2 * u ≤ a ^ 2 * v
    --> ⊢ qm_gauss_derivative 2 a x ^ 2 ≤ cram 2 ^ 2 * a ^ 2 * Real.exp (a * x ^ 2)
    · have := m (herm2 s0); rw [hp2, show cram 2 = 2.5 from rfl]; /-> this : a ^ 2 * (16 * (a * x ^ 2) ^ 2 - 16 * (a * x ^ 2) + 4) ≤ a ^ 2 * (2.5 ^ 2 * Real.exp (a * x ^ 2))  ⊢ (4 * a ^ 2 * x ^ 2 - 2 * a) ^ 2 ≤ 2.5 ^ 2 * a ^ 2 * Real.exp (a * x ^ 2) -/ linarith
    --> hn : 3 ≤ 7;  c : 0 < cram 3;  m : ∀ {u v : ℝ}, u ≤ v → a ^ 3 * u ≤ a ^ 3 * v
    --> ⊢ qm_gauss_derivative 3 a x ^ 2 ≤ cram 3 ^ 2 * a ^ 3 * Real.exp (a * x ^ 2)
    · have := m (herm3 s0); rw [hp_rec 1, hp2, hp1, show cram 3 = 6.0 from rfl]; push_cast; /-> this : a ^ 3 * (64 * (a * x ^ 2) ^ 3 - 192 * (a * x ^ 2) ^ 2 + 144 * (a * x ^ 2)) ≤ a ^ 3 * (6 ^ 2 * Real.exp (a * x ^ 2))  ⊢ (-2 * a * (x * (4 * a ^ 2 * x ^ 2 - 2 * a) + (1 + 1) * (-2 * a * x))) ^ 2 ≤ 6.0 ^ 2 * a ^ 3 * Real.exp (a * x ^ 2) -/ linarith
    --> hn : 4 ≤ 7;  c : 0 < cram 4;  m : ∀ {u v : ℝ}, u ≤ v → a ^ 4 * u ≤ a ^ 4 * v
    --> ⊢ qm_gauss_derivative 4 a x ^ 2 ≤ cram 4 ^ 2 * a ^ 4 * Real.exp (a * x ^ 2)
    · have := m (herm4 s0); rw [hp_rec 2, hp_rec 1, hp2, hp1, show cram 4 = 17.0 from rfl]; push_cast; /-> this : a ^ 4 * (256 * (a * x ^ 2) ^ 4 - 1536 * (a * x ^ 2) ^ 3 + 2688 * (a * x ^ 2) ^ 2 - 1152 * (a * x ^ 2) + 144) ≤ a ^ 4 * (17 ^ 2 * Real.exp (a * x ^ 2))  ⊢ (-2 * a * (x * (-2 * a * (x * (4 * a ^ 2 * x ^ 2 - 2 * a) + (1 + 1) * (-2 * a * x))) + (2 + 1) * (4 * a ^ 2 * x ^ 2 - 2 * a))) ^ 2 ≤ 17.0 ^ 2 * a ^ 4 * Real.exp (a * x ^ 2) -/ linarith
    --> hn : 5 ≤ 7;  c : 0 < cram 5;  m : ∀ {u v : ℝ}, u ≤ v → a ^ 5 * u ≤ a ^ 5 * v
    --> ⊢ qm_gauss_derivative 5 a x ^ 2 ≤ cram 5 ^ 2 * a ^ 5 * Real.exp (a * x ^ 2)
    · have := m (herm5 s0); rw [hp_rec 3, hp_rec 2, hp_rec 1, hp2, hp1, show cram 5 = 54.0 from rfl]; push_cast; linarith
    --> hn : 6 ≤ 7;  c : 0 < cram 6;  m : ∀ {u v : ℝ}, u ≤ v → a ^ 6 * u ≤ a ^ 6 * v
    --> ⊢ qm_gauss_derivative 6 a x ^ 2 ≤ cram 6 ^ 2 * a ^ 6 * Real.exp (a * x ^ 2)
    · have := m (herm6 s0); rw [hp_rec 4, hp_rec 3, hp_rec 2, hp_rec 1, hp2, hp1, show cram 6 = 185.0 from rfl]; push_cast; /-> this : a ^ 6 * (4096 * (a * x ^ 2) ^ 6 - 61440 * (a * x ^ 2) ^ 5 + 322560 * (a * x ^ 2) ^ 4 - 706560 * (a * x ^ 2) ^ 3 + 633600 * (a * x ^ 2) ^ 2 - 172800 * (a * x ^ 2) + 14400) ≤ a ^ 6 * (185 ^ 2 * Real.exp (a * x ^ 2))  ⊢ (long) -/ linarith
    --> hn : 7 ≤ 7;  c : 0 < cram 7;  m : ∀ {u v : ℝ}, u ≤ v → a ^ 7 * u ≤ a ^ 7 * v
    --> ⊢ qm_gauss_derivative 7 a x ^ 2 ≤ cram 7 ^ 2 * a ^ 7 * Real.exp (a * x ^ 2)
    · have := m (herm7 s0); rw [hp_rec 5, hp_rec 4, hp_rec 3, hp_rec 2, hp_rec 1, hp2, hp1, show cram 7 = 680.0 from rfl]; push_cast; /-> this : a ^ 7 * (16384 * (a * x ^ 2) ^ 7 - 344064 * (a * x ^ 2) ^ 6 + 2666496 * (a * x ^ 2) ^ 5 - 9461760 * (a * x ^ 2) ^ 4 + 15805440 * (a * x ^ 2) ^ 3 - 11289600 * (a * x ^ 2) ^ 2 + 2822400 * (a * x ^ 2)) ≤ a ^ 7 * (680 ^ 2 * Real.exp (a * x ^ 2))  ⊢ (long) -/ linarith
  have k2 : |qm_gauss_derivative n a x| ≤ cram n * √a ^ n * Real.exp (a * x ^ 2 / 2) := by
    refine abs_le_of_sq_le_sq (k.trans_eq ?_) (by positivity)
    --> ⊢ cram n ^ 2 * a ^ n * Real.exp (a * x ^ 2) = (cram n * √a ^ n * Real.exp (a * x ^ 2 / 2)) ^ 2
    rw [mul_pow, mul_pow, pow_right_comm (√a), Real.sq_sqrt ha, sq (Real.exp _), ← Real.exp_add, add_halves]
  rw [D, abs_mul, Real.abs_exp, env]
  --> ⊢ |qm_gauss_derivative n a x| * Real.exp (-a * x ^ 2) ≤ cram n * √a ^ n * Real.exp (-a * d ^ 2 / 2)
  refine (mul_le_mul_of_nonneg_right k2 (Real.exp_pos _).le).trans ?_
  --> ⊢ cram n * √a ^ n * Real.exp (a * x ^ 2 / 2) * Real.exp (-a * x ^ 2) ≤ …
  rw [mul_assoc, ← Real.exp_add]
  --> ⊢ cram n * √a ^ n * Real.exp (a * x ^ 2 / 2 + -a * x ^ 2) ≤ cram n * √a ^ n * Real.exp (-a * d ^ 2 / 2)
  gcongr _ * Real.exp ?_
  --> ⊢ a * x ^ 2 / 2 + -a * x ^ 2 ≤ -a * d ^ 2 / 2
  nlinarith

theorem gap_le {A lo hi x : ℝ} (h1 : lo ≤ x) (h2 : x ≤ hi) : gap A lo hi ^ 2 ≤ (x - A) ^ 2 := by
  rw [← sq_abs (x - A), gap]
  --> ⊢ max 0 (max (lo - A) (A - hi)) ^ 2 ≤ |x - A| ^ 2
  gcongr
  --> ⊢ max 0 (max (lo - A) (A - hi)) ≤ |x - A|
  exact max_le (abs_nonneg _) (max_le (by linarith [le_abs_self (x - A)]) (by linarith [neg_abs_le (x - A)]))

theorem interp_le {f f' f'' : ℝ → ℝ} {u h M τ : ℝ} (d1 : ∀ x, HasDerivAt f (f' x) x) (d2 : ∀ x, HasDerivAt f' (f'' x) x)
    (h0 : 0 ≤ h) (hM : ∀ x, u ≤ x → x ≤ u + h → |f'' x| ≤ M) (t0 : 0 ≤ τ) (t1 : τ ≤ 1) :
    f (u + τ * h) ≤ (1 - τ) * f u + τ * f (u + h) + M * h ^ 2 / 8 := by
  have M0 := (abs_nonneg _).trans (hM u le_rfl (by linarith))
  --> M0 : 0 ≤ M
  have e1 (x) : HasDerivAt (fun x => f x + M / 2 * x ^ 2) (f' x + M * x) x := ((d1 x).add ((hasDerivAt_pow 2 x).const_mul _)).congr_deriv (by push_cast; /-> x : ℝ  ⊢ f' x + M / 2 * (2 * x ^ 1) = f' x + M * x -/ ring)
  have e2 (x) : HasDerivAt (fun x => f' x + M * x) (f'' x + M) x := ((d2 x).add ((hasDerivAt_id' x).const_mul _)).congr_deriv (by ring)
  have c := convexOn_of_hasDerivWithinAt2_nonneg (convex_Icc u (u + h)) (fun x _ => (e1 x).continuousAt.continuousWithinAt)
    (fun x _ => (e1 x).hasDerivWithinAt) (fun x _ => (e2 x).hasDerivWithinAt) fun x hx => by
      --> x : ℝ;  hx : x ∈ interior (Set.Icc u (u + h))  ⊢ 0 ≤ f'' x + M
      linarith [(abs_le.1 (hM x (interior_subset hx).1 (interior_subset hx).2)).1]
  --> c : ConvexOn ℝ (Set.Icc u (u + h)) fun x => f x + M / 2 * x ^ 2
  have := c.2 (x := u) (y := u + h) ⟨le_rfl, by linarith⟩ ⟨by linarith, le_rfl⟩ (sub_nonneg.2 t1) t0 (by ring)
  --> this : (fun x => f x + M / 2 * x ^ 2) ((1 - τ) • u + τ • (u + h)) ≤ (1 - τ) • (fun x => f x + M / 2 * x ^ 2) u + τ • (fun x => f x + M / 2 * x ^ 2) (u + h)
  simp only [smul_eq_mul, show (1 - τ) * u + τ * (u + h) = u + τ * h by ring] at this
  --> this : f (u + τ * h) + M / 2 * (u + τ * h) ^ 2 ≤ (1 - τ) * (f u + M / 2 * u ^ 2) + τ * (f (u + h) + M / 2 * (u + h) ^ 2)
  linarith [mul_nonneg M0 (sq_nonneg (h * (2 * τ - 1)))]

theorem D_interp {n : ℕ} {a A u h M τ : ℝ} (h0 : 0 ≤ h) (hM : ∀ x, u ≤ x → x ≤ u + h → |D (n + 2) a (x - A)| ≤ M) (t0 : 0 ≤ τ) (t1 : τ ≤ 1) :
    |D n a (u + τ * h - A) - ((1 - τ) * D n a (u - A) + τ * D n a (u + h - A))| ≤ M * h ^ 2 / 8 := by
  have d (n x) := (hasDerivAt_D n a _).comp_sub_const x A
  --> d : ∀ (n : ℕ) (x : ℝ), HasDerivAt (fun x => D n a (x - A)) (D (n + 1) a (x - A)) x
  have p := interp_le (d n) (d (n + 1)) h0 hM t0 t1
  --> p : D n a (u + τ * h - A) ≤ (1 - τ) * D n a (u - A) + τ * D n a (u + h - A) + M * h ^ 2 / 8
  have q := interp_le (M := M) (u := u) (fun x => (d n x).fun_neg) (fun x => (d (n + 1) x).fun_neg) h0 (by simpa only [abs_neg] using hM) t0 t1
  --> q : -D n a (u + τ * h - A) ≤ (1 - τ) * -D n a (u - A) + τ * -D n a (u + h - A) + M * h ^ 2 / 8
  rw [abs_le]; /-> ⊢ -(M * h ^ 2 / 8) ≤ … ∧ D n a (u + τ * h - A) - ((1 - τ) * D n a (u - A) + τ * D n a (u + h - A)) ≤ M * h ^ 2 / 8 -/ constructor <;> linarith

theorem convex_abs {τ p q M : ℝ} (t0 : 0 ≤ τ) (t1 : τ ≤ 1) (hp : |p| ≤ M) (hq : |q| ≤ M) : |(1 - τ) * p + τ * q| ≤ M := by
  rw [abs_le] at *; /-> hp : -M ≤ p ∧ p ≤ M;  hq : -M ≤ q ∧ q ≤ M  ⊢ -M ≤ (1 - τ) * p + τ * q ∧ (1 - τ) * p + τ * q ≤ M -/ constructor <;> nlinarith

theorem D_sup {n : ℕ} (hn : n ≤ 5) {a A lo hi x : ℝ} (ha : 0 ≤ a) (h : lo < hi) (h1 : lo ≤ x) (h2 : x ≤ hi) : |D n a (x - A)| ≤ sup1 n a A lo hi := by
  refine le_min (D_env (by omega) ha (gap_le h1 h2)) ?_
  --> ⊢ |D n a (x - A)| ≤ max |g1 n a ((lo + hi) / 2 - A)| (max |g1 n a (lo - A)| |g1 n a (hi - A)|) + env (n + 2) a (gap A lo hi) * ((hi - lo) / 2) ^ 2 / 8
  have p : 0 < (hi - lo) / 2 := by linarith
  have key (u v M) (e : u + (hi - lo) / 2 = v) (a1 : lo ≤ u) (a2 : v ≤ hi) (b1 : u ≤ x) (b2 : x ≤ v) (c1 : |D n a (u - A)| ≤ M) (c2 : |D n a (v - A)| ≤ M) :
      |D n a (x - A)| ≤ M + env (n + 2) a (gap A lo hi) * ((hi - lo) / 2) ^ 2 / 8 := by
    have t0 : 0 ≤ (x - u) / ((hi - lo) / 2) := div_nonneg (by linarith) p.le
    have t1 : (x - u) / ((hi - lo) / 2) ≤ 1 := (div_le_one p).2 (by linarith)
    have := D_interp (n := n) (a := a) (A := A) (u := u) p.le (fun y y1 y2 => D_env (by omega) ha (gap_le (lo := lo) (hi := hi) (by linarith) (by linarith))) t0 t1
    --> this : |D n a (u + (x - u) / ((hi - lo) / 2) * ((hi - lo) / 2) - A) - ((1 - (x - u) / ((hi - lo) / 2)) * D n a (u - A) + (x - u) / ((hi - lo) / 2) * D n a (u + (hi - lo) / 2 - A))| ≤ env (n + 2) a (gap A lo hi) * ((hi - lo) / 2) ^ 2 / 8
    rw [div_mul_cancel₀ _ p.ne', add_sub_cancel, e] at this
    --> this : |D n a (x - A) - (… + (x - u) / ((hi - lo) / 2) * D n a (v - A))| ≤ …
    linarith [(abs_sub_abs_le_abs_sub _ _).trans this, convex_abs t0 t1 c1 c2]
  rcases le_total x ((lo + hi) / 2) with m | m
  --> m : x ≤ (lo + hi) / 2
  · exact key lo ((lo + hi) / 2) _ (by ring) le_rfl (by linarith) h1 m (le_max_of_le_right (le_max_left _ _)) (le_max_left _ _)
  --> m : (lo + hi) / 2 ≤ x
  · exact key ((lo + hi) / 2) hi _ (by ring) (by linarith) le_rfl m h2 (le_max_left _ _) (le_max_of_le_right (le_max_right _ _))

theorem D_taylor {n : ℕ} {a x d M : ℝ} (hM : ∀ t, 0 ≤ t → t ≤ 1 → |D (n + 4) a (x + t * d)| ≤ M) :
    |D n a (x + d) - (D n a x + D (n + 1) a x * d + D (n + 2) a x * d ^ 2 / 2 + D (n + 3) a x * d ^ 3 / 6)| ≤ M * d ^ 4 / 24 := by
  have key (σ : ℝ) (hσ : |σ| = 1) := taylor_le (a := 0) (b := 1) (x := 1) (n := 4) (fun k t => σ * D (n + k) a (x + t * d) * d ^ k)
    (fun k => if k < 4 then σ * D (n + k) a x * d ^ k else -M * d ^ 4)
    (fun k _ t _ => ((((hasDerivAt_D (n + k) a _).comp t (((hasDerivAt_id' t).mul_const d).const_add x)).const_mul σ).mul_const (d ^ k)).congr_deriv (by rw [add_assoc]; /-> σ : ℝ;  hσ : |σ| = 1;  k : ℕ;  x✝¹ : k < 4;  t : ℝ;  x✝ : t ∈ Set.Icc 0 1  ⊢ σ * (D (n + (k + 1)) a (x + t * d) * (1 * d)) * d ^ k = σ * D (n + (k + 1)) a (x + t * d) * d ^ (k + 1) -/ ring))
    (fun k hk => by simp [hk]) (fun t ht => by
      --> σ : ℝ;  hσ : |σ| = 1;  t : ℝ;  ht : t ∈ Set.Icc 0 1
      --> ⊢ (if 4 < 4 then σ * D (n + 4) a x * d ^ 4 else -M * d ^ 4) ≤ σ * D (n + 4) a (x + t * d) * d ^ 4
      rw [if_neg (lt_irrefl _)]
      --> ⊢ -M * d ^ 4 ≤ σ * D (n + 4) a (x + t * d) * d ^ 4
      exact mul_le_mul_of_nonneg_right (abs_le.1 (by rw [abs_mul, hσ, one_mul]; exact hM t ht.1 ht.2)).1 (by positivity)) (by simp)
  --> key : ∀ (σ : ℝ), |σ| = 1 → ∑ k ∈ range (4 + 1), (if k < 4 then σ * D (n + k) a x * d ^ k else -M * d ^ 4) * (1 - 0) ^ k / ↑k.factorial ≤ σ * D (n + 0) a (x + 1 * d) * d ^ 0
  have p := key 1 (by simp)
  --> p : ∑ k ∈ range (4 + 1), (if k < 4 then 1 * D (n + k) a x * d ^ k else -M * d ^ 4) * (1 - 0) ^ k / ↑k.factorial ≤ 1 * D (n + 0) a (x + 1 * d) * d ^ 0
  have q := key (-1) (by simp)
  --> q : ∑ k ∈ range (4 + 1), (if k < 4 then -1 * D (n + k) a x * d ^ k else -M * d ^ 4) * (1 - 0) ^ k / ↑k.factorial ≤ -1 * D (n + 0) a (x + 1 * d) * d ^ 0
  norm_num [sum_range_succ, Nat.factorial] at p q
  --> p : D n a x + D (n + 1) a x * d + D (n + 2) a x * d ^ 2 / 2 + D (n + 3) a x * d ^ 3 / 6 + -(M * d ^ 4) / 24 ≤ D n a (x + d)
  --> q : -D n a x + -(D (n + 1) a x * d) + -(D (n + 2) a x * d ^ 2) / 2 + -(D (n + 3) a x * d ^ 3) / 6 + -(M * d ^ 4) / 24 ≤ -D n a (x + d)
  rw [abs_le]; /-> ⊢ -(M * d ^ 4 / 24) ≤ … ∧ D n a (x + d) - (D n a x + D (n + 1) a x * d + D (n + 2) a x * d ^ 2 / 2 + D (n + 3) a x * d ^ 3 / 6) ≤ M * d ^ 4 / 24 -/ constructor <;> linarith

theorem hoeffding {τ : ℝ} (t0 : 0 ≤ τ) (t1 : τ ≤ 1) (d : ℝ) : 1 - τ + τ * Real.exp d ≤ Real.exp (τ * d + d ^ 2 / 8) := …  -- left out, as it's proved elsewhere

theorem tG_succ (w b k i) : tG w b k (i + 1) = tP w b k i := by unfold tG tP; push_cast; /-> ⊢ tLo w b k + (↑i + 1) * tH w b k - tH w b k = tLo w b k + ↑i * tH w b k -/ ring

/-- Where `x` lies on an axis of a leaf's grid. -/
structure Loc (w b k : ℕ) (x : ℝ) where
  i : ℕ
  τ : ℝ
  lt : i < tM w b k
  t0 : 0 ≤ τ
  t1 : τ ≤ 1
  wide : tLo w b k < tHi w b k
  eq : x = tP w b k i + τ * tH w b k

namespace Loc
variable {w b k : ℕ} {x a A : ℝ} (l : Loc w b k x)
include l

def L (f : ℕ → ℝ) : ℝ := (1 - l.τ) * f l.i + l.τ * f (l.i + 1)

theorem h0 : 0 ≤ tH w b k := div_nonneg (sub_nonneg.2 l.wide.le) (Nat.cast_nonneg _)
theorem next : tP w b k (l.i + 1) = tP w b k l.i + tH w b k := by unfold tP; push_cast; /-> ⊢ tLo w b k + (↑l.i + 1) * tH w b k = tLo w b k + ↑l.i * tH w b k + tH w b k -/ ring
theorem left : tLo w b k ≤ tP w b k l.i := le_add_of_nonneg_right (mul_nonneg (Nat.cast_nonneg _) l.h0)
theorem right : tP w b k l.i + tH w b k ≤ tHi w b k := by
  have p : (l.i + 1 : ℝ) ≤ tM w b k := by exact_mod_cast l.lt
  have e : tM w b k * tH w b k = tHi w b k - tLo w b k := mul_div_cancel₀ _ (by have := l.lt; norm_cast; /-> this : l.i < tM w b k  ⊢ ¬tM w b k = 0 -/ omega)
  unfold tP
  --> ⊢ tLo w b k + ↑l.i * tH w b k + tH w b k ≤ tHi w b k
  linarith [mul_le_mul_of_nonneg_right p l.h0]
theorem ge : tLo w b k ≤ x := by linarith [l.eq, l.left, mul_nonneg l.t0 l.h0]
theorem le : x ≤ tHi w b k := by linarith [l.eq, l.right, mul_le_mul_of_nonneg_right l.t1 l.h0]
theorem mono {f g : ℕ → ℝ} (h : ∀ i < tM w b k + 1, f i ≤ g i) : l.L f ≤ l.L g :=
  add_le_add (mul_le_mul_of_nonneg_left (h _ (by have := l.lt; omega)) (sub_nonneg.2 l.t1)) (mul_le_mul_of_nonneg_left (h _ (by have := l.lt; omega)) l.t0)

theorem encl {n : ℕ} (hn : n ≤ 1) (ha : 0 ≤ a) (A : ℝ) :
    |D n a (x - A)| ≤ sup1 n a A (tLo w b k) (tHi w b k) ∧ |l.L fun i => D n a (tP w b k i - A)| ≤ sup1 n a A (tLo w b k) (tHi w b k) ∧
      |D n a (x - A) - l.L fun i => D n a (tP w b k i - A)| ≤ sup1 (n + 2) a A (tLo w b k) (tHi w b k) * tH w b k ^ 2 / 8 := by
  have h1 := l.left
  --> h1 : tLo w b k ≤ tP w b k l.i
  have h2 := l.right
  --> h2 : tP w b k l.i + tH w b k ≤ tHi w b k
  have h0 := l.h0
  --> h0 : 0 ≤ tH w b k
  simp only [L, l.next]
  --> ⊢ … ∧ |(1 - l.τ) * D n a (tP w b k l.i - A) + l.τ * D n a (tP w b k l.i + tH w b k - A)| ≤ sup1 n a A (tLo w b k) (tHi w b k) ∧ |D n a (x - A) - ((1 - l.τ) * D n a (tP w b k l.i - A) + l.τ * D n a (tP w b k l.i + tH w b k - A))| ≤ …
  refine ⟨D_sup (by omega) ha l.wide l.ge l.le, convex_abs l.t0 l.t1 (D_sup (by omega) ha l.wide h1 (by linarith)) (D_sup (by omega) ha l.wide (by linarith) h2), ?_⟩
  --> ⊢ |D n a (x - A) - ((1 - l.τ) * D n a (tP w b k l.i - A) + l.τ * D n a (tP w b k l.i + tH w b k - A))| ≤ sup1 (n + 2) a A (tLo w b k) (tHi w b k) * tH w b k ^ 2 / 8
  have := D_interp (n := n) (a := a) (A := A) (u := tP w b k l.i) h0 (fun y y1 y2 => D_sup (by omega) ha l.wide (by linarith) (by linarith)) l.t0 l.t1
  --> this : |D n a (tP w b k l.i + l.τ * tH w b k - A) - ((1 - l.τ) * D n a (tP w b k l.i - A) + l.τ * D n a (tP w b k l.i + tH w b k - A))| ≤ sup1 (n + 2) a A (tLo w b k) (tHi w b k) * tH w b k ^ 2 / 8
  rwa [← l.eq] at this

def κ (i : ℕ) : ℝ := if i = l.i then l.τ * (2 - l.τ) / 6 else (1 - l.τ ^ 2) / 6

theorem κ_le (i) : |l.κ i| ≤ 1 / 6 := by
  unfold κ; rw [abs_le]; /-> ⊢ (-(1 / 6) ≤ if i = l.i then l.τ * (2 - l.τ) / 6 else (1 - l.τ ^ 2) / 6) ∧ (if i = l.i then l.τ * (2 - l.τ) / 6 else (1 - l.τ ^ 2) / 6) ≤ 1 / 6 -/ split_ifs <;> constructor <;> nlinarith [l.t0, l.t1, sq_nonneg (l.τ - 1)]

theorem cubic {n : ℕ} (hn : n ≤ 1) (ha : 0 ≤ a) (A : ℝ) : |D n a (x - A) - (l.L fun i => D n a (tP w b k i - A)) +
    l.L fun i => l.κ i * dif (D n a (tG w b k i - A)) (D n a (tG w b k (i + 1) - A)) (D n a (tG w b k (i + 2) - A))| ≤ tS w b k 2 n a A := by
  have h0 := l.h0
  --> h0 : 0 ≤ tH w b k
  have t0 := l.t0
  --> t0 : 0 ≤ l.τ
  have t1 := sub_nonneg.2 l.t1
  --> t1 : 0 ≤ 1 - l.τ
  change _ ≤ sup1 (n + 4) a A (tLo w b k - tH w b k) (tHi w b k + tH w b k) * tH w b k ^ 4 / 34
  --> ⊢ … ≤ sup1 (n + 4) a A (tLo w b k - tH w b k) (tHi w b k + tH w b k) * tH w b k ^ 4 / 34
  have sp {y} := D_sup (n := n + 4) (A := A) (lo := tLo w b k - tH w b k) (hi := tHi w b k + tH w b k) (x := y) (by omega) ha (by linarith [l.wide])
  --> sp : ∀ {y : ℝ}, tLo w b k - tH w b k ≤ y → y ≤ tHi w b k + tH w b k → |D (n + 4) a (y - A)| ≤ sup1 (n + 4) a A (tLo w b k - tH w b k) (tHi w b k + tH w b k)
  generalize sup1 (n + 4) a A _ _ = M at *
  --> M : ℝ
  --> sp : ∀ {y : ℝ}, tLo w b k - tH w b k ≤ y → y ≤ tHi w b k + tH w b k → |D (n + 4) a (y - A)| ≤ M
  --> ⊢ … ≤ M * tH w b k ^ 4 / 34
  have M0 := (abs_nonneg _).trans (sp (y := x) (by linarith [l.ge]) (by linarith [l.le]))
  --> M0 : 0 ≤ M
  have ty (j : ℕ) (hj : j ≤ 3) := D_taylor (n := n) (a := a) (x := x - A) (d := (j - 1 - l.τ) * tH w b k) (M := M) fun t a0 a1 => by
    --> j : ℕ;  hj : j ≤ 3;  t : ℝ;  a0 : 0 ≤ t;  a1 : t ≤ 1
    --> ⊢ |D (n + 4) a (x - A + t * ((↑j - 1 - l.τ) * tH w b k))| ≤ M
    have j3 : (j : ℝ) ≤ 3 := by exact_mod_cast hj
    have m := convex_Icc (tLo w b k - tH w b k) (tHi w b k + tH w b k) |>.add_smul_mem (x := x) (y := (j - 1 - l.τ) * tH w b k) (t := t) ⟨by linarith [l.ge], by linarith [l.le]⟩
      ⟨by linarith [l.eq, l.left, mul_nonneg j.cast_nonneg h0], by linarith [l.eq, l.right, mul_le_mul_of_nonneg_right j3 h0]⟩ ⟨a0, a1⟩
    --> m : x + t • ((↑j - 1 - l.τ) * tH w b k) ∈ Set.Icc (tLo w b k - tH w b k) (tHi w b k + tH w b k)
    rw [sub_add_eq_add_sub]; /-> ⊢ |D (n + 4) a (x + t * ((↑j - 1 - l.τ) * tH w b k) - A)| ≤ M -/ exact sp m.1 m.2
  --> ty : ∀ j ≤ 3, |D n a (x - A + (↑j - 1 - l.τ) * tH w b k) - (D n a (x - A) + D (n + 1) a (x - A) * ((↑j - 1 - l.τ) * tH w b k) + D (n + 2) a (x - A) * ((↑j - 1 - l.τ) * tH w b k) ^ 2 / 2 + D (n + 3) a (x - A) * ((↑j - 1 - l.τ) * tH w b k) ^ 3 / 6)| ≤ M * ((↑j - 1 - l.τ) * tH w b k) ^ 4 / 24
  have e (j : ℕ) : x - A + (j - 1 - l.τ) * tH w b k = tG w b k (l.i + j) - A := by have := l.eq; unfold tG tP at *; push_cast; /-> this : x = tLo w b k + ↑l.i * tH w b k + l.τ * tH w b k  ⊢ x - A + (↑j - 1 - l.τ) * tH w b k = tLo w b k + (↑l.i + ↑j) * tH w b k - tH w b k - A -/ linarith
  simp only [e] at ty
  --> ty : ∀ j ≤ 3, |D n a (tG w b k (l.i + j) - A) - …| ≤ …
  simp only [L, κ, if_true, Nat.add_one_ne_self, if_false, dif, ← tG_succ, add_assoc l.i]
  have wt {c u v : ℝ} (c0 : 0 ≤ c) (h : |u| ≤ v) : -(c * v) ≤ c * u ∧ c * u ≤ c * v := abs_le.1 (by rw [abs_mul, abs_of_nonneg c0]; /-> c u v : ℝ;  c0 : 0 ≤ c;  h : |u| ≤ v  ⊢ c * |u| ≤ c * v -/ gcongr)
  generalize l.τ = τ at *
  --> τ : ℝ;  t0 : 0 ≤ τ;  t1 : 0 ≤ 1 - τ
  --> e : ∀ (j : ℕ), x - A + (↑j - 1 - τ) * tH w b k = tG w b k (l.i + j) - A
  --> ty : ∀ j ≤ 3, |D n a (tG w b k (l.i + j) - A) - (D n a (x - A) + D (n + 1) a (x - A) * ((↑j - 1 - τ) * tH w b k) + D (n + 2) a (x - A) * ((↑j - 1 - τ) * tH w b k) ^ 2 / 2 + D (n + 3) a (x - A) * ((↑j - 1 - τ) * tH w b k) ^ 3 / 6)| ≤ M * ((↑j - 1 - τ) * tH w b k) ^ 4 / 24
  --> ⊢ (long)
  have y0 := wt (c := τ * (1 - τ) * (1 + (1 - τ)) / 6) (by positivity) (ty 0 (by omega))
  have y1 := wt (c := (1 + τ) * (1 - τ) * (1 + (1 - τ)) / 2) (by positivity) (ty 1 (by omega))
  have y2 := wt (c := (1 + τ) * τ * (1 + (1 - τ)) / 2) (by positivity) (ty 2 (by omega))
  have y3 := wt (c := (1 + τ) * τ * (1 - τ) / 6) (by positivity) (ty 3 (by omega))
  have z : 0 ≤ M * tH w b k ^ 4 * (1/8704 + (2 * τ - 1) ^ 2 * (23 / 1536 + (2 * τ - 1) ^ 2 * (22 / 1536 + τ * (1 - τ) / 128))) := by positivity
  simp only [add_zero, Nat.cast_zero, Nat.cast_one, Nat.cast_ofNat, Nat.reduceAdd] at y0 y1 y2 y3 ⊢
  rw [abs_le]; constructor
  · linarith only [y0.1, y1.2, y2.2, y3.1, z]
  · linarith only [y0.2, y1.1, y2.1, y3.2, z]

theorem up (ha : 0 ≤ a) (A : ℝ) : Real.exp (-a * (x - A) ^ 2) ≤ l.L fun i => upG a (tH w b k) (tP w b k i - A) := by
  refine le_trans (Real.exp_le_exp.2 ?_) (convexOn_exp.2 trivial trivial (sub_nonneg.2 l.t1) l.t0 (by ring))
  --> ⊢ -a * (x - A) ^ 2 ≤ (1 - l.τ) • (-a * (tP w b k l.i - A) ^ 2 + a * tH w b k ^ 2 / 4) + l.τ • (-a * (tP w b k (l.i + 1) - A) ^ 2 + a * tH w b k ^ 2 / 4)
  simp only [smul_eq_mul, l.next]
  --> ⊢ -a * (x - A) ^ 2 ≤ (1 - l.τ) * … + l.τ * (-a * (tP w b k l.i + tH w b k - A) ^ 2 + a * tH w b k ^ 2 / 4)
  rw [show x - A = tP w b k l.i + l.τ * tH w b k - A by rw [← l.eq]]
  --> ⊢ -a * (tP w b k l.i + l.τ * tH w b k - A) ^ 2 ≤ …
  linarith [mul_nonneg ha (sq_nonneg (tH w b k * (2 * l.τ - 1)))]

theorem low (ha : 0 ≤ a) (A : ℝ) : 0 ≤ (l.L fun i => loG a (tH w b k) (tP w b k i - A)) ∧
    (l.L fun i => loG a (tH w b k) (tP w b k i - A)) ≤ Real.exp (-a * (x - A) ^ 2) := by
  have t0 := l.t0
  --> t0 : 0 ≤ l.τ
  have t1 := sub_nonneg.2 l.t1
  --> t1 : 0 ≤ 1 - l.τ
  have h0 := l.h0
  --> h0 : 0 ≤ tH w b k
  refine ⟨by unfold L loG; positivity, ?_⟩
  --> ⊢ (l.L fun i => loG a (tH w b k) (tP w b k i - A)) ≤ Real.exp (-a * (x - A) ^ 2)
  rw [show x - A = tP w b k l.i - A + l.τ * tH w b k by linarith [l.eq]]
  --> ⊢ (l.L fun i => loG a (tH w b k) (tP w b k i - A)) ≤ Real.exp (-a * (tP w b k l.i - A + l.τ * tH w b k) ^ 2)
  simp only [L, l.next, add_sub_right_comm _ (tH w b k)]
  --> ⊢ (1 - l.τ) * loG a (tH w b k) (tP w b k l.i - A) + l.τ * loG a (tH w b k) (tP w b k l.i - A + tH w b k) ≤ …
  generalize tP w b k l.i - A = u
  --> u : ℝ
  --> ⊢ (1 - l.τ) * loG a (tH w b k) u + l.τ * loG a (tH w b k) (u + tH w b k) ≤ Real.exp (-a * (u + l.τ * tH w b k) ^ 2)
  generalize tH w b k = h at *
  --> h : ℝ;  h0 : 0 ≤ h
  --> ⊢ (1 - l.τ) * loG a h u + l.τ * loG a h (u + h) ≤ Real.exp (-a * (u + l.τ * h) ^ 2)
  have s (v) (hv : |u + h / 2| ≤ |v| + h / 2) : loG a h v ≤ Real.exp (-a * v ^ 2 - (a * h * (u + h / 2)) ^ 2 / 2) := by
    rw [loG, mul_pow (a * h), mul_pow (a * h), ← sq_abs (u + h / 2)]; /-> ⊢ Real.exp (-a * v ^ 2 - (a * h) ^ 2 * (|v| + h / 2) ^ 2 / 2) ≤ Real.exp (-a * v ^ 2 - (a * h) ^ 2 * |u + h / 2| ^ 2 / 2) -/ gcongr
  have s1 := s u (by rw [abs_le]; /-> ⊢ -(|u| + h / 2) ≤ u + h / 2 ∧ u + h / 2 ≤ |u| + h / 2 -/ constructor <;> linarith [le_abs_self u, neg_abs_le u])
  --> s1 : loG a h u ≤ Real.exp (-a * u ^ 2 - (a * h * (u + h / 2)) ^ 2 / 2)
  have s2 := s (u + h) (by rw [abs_le]; /-> ⊢ -(|u + h| + h / 2) ≤ u + h / 2 ∧ u + h / 2 ≤ |u + h| + h / 2 -/ constructor <;> linarith [le_abs_self (u + h), neg_abs_le (u + h)])
  --> s2 : loG a h (u + h) ≤ Real.exp (-a * (u + h) ^ 2 - (a * h * (u + h / 2)) ^ 2 / 2)
  have H := mul_le_mul_of_nonneg_right (hoeffding t0 l.t1 (-2 * a * h * (u + h / 2))) (Real.exp_pos (-a * u ^ 2 - (a * h * (u + h / 2)) ^ 2 / 2)).le
  --> H : (1 - l.τ + l.τ * Real.exp (-2 * a * h * (u + h / 2))) * Real.exp (-a * u ^ 2 - (a * h * (u + h / 2)) ^ 2 / 2) ≤ Real.exp (l.τ * (-2 * a * h * (u + h / 2)) + (-2 * a * h * (u + h / 2)) ^ 2 / 8) * Real.exp (-a * u ^ 2 - (a * h * (u + h / 2)) ^ 2 / 2)
  rw [add_mul, mul_assoc l.τ, ← Real.exp_add, ← Real.exp_add] at H
  --> H : (1 - l.τ) * … + l.τ * Real.exp (-2 * a * h * (u + h / 2) + …) ≤ Real.exp (l.τ * (-2 * a * h * (u + h / 2)) + (-2 * a * h * (u + h / 2)) ^ 2 / 8 + (-a * u ^ 2 - (a * h * (u + h / 2)) ^ 2 / 2))
  refine (add_le_add (mul_le_mul_of_nonneg_left s1 t1) (mul_le_mul_of_nonneg_left (s2.trans_eq (congrArg _ ?_)) t0)).trans (H.trans (Real.exp_le_exp.2 ?_))
  --> ⊢ -a * (u + h) ^ 2 - (a * h * (u + h / 2)) ^ 2 / 2 = -2 * a * h * (u + h / 2) + (-a * u ^ 2 - (a * h * (u + h / 2)) ^ 2 / 2)
  · ring
  --> ⊢ l.τ * (-2 * a * h * (u + h / 2)) + (-2 * a * h * (u + h / 2)) ^ 2 / 8 + (-a * u ^ 2 - (a * h * (u + h / 2)) ^ 2 / 2) ≤ -a * (u + l.τ * h) ^ 2
  · linarith [mul_nonneg (mul_nonneg t0 t1) (mul_nonneg ha (sq_nonneg h))]
end Loc

/-- Where `x` lies in a tree. -/
structure Spot (w : ℕ) (x : Space) where
  b : ℕ
  lt : b < tN w
  leaf : tCh w b = 0
  l0 : Loc w b 0 (x 0)
  l1 : Loc w b 1 (x 1)
  l2 : Loc w b 2 (x 2)

def Far (x : Space) : Prop := ∃ k, 4096 ≤ |x k|

theorem cover (h : Box.Facts) (w : ℕ) (hw : w < 2) (x : Space) : Far x ∨ Nonempty (Spot w x) := by
  obtain ⟨h1, h2, h3, -⟩ := h
  --> h1 : ∀ w < 2, 0 < tN w ∧ ∀ k < 3, tLo w 0 k ≤ -4096 ∧ 4096 ≤ tHi w 0 k
  --> h2 : ∀ w < 2, ∀ b < tN w, ∀ k < 3, 0 < tM w b k ∧ tLo w b k < tHi w b k
  --> h3 : ∀ w < 2, ∀ b < tN w, tCh w b = 0 ∨ b < tCh w b ∧ tCh w b + 1 < tN w ∧ tAx w b < 3 ∧ tLo w (tCh w b + 1) (tAx w b) ≤ tHi w (tCh w b) (tAx w b) ∧ ∀ k < 3, tLo w (tCh w b) k ≤ tLo w b k ∧ tHi w b k ≤ tHi w (tCh w b + 1) k ∧ (k = tAx w b ∨ tLo w (tCh w b + 1) k ≤ tLo w b k ∧ tHi w b k ≤ tHi w (tCh w b) k)
  refine or_iff_not_imp_left.2 fun nf => ?_
  --> nf : ¬Far x  ⊢ Nonempty (Spot w x)
  simp only [Far, not_exists, not_le, abs_lt] at nf
  --> nf : ∀ (x_1 : Fin 3), -4096 < x.ofLp x_1 ∧ x.ofLp x_1 < 4096
  have key (n : ℕ) : ∀ b < tN w, tN w ≤ b + n → (∀ k : Fin 3, tLo w b k ≤ x k ∧ x k ≤ tHi w b k) → Nonempty (Spot w x) := by
    induction n with
    --> ⊢ ∀ b < tN w, tN w ≤ b + 0 → …
    | zero => intro b _ _; /-> b : ℕ;  a✝¹ : b < tN w;  a✝ : tN w ≤ b + 0 -/ omega
    | succ n ih =>
      --> ih : ∀ b < tN w, tN w ≤ b + n → (∀ (k : Fin 3), tLo w b ↑k ≤ x.ofLp k ∧ x.ofLp k ≤ tHi w b ↑k) → Nonempty (Spot w x)
      --> ⊢ ∀ b < tN w, tN w ≤ b + (n + 1) → …
      intro b hb hn hx
      --> b : ℕ;  hb : b < tN w;  hn : tN w ≤ b + (n + 1)
      --> hx : ∀ (k : Fin 3), tLo w b ↑k ≤ x.ofLp k ∧ x.ofLp k ≤ tHi w b ↑k
      rcases h3 w hw b hb with z | ⟨c1, c2, c3, c4, c5⟩
      --> z : tCh w b = 0
      · have l (k : Fin 3) : Nonempty (Loc w b k (x k)) := by
          obtain ⟨m, wd⟩ := h2 w hw b hb k k.2
          --> m : 0 < tM w b ↑k;  wd : tLo w b ↑k < tHi w b ↑k
          have hp : 0 < tH w b k := div_pos (sub_pos.2 wd) (by exact_mod_cast m)
          obtain ⟨i, hi, i1, i2⟩ := exists_mesh_cell (x := x k) (tP w b k) m (by simpa [tP, tH, mul_div_cancel₀, m.ne'] using hx k)
          --> i : ℕ;  hi : i < tM w b ↑k;  i1 : tP w b (↑k) i ≤ x.ofLp k;  i2 : x.ofLp k ≤ tP w b (↑k) (i + 1)
          refine ⟨i, (x k - tP w b k i) / tH w b k, hi, div_nonneg (by linarith) hp.le, (div_le_one hp).2 ?_, wd, by field_simp; /-> ⊢ x.ofLp k = tP w b (↑k) i + (x.ofLp k - tP w b (↑k) i) -/ ring⟩
          --> ⊢ x.ofLp k - tP w b (↑k) i ≤ tH w b ↑k
          unfold tP at *; push_cast at i2; /-> i1 : tLo w b ↑k + ↑i * tH w b ↑k ≤ x.ofLp k;  i2 : x.ofLp k ≤ tLo w b ↑k + (↑i + 1) * tH w b ↑k  ⊢ x.ofLp k - (tLo w b ↑k + ↑i * tH w b ↑k) ≤ tH w b ↑k -/ linarith
        exact ⟨b, hb, z, (l 0).some, (l 1).some, (l 2).some⟩
      --> c1 : b < tCh w b;  c2 : tCh w b + 1 < tN w;  c3 : tAx w b < 3
      --> c4 : tLo w (tCh w b + 1) (tAx w b) ≤ tHi w (tCh w b) (tAx w b)
      --> c5 : ∀ k < 3, tLo w (tCh w b) k ≤ tLo w b k ∧ tHi w b k ≤ tHi w (tCh w b + 1) k ∧ (k = tAx w b ∨ tLo w (tCh w b + 1) k ≤ tLo w b k ∧ tHi w b k ≤ tHi w (tCh w b) k)
      rcases le_total (x ⟨_, c3⟩) (tHi w (tCh w b) (tAx w b)) with m | m
      --> m : x.ofLp ⟨tAx w b, c3⟩ ≤ tHi w (tCh w b) (tAx w b)
      · refine ih (tCh w b) (by omega) (by omega) fun k => ?_
        --> k : Fin 3  ⊢ tLo w (tCh w b) ↑k ≤ x.ofLp k ∧ x.ofLp k ≤ tHi w (tCh w b) ↑k
        obtain ⟨a1, a2, a3 | a3⟩ := c5 k k.2
        --> a1 : tLo w (tCh w b) ↑k ≤ tLo w b ↑k;  a2 : tHi w b ↑k ≤ tHi w (tCh w b + 1) ↑k;  a3 : ↑k = tAx w b
        · obtain rfl : k = ⟨_, c3⟩ := Fin.ext a3
          --> a1 : tLo w (tCh w b) ↑⟨tAx w b, c3⟩ ≤ tLo w b ↑⟨tAx w b, c3⟩
          --> a2 : tHi w b ↑⟨tAx w b, c3⟩ ≤ tHi w (tCh w b + 1) ↑⟨tAx w b, c3⟩;  a3 : ↑⟨tAx w b, c3⟩ = tAx w b
          --> ⊢ tLo w (tCh w b) ↑⟨tAx w b, c3⟩ ≤ x.ofLp ⟨tAx w b, c3⟩ ∧ x.ofLp ⟨tAx w b, c3⟩ ≤ tHi w (tCh w b) ↑⟨tAx w b, c3⟩
          exact ⟨a1.trans (hx _).1, m⟩
        --> a1 : tLo w (tCh w b) ↑k ≤ tLo w b ↑k;  a2 : tHi w b ↑k ≤ tHi w (tCh w b + 1) ↑k
        --> a3 : tLo w (tCh w b + 1) ↑k ≤ tLo w b ↑k ∧ tHi w b ↑k ≤ tHi w (tCh w b) ↑k
        · exact ⟨a1.trans (hx k).1, (hx k).2.trans a3.2⟩
      --> m : tHi w (tCh w b) (tAx w b) ≤ x.ofLp ⟨tAx w b, c3⟩
      · refine ih (tCh w b + 1) (by omega) (by omega) fun k => ?_
        --> k : Fin 3  ⊢ tLo w (tCh w b + 1) ↑k ≤ x.ofLp k ∧ x.ofLp k ≤ tHi w (tCh w b + 1) ↑k
        obtain ⟨a1, a2, a3 | a3⟩ := c5 k k.2
        --> a1 : tLo w (tCh w b) ↑k ≤ tLo w b ↑k;  a2 : tHi w b ↑k ≤ tHi w (tCh w b + 1) ↑k;  a3 : ↑k = tAx w b
        · obtain rfl : k = ⟨_, c3⟩ := Fin.ext a3
          --> a1 : tLo w (tCh w b) ↑⟨tAx w b, c3⟩ ≤ tLo w b ↑⟨tAx w b, c3⟩
          --> a2 : tHi w b ↑⟨tAx w b, c3⟩ ≤ tHi w (tCh w b + 1) ↑⟨tAx w b, c3⟩;  a3 : ↑⟨tAx w b, c3⟩ = tAx w b
          --> ⊢ tLo w (tCh w b + 1) ↑⟨tAx w b, c3⟩ ≤ x.ofLp ⟨tAx w b, c3⟩ ∧ x.ofLp ⟨tAx w b, c3⟩ ≤ tHi w (tCh w b + 1) ↑⟨tAx w b, c3⟩
          exact ⟨c4.trans m, (hx _).2.trans a2⟩
        --> a1 : tLo w (tCh w b) ↑k ≤ tLo w b ↑k;  a2 : tHi w b ↑k ≤ tHi w (tCh w b + 1) ↑k
        --> a3 : tLo w (tCh w b + 1) ↑k ≤ tLo w b ↑k ∧ tHi w b ↑k ≤ tHi w (tCh w b) ↑k
        · exact ⟨a3.1.trans (hx k).1, (hx k).2.trans a2⟩
  exact key (tN w) 0 (h1 w hw).1 (by omega) fun k => ⟨((h1 w hw).2 k k.2).1.trans (nf k).1.le, (nf k).2.le.trans ((h1 w hw).2 k k.2).2⟩

namespace Spot
variable {w : ℕ} {x : Space} (s : Spot w x) {F G : ℕ → ℕ → ℕ → ℝ} {u v e d : ℝ}

def avg (F : ℕ → ℕ → ℕ → ℝ) : ℝ := s.l0.L fun i => s.l1.L fun j => s.l2.L fun k => F i j k

theorem avg_add : (s.avg fun i j k => F i j k + G i j k) = s.avg F + s.avg G := by simp only [avg, Loc.L]; ring
theorem avg_mul (c : ℝ) : (s.avg fun i j k => c * F i j k) = c * s.avg F := by simp only [avg, Loc.L]; ring
theorem avg_const (c : ℝ) : (s.avg fun _ _ _ => c) = c := by simp only [avg, Loc.L]; /-> ⊢ (1 - s.l0.τ) * ((1 - s.l1.τ) * ((1 - s.l2.τ) * c + s.l2.τ * c) + s.l1.τ * ((1 - s.l2.τ) * c + s.l2.τ * c)) + s.l0.τ * ((1 - s.l1.τ) * ((1 - s.l2.τ) * c + s.l2.τ * c) + s.l1.τ * ((1 - s.l2.τ) * c + s.l2.τ * c)) = c -/ ring
theorem avg_prod (f g h : ℕ → ℝ) : (s.avg fun i j k => f i * g j * h k) = s.l0.L f * s.l1.L g * s.l2.L h := by simp only [avg, Loc.L]; ring
theorem avg_sum (n : ℕ) (F : ℕ → ℕ → ℕ → ℕ → ℝ) : (s.avg fun i j k => ∑ a ∈ range n, F a i j k) = ∑ a ∈ range n, s.avg (F a) := by
  induction n with
  --> ⊢ (s.avg fun i j k => ∑ a ∈ range 0, F a i j k) = ∑ a ∈ range 0, s.avg (F a)
  | zero => simp [avg_const]
  --> ih : (s.avg fun i j k => ∑ a ∈ range n, F a i j k) = ∑ a ∈ range n, s.avg (F a)
  --> ⊢ (s.avg fun i j k => ∑ a ∈ range (n + 1), F a i j k) = ∑ a ∈ range (n + 1), s.avg (F a)
  | succ n ih => simp only [sum_range_succ, avg_add, ih]
theorem avg_mono (h : ∀ i < tM w s.b 0 + 1, ∀ j < tM w s.b 1 + 1, ∀ k < tM w s.b 2 + 1, F i j k ≤ G i j k) : s.avg F ≤ s.avg G :=
  s.l0.mono fun i hi => s.l1.mono fun j hj => s.l2.mono (h i hi j hj)

/-- The cubic interpolation, without its cross terms. -/
def cub (F : ℕ → ℕ → ℕ → ℝ) : ℝ := s.avg fun i j k => F (i + 1) (j + 1) (k + 1) -
  (s.l0.κ i * dif (F i (j + 1) (k + 1)) (F (i + 1) (j + 1) (k + 1)) (F (i + 2) (j + 1) (k + 1)) +
    s.l1.κ j * dif (F (i + 1) j (k + 1)) (F (i + 1) (j + 1) (k + 1)) (F (i + 1) (j + 2) (k + 1)) +
    s.l2.κ k * dif (F (i + 1) (j + 1) k) (F (i + 1) (j + 1) (k + 1)) (F (i + 1) (j + 1) (k + 2)))

theorem cub_add : (s.cub fun i j k => F i j k + G i j k) = s.cub F + s.cub G := by
  rw [cub, cub, cub, ← avg_add]; congr 1; funext i j k; simp only [dif]; /-> i j k : ℕ  ⊢ (long) -/ ring
theorem cub_mul (c : ℝ) : (s.cub fun i j k => c * F i j k) = c * s.cub F := by
  rw [cub, cub, ← avg_mul]; congr 1; funext i j k; simp only [dif]; ring

def Near (v : ℝ) (F : ℕ → ℕ → ℕ → ℝ) (e : ℝ) : Prop := |v - s.cub F| ≤ e

def Close (v : ℝ) (F E : ℕ → ℕ → ℕ → ℝ) : Prop := |v - s.avg F| ≤ s.avg E

def bend (F : ℕ → ℕ → ℕ → ℝ) (i j k : ℕ) : ℝ := (|dif (F i (j + 1) (k + 1)) (F (i + 1) (j + 1) (k + 1)) (F (i + 2) (j + 1) (k + 1))| +
    |dif (F (i + 1) j (k + 1)) (F (i + 1) (j + 1) (k + 1)) (F (i + 1) (j + 2) (k + 1))| +
    |dif (F (i + 1) (j + 1) k) (F (i + 1) (j + 1) (k + 1)) (F (i + 1) (j + 1) (k + 2))|) / 6

variable {s} {E H : ℕ → ℕ → ℕ → ℝ}
theorem Near.add (h : s.Near u F d) (h' : s.Near v G e) : s.Near (u + v) (fun i j k => F i j k + G i j k) (d + e) := by
  rw [Near, cub_add, add_sub_add_comm]; /-> ⊢ |u - s.cub F + (v - s.cub G)| ≤ d + e -/ exact (abs_add_le _ _).trans (add_le_add h h')
theorem Near.mul (h : s.Near u F d) (c : ℝ) : s.Near (c * u) (fun i j k => c * F i j k) (|c| * d) := by
  rw [Near, cub_mul, ← mul_sub, abs_mul]; /-> ⊢ |c| * |u - s.cub F| ≤ |c| * d -/ exact mul_le_mul_of_nonneg_left h (abs_nonneg _)
theorem Near.sum {n : ℕ} {v e : ℕ → ℝ} {F : ℕ → ℕ → ℕ → ℕ → ℝ} (h : ∀ a < n, s.Near (v a) (F a) (e a)) :
    s.Near (∑ a ∈ range n, v a) (fun i j k => ∑ a ∈ range n, F a i j k) (∑ a ∈ range n, e a) := by
  induction n with
  --> h : ∀ a < 0, s.Near (v a) (F a) (e a)
  --> ⊢ s.Near (∑ a ∈ range 0, v a) (fun i j k => ∑ a ∈ range 0, F a i j k) (∑ a ∈ range 0, e a)
  | zero => simp [Near, cub, dif, avg_const]
  --> ih : (∀ a < n, s.Near (v a) (F a) (e a)) → s.Near (∑ a ∈ range n, v a) (fun i j k => ∑ a ∈ range n, F a i j k) (∑ a ∈ range n, e a)
  --> h : ∀ a < n + 1, s.Near (v a) (F a) (e a)
  --> ⊢ s.Near (∑ a ∈ range (n + 1), v a) (fun i j k => ∑ a ∈ range (n + 1), F a i j k) (∑ a ∈ range (n + 1), e a)
  | succ n ih => simp only [sum_range_succ]; /-> ⊢ s.Near (∑ a ∈ range n, v a + v n) (fun i j k => ∑ a ∈ range n, F a i j k + F n i j k) (∑ a ∈ range n, e a + e n) -/ exact (ih fun a ha => h a (by omega)).add (h n (by omega))
theorem Near.close (h : s.Near v F e) : s.Close v (fun i j k => F (i + 1) (j + 1) (k + 1)) fun i j k => e + bend F i j k := by
  have b {κ : ℝ} (h : |κ| ≤ 1 / 6) (d : ℝ) : |κ * d| ≤ |d| / 6 := by rw [abs_mul]; /-> ⊢ |κ| * |d| ≤ |d| / 6 -/ nlinarith [abs_nonneg d]
  have c (i j k p q r) : |s.l0.κ i * p + s.l1.κ j * q + s.l2.κ k * r| ≤ (|p| + |q| + |r|) / 6 :=
    (abs_add_three _ _ _).trans (by linarith [b (s.l0.κ_le i) p, b (s.l1.κ_le j) q, b (s.l2.κ_le k) r])
  have m1 : s.cub F ≤ s.avg fun i j k => F (i + 1) (j + 1) (k + 1) + bend F i j k :=
    s.avg_mono fun i _ j _ k _ => add_le_add le_rfl ((neg_le_abs _).trans (c _ _ _ _ _ _))
  have m2 : (s.avg fun i j k => F (i + 1) (j + 1) (k + 1) + -1 * bend F i j k) ≤ s.cub F :=
    s.avg_mono fun i _ j _ k _ => add_le_add le_rfl (by rw [neg_one_mul]; /-> i : ℕ;  x✝² : i < tM w s.b 0 + 1;  j : ℕ;  x✝¹ : j < tM w s.b 1 + 1;  k : ℕ;  x✝ : k < tM w s.b 2 + 1  ⊢ -bend F i j k ≤ -(s.l0.κ i * dif (F i (j + 1) (k + 1)) (F (i + 1) (j + 1) (k + 1)) (F (i + 2) (j + 1) (k + 1)) + s.l1.κ j * dif (F (i + 1) j (k + 1)) (F (i + 1) (j + 1) (k + 1)) (F (i + 1) (j + 2) (k + 1)) + s.l2.κ k * dif (F (i + 1) (j + 1) k) (F (i + 1) (j + 1) (k + 1)) (F (i + 1) (j + 1) (k + 2))) -/ exact neg_le_neg ((le_abs_self _).trans (c _ _ _ _ _ _)))
  simp only [Close, avg_add, avg_mul, avg_const] at m1 m2 ⊢
  --> m1 : s.cub F ≤ (s.avg fun i j k => F (i + 1) (j + 1) (k + 1)) + s.avg (bend F)
  --> m2 : (s.avg fun i j k => F (i + 1) (j + 1) (k + 1)) + -1 * s.avg (bend F) ≤ s.cub F
  --> ⊢ |v - s.avg fun i j k => F (i + 1) (j + 1) (k + 1)| ≤ e + s.avg (bend F)
  have := abs_le.1 h
  --> this : -e ≤ v - s.cub F ∧ v - s.cub F ≤ e
  rw [abs_le]; /-> ⊢ (-(e + s.avg (bend F)) ≤ …) ∧ (v - s.avg fun i j k => F (i + 1) (j + 1) (k + 1)) ≤ e + s.avg (bend F) -/ constructor <;> linarith
theorem Close.add (h : s.Close u F E) (h' : s.Close v G H) : s.Close (u + v) (fun i j k => F i j k + G i j k) fun i j k => E i j k + H i j k := by
  rw [Close, avg_add, avg_add, add_sub_add_comm]; /-> ⊢ |u - s.avg F + (v - s.avg G)| ≤ s.avg E + s.avg H -/ exact (abs_add_le _ _).trans (add_le_add h h')
theorem Close.mul (h : s.Close u F E) (c : ℝ) : s.Close (c * u) (fun i j k => c * F i j k) fun i j k => |c| * E i j k := by
  rw [Close, avg_mul, avg_mul, ← mul_sub, abs_mul]; /-> ⊢ |c| * |u - s.avg F| ≤ |c| * s.avg E -/ exact mul_le_mul_of_nonneg_left h (abs_nonneg _)
theorem Close.sq (h : s.Close v F E) : v ^ 2 ≤ s.avg fun i j k => (|F i j k| + E i j k) ^ 2 := by
  have m := s.avg_mono (F := fun i j k => 2 * v * F i j k + 2 * |v| * E i j k + -v ^ 2) (G := fun i j k => (|F i j k| + E i j k) ^ 2) fun i _ j _ k _ => by
    --> i : ℕ;  x✝² : i < tM w s.b 0 + 1;  j : ℕ;  x✝¹ : j < tM w s.b 1 + 1;  k : ℕ;  x✝ : k < tM w s.b 2 + 1
    --> ⊢ 2 * v * F i j k + 2 * |v| * E i j k + -v ^ 2 ≤ (|F i j k| + E i j k) ^ 2
    have := le_abs_self (v * F i j k)
    --> this : v * F i j k ≤ |v * F i j k|
    rw [abs_mul] at this
    --> this : v * F i j k ≤ |v| * |F i j k|
    linarith [sq_nonneg (|F i j k| + E i j k - |v|), sq_abs v]
  --> m : (s.avg fun i j k => 2 * v * F i j k + 2 * |v| * E i j k + -v ^ 2) ≤ s.avg fun i j k => (|F i j k| + E i j k) ^ 2
  rw [avg_add, avg_add, avg_mul, avg_mul, avg_const] at m
  --> m : 2 * v * s.avg F + 2 * |v| * s.avg E + -v ^ 2 ≤ s.avg fun i j k => (|F i j k| + E i j k) ^ 2
  have := le_abs_self (v * (v - s.avg F))
  --> this : v * (v - s.avg F) ≤ |v * (v - s.avg F)|
  rw [abs_mul] at this
  --> this : v * (v - s.avg F) ≤ |v| * |v - s.avg F|
  linarith [mul_le_mul_of_nonneg_left h (abs_nonneg v)]

theorem near_prod {n m o : ℕ} (hn : n ≤ 1) (hm : m ≤ 1) (ho : o ≤ 1) {a c : ℝ} (ha : 0 ≤ a) (hc : 0 ≤ c) (A B C : ℝ) :
    s.Near (D n a (x 0 - A) * D m a (x 1 - B) * D o c (x 2 - C)) (fun i j k => D n a (tG w s.b 0 i - A) * D m a (tG w s.b 1 j - B) * D o c (tG w s.b 2 k - C))
      (∑ t ∈ range 3, (∑ u ∈ range (t + 1), tS w s.b 0 u n a A * tS w s.b 1 (t - u) m a B) * tS w s.b 2 (2 - t) o c C) := by
  have en {k y n a} (l : Loc w s.b k y) (hn : n ≤ 1) (ha : 0 ≤ a) (A : ℝ) : |D n a (y - A)| ≤ tS w s.b k 0 n a A ∧ |l.L fun i => D n a (tP w s.b k i - A)| ≤ tS w s.b k 0 n a A ∧
    |D n a (y - A) - l.L fun i => D n a (tP w s.b k i - A)| ≤ tS w s.b k 1 n a A := l.encl hn ha A
  have h0 := en s.l0 hn ha A
  --> h0 : |D n a (x.ofLp 0 - A)| ≤ tS w s.b 0 0 n a A ∧ |s.l0.L fun i => D n a (tP w s.b 0 i - A)| ≤ tS w s.b 0 0 n a A ∧ |D n a (x.ofLp 0 - A) - s.l0.L fun i => D n a (tP w s.b 0 i - A)| ≤ tS w s.b 0 1 n a A
  have h1 := en s.l1 hm ha B
  --> h1 : |D m a (x.ofLp 1 - B)| ≤ tS w s.b 1 0 m a B ∧ |s.l1.L fun i => D m a (tP w s.b 1 i - B)| ≤ tS w s.b 1 0 m a B ∧ |D m a (x.ofLp 1 - B) - s.l1.L fun i => D m a (tP w s.b 1 i - B)| ≤ tS w s.b 1 1 m a B
  have h2 := en s.l2 ho hc C
  --> h2 : |D o c (x.ofLp 2 - C)| ≤ tS w s.b 2 0 o c C ∧ |s.l2.L fun i => D o c (tP w s.b 2 i - C)| ≤ tS w s.b 2 0 o c C ∧ |D o c (x.ofLp 2 - C) - s.l2.L fun i => D o c (tP w s.b 2 i - C)| ≤ tS w s.b 2 1 o c C
  have c0 := s.l0.cubic hn ha A
  --> c0 : |(D n a (x.ofLp 0 - A) - s.l0.L fun i => D n a (tP w s.b 0 i - A)) + s.l0.L fun i => s.l0.κ i * dif (D n a (tG w s.b 0 i - A)) (D n a (tG w s.b 0 (i + 1) - A)) (D n a (tG w s.b 0 (i + 2) - A))| ≤ tS w s.b 0 2 n a A
  have c1 := s.l1.cubic hm ha B
  --> c1 : |(D m a (x.ofLp 1 - B) - s.l1.L fun i => D m a (tP w s.b 1 i - B)) + s.l1.L fun i => s.l1.κ i * dif (D m a (tG w s.b 1 i - B)) (D m a (tG w s.b 1 (i + 1) - B)) (D m a (tG w s.b 1 (i + 2) - B))| ≤ tS w s.b 1 2 m a B
  have c2 := s.l2.cubic ho hc C
  --> c2 : |(D o c (x.ofLp 2 - C) - s.l2.L fun i => D o c (tP w s.b 2 i - C)) + s.l2.L fun i => s.l2.κ i * dif (D o c (tG w s.b 2 i - C)) (D o c (tG w s.b 2 (i + 1) - C)) (D o c (tG w s.b 2 (i + 2) - C))| ≤ tS w s.b 2 2 o c C
  have e (f g h : ℕ → ℝ) : (s.cub fun i j k => f i * g j * h k) = (s.l0.L fun i => f (i + 1)) * (s.l1.L fun i => g (i + 1)) * (s.l2.L fun i => h (i + 1)) +
      -1 * ((s.l0.L fun i => s.l0.κ i * dif (f i) (f (i + 1)) (f (i + 2))) * (s.l1.L fun i => g (i + 1)) * (s.l2.L fun i => h (i + 1)) +
      (s.l0.L fun i => f (i + 1)) * (s.l1.L fun i => s.l1.κ i * dif (g i) (g (i + 1)) (g (i + 2))) * (s.l2.L fun i => h (i + 1)) +
      (s.l0.L fun i => f (i + 1)) * (s.l1.L fun i => g (i + 1)) * s.l2.L fun i => s.l2.κ i * dif (h i) (h (i + 1)) (h (i + 2))) := by
    simp only [← avg_prod, ← avg_add, ← avg_mul, cub]
    congr 1; funext i j k; simp only [dif]; ring
  have m {p q r a b c : ℝ} (x : |p| ≤ a) (y : |q| ≤ b) (z : |r| ≤ c) : -(a * b * c) ≤ p * q * r ∧ p * q * r ≤ a * b * c := by
    have := (abs_nonneg _).trans x
    --> this : 0 ≤ a
    have := (abs_nonneg _).trans y
    --> this : 0 ≤ b
    rw [← abs_le, abs_mul, abs_mul]; /-> ⊢ |p| * |q| * |r| ≤ a * b * c -/ gcongr
  --> ⊢ s.Near (D n a (x.ofLp 0 - A) * D m✝ a (x.ofLp 1 - B) * D o c (x.ofLp 2 - C)) (fun i j k => D n a (tG w s.b 0 i - A) * D m✝ a (tG w s.b 1 j - B) * D o c (tG w s.b 2 k - C)) (∑ t ∈ range 3, (∑ u ∈ range (t + 1), tS w s.b 0 u n a A * tS w s.b 1 (t - u) m✝ a B) * tS w s.b 2 (2 - t) o c C)
  have y1 := m h0.2.2 h1.2.2 h2.1
  have y2 := m h0.2.2 h1.2.1 h2.2.2
  have y3 := m h0.2.1 h1.2.2 h2.2.2
  have y4 := m c0 h1.2.1 h2.2.1
  have y5 := m h0.2.1 c1 h2.2.1
  have y6 := m h0.2.1 h1.2.1 c2
  rw [Near, e, abs_le]
  simp only [← tG_succ] at y1 y2 y3 y4 y5 y6
  simp only [sum_range_succ, sum_range_zero, Nat.reduceSub]
  constructor
  · linarith only [y1.1, y2.1, y3.1, y4.1, y5.1, y6.1]
  · linarith only [y1.2, y2.2, y3.2, y4.2, y5.2, y6.2]

theorem gau_split (a : ℝ) (A : Space) (x : Space) : gau a A x = Real.exp (-a * (x 0 - A 0) ^ 2) * Real.exp (-a * (x 1 - A 1) ^ 2) * Real.exp (-a * (x 2 - A 2) ^ 2) := by
  simp only [gau, ← Real.exp_add, dist_sq, mul_add]

variable (s)
theorem gau_up {a : ℝ} (ha : 0 ≤ a) (A : ℕ → ℝ) : gau a !₂[A 0, A 1, A 2] x ≤ s.avg fun i j k =>
    upG a (tH w s.b 0) (tP w s.b 0 i - A 0) * upG a (tH w s.b 1) (tP w s.b 1 j - A 1) * upG a (tH w s.b 2) (tP w s.b 2 k - A 2) := by
  rw [avg_prod, gau_split]
  --> ⊢ Real.exp (-a * (x.ofLp 0 - !₂[A 0, A 1, A 2].ofLp 0) ^ 2) * Real.exp (-a * (x.ofLp 1 - !₂[A 0, A 1, A 2].ofLp 1) ^ 2) * Real.exp (-a * (x.ofLp 2 - !₂[A 0, A 1, A 2].ofLp 2) ^ 2) ≤ ((s.l0.L fun i => …) * s.l1.L fun j => …) * s.l2.L fun k => …
  have m {p q P Q : ℝ} (h : 0 ≤ p) (h' : 0 ≤ q) (a : p ≤ P) (b : q ≤ Q) := mul_le_mul a b h' (h.trans a)
  --> m : ∀ {p q P Q : ℝ}, 0 ≤ p → 0 ≤ q → p ≤ P → q ≤ Q → p * q ≤ P * Q
  exact m (by positivity) (by positivity) (m (by positivity) (by positivity) (s.l0.up ha _) (s.l1.up ha _)) (s.l2.up ha _)

theorem gau_low {a : ℝ} (ha : 0 ≤ a) (A : ℕ → ℝ) : (s.avg fun i j k =>
    loG a (tH w s.b 0) (tP w s.b 0 i - A 0) * loG a (tH w s.b 1) (tP w s.b 1 j - A 1) * loG a (tH w s.b 2) (tP w s.b 2 k - A 2)) ≤ gau a !₂[A 0, A 1, A 2] x := by
  rw [avg_prod, gau_split]
  --> ⊢ (((s.l0.L fun i => …) * s.l1.L fun j => …) * s.l2.L fun k => …) ≤ Real.exp (-a * (x.ofLp 0 - !₂[A 0, A 1, A 2].ofLp 0) ^ 2) * Real.exp (-a * (x.ofLp 1 - !₂[A 0, A 1, A 2].ofLp 1) ^ 2) * Real.exp (-a * (x.ofLp 2 - !₂[A 0, A 1, A 2].ofLp 2) ^ 2)
  exact mul_le_mul (mul_le_mul (s.l0.low ha _).2 (s.l1.low ha _).2 (s.l1.low ha _).1 (by positivity)) (s.l2.low ha _).2 (s.l2.low ha _).1 (by positivity)

theorem gau_sup {a : ℝ} (ha : 0 ≤ a) (A : ℕ → ℝ) :
    gau a !₂[A 0, A 1, A 2] x ≤ Real.exp (-a * ∑ k ∈ range 3, gap (A k) (tLo w s.b k) (tHi w s.b k) ^ 2) := by
  rw [gau, dist_sq, neg_mul, neg_mul]
  --> ⊢ Real.exp (-(a * ((x.ofLp 0 - !₂[A 0, A 1, A 2].ofLp 0) ^ 2 + (x.ofLp 1 - !₂[A 0, A 1, A 2].ofLp 1) ^ 2 + (x.ofLp 2 - !₂[A 0, A 1, A 2].ofLp 2) ^ 2))) ≤ Real.exp (-(a * …))
  simp only [sum_range_succ, sum_range_zero, zero_add]
  --> ⊢ Real.exp (-(a * ((x.ofLp 0 - ![A 0, A 1, A 2] 0) ^ 2 + (x.ofLp 1 - ![A 0, A 1, A 2] 1) ^ 2 + (x.ofLp 2 - ![A 0, A 1, A 2] 2) ^ 2))) ≤ Real.exp (-(a * (gap (A 0) (tLo w s.b 0) (tHi w s.b 0) ^ 2 + gap (A 1) (tLo w s.b 1) (tHi w s.b 1) ^ 2 + gap (A 2) (tLo w s.b 2) (tHi w s.b 2) ^ 2)))
  gcongr Real.exp (-(a * (?_ + ?_ + ?_)))
  --> ⊢ gap (A 0) (tLo w s.b 0) (tHi w s.b 0) ^ 2 ≤ (x.ofLp 0 - ![A 0, A 1, A 2] 0) ^ 2
  exacts [gap_le s.l0.ge s.l0.le, gap_le s.l1.ge s.l1.le, gap_le s.l2.ge s.l2.le]
end Spot

/-- A Gaussian that is negligible outside the trees. -/
def Tiny (a A : ℝ) : Prop := 0.0001 ≤ a ∧ |A| ≤ 96

theorem Tiny.pos {a A : ℝ} (h : Tiny a A) : 0 < a := by linarith [h.1]

theorem Tiny.far {a A x : ℝ} (h : Tiny a A) (hx : 4096 ≤ |x|) : Real.exp (-a * (x - A) ^ 2 / 2) ≤ 1e-30 := by
  have d : 4000 ≤ |x - A| := by linarith [abs_sub_abs_le_abs_sub x A, h.2]
  have p := h.pos
  --> p : 0 < a
  have : 0.0001 * 4000 ^ 2 ≤ a * |x - A| ^ 2 := by gcongr; /-> ⊢ 1e-4 ≤ a -/ exact h.1
  rw [sq_abs] at this
  --> this : 1e-4 * 4000 ^ 2 ≤ a * (x - A) ^ 2
  calc _ ≤ Real.exp (-((40 : ℕ) * 9)) := Real.exp_le_exp.2 (by push_cast; /-> ⊢ -a * (x - A) ^ 2 / 2 ≤ -(40 * 9) -/ linarith)
    _ ≤ ((9 + 1) ^ 40)⁻¹ := by rw [Real.exp_neg, Real.exp_nat_mul]; gcongr; /-> ⊢ 9 + 1 ≤ Real.exp 9 -/ exact Real.add_one_le_exp 9
    _ ≤ _ := by norm_num

theorem Far.gau {x : Space} (h : Far x) {a : ℝ} {A : Space} (s : ∀ k, Tiny a (A k)) : gau a A x ≤ 1e-30 := by
  obtain ⟨k, hk⟩ := h
  --> k : Fin 3;  hk : 4096 ≤ |x.ofLp k|
  refine le_trans (Real.exp_le_exp.2 ?_) ((s k).far hk)
  --> ⊢ -a * ‖x - A‖ ^ 2 ≤ -a * (x.ofLp k - A.ofLp k) ^ 2 / 2
  have : (x k - A k) ^ 2 ≤ ‖x - A‖ ^ 2 := by
    rw [EuclideanSpace.real_norm_sq_eq]; /-> ⊢ (x.ofLp k - A.ofLp k) ^ 2 ≤ ∑ i, (x - A).ofLp i ^ 2 -/ exact single_le_sum (f := fun k => (x - A) k ^ 2) (fun _ _ => sq_nonneg _) (mem_univ k)
  nlinarith [(s k).pos, sq_nonneg (x k - A k)]

theorem Far.term {x : Space} (h : Far x) {g : Gs} {i j k : ℕ} (hi : i ≤ 1) (hj : j ≤ 1) (hk : k ≤ 1) (h0 : Tiny g.a g.X) (h1 : Tiny g.a g.Y)
    (h2 : Tiny g.c g.Z) (ha : g.a ≤ 90000) (hc : g.c ≤ 90000) : |g.f i j k x| ≤ 1e-20 := by
  have b {n a A t e} (hn : n ≤ 1) (s : Tiny a A) (l : a ≤ 90000) (he : Real.exp (-a * (t - A) ^ 2 / 2) ≤ e) : |D n a (t - A)| ≤ 390 * e := by
    refine (D_env (by omega) s.pos.le le_rfl).trans (mul_le_mul ?_ he (by positivity) (by norm_num))
    --> ⊢ cram n * √a ^ n ≤ 390
    have : √a ≤ 300 := Real.sqrt_le_iff.2 ⟨by norm_num, by linarith⟩
    interval_cases n <;> norm_num [cram]; /-> hn : 1 ≤ 1  ⊢ 13 / 10 * √a ≤ 390 -/ linarith
  have o {a A t} (s : Tiny a A) : Real.exp (-a * (t - A) ^ 2 / 2) ≤ 1 := Real.exp_le_one_iff.2 (by nlinarith [s.pos, sq_nonneg (t - A)])
  have m {p q r a b c : ℝ} (x : |p| ≤ a) (y : |q| ≤ b) (z : |r| ≤ c) : |p * q * r| ≤ a * b * c := by
    have := (abs_nonneg _).trans x
    --> this : 0 ≤ a
    have := (abs_nonneg _).trans y
    --> this : 0 ≤ b
    rw [abs_mul, abs_mul]; gcongr
  obtain ⟨l, hl⟩ := h
  --> l : Fin 3;  hl : 4096 ≤ |x.ofLp l|
  fin_cases l
  --> hl : 4096 ≤ |x.ofLp ((fun i => i) ⟨0, ⋯⟩)|
  · exact (m (b hi h0 ha (h0.far hl)) (b hj h1 ha (o h1)) (b hk h2 hc (o h2))).trans (by norm_num)
  --> hl : 4096 ≤ |x.ofLp ((fun i => i) ⟨1, ⋯⟩)|
  · exact (m (b hi h0 ha (o h0)) (b hj h1 ha (h1.far hl)) (b hk h2 hc (o h2))).trans (by norm_num)
  --> hl : 4096 ≤ |x.ofLp ((fun i => i) ⟨2, ⋯⟩)|
  · exact (m (b hi h0 ha (o h0)) (b hj h1 ha (o h1)) (b hk h2 hc (h2.far hl))).trans (by norm_num)

end CV
end
end

-- Module Fld
def Fld.Facts : Prop :=
  (∀ «j» : ℕ, «j» < (Numerics.«uJ») → (∀ «l» : ℕ, «l» < (Numerics.«uN» «j») → (((0.0001 : ℝ) ≤ (Numerics.«uA» «j»)) ∧ (((Numerics.«uA» «j») ≤ (90000 : ℝ)) ∧ (((|(Numerics.«uP» «j» (0 : ℕ))|) ≤ (96 : ℝ)) ∧ (((|(Numerics.«uP» «j» (1 : ℕ))|) ≤ (96 : ℝ)) ∧ (((0.0001 : ℝ) ≤ … (the rest restates the numerics in Lean)
section
/-! Fields, and the majorants of the faces' quadratic parts. -/
noncomputable section
open MeasureTheory QM Finset Numerics HermiteGaussian
namespace CV

def term (j l : ℕ) : Gs := ⟨uA j, uP j 0, uP j 1, vC (uZ j l), vP (uZ j l)⟩

def fld (n : ℕ) (c : ℕ → ℕ → ℝ) (p q r : ℕ) (x : Space) : ℝ := ∑ j ∈ range n, ∑ l ∈ range (uN j), c j l * (term j l).f p q r x

variable {n p q r : ℕ} {c : ℕ → ℕ → ℝ} {x : Space}

theorem term_pos (h : Fld.Facts) {j l : ℕ} (hj : j < uJ) (hl : l < uN j) : 0 < (term j l).a ∧ 0 < (term j l).c := by
  obtain ⟨a, -, -, -, b, -⟩ := h.1 j hj l hl
  --> a : 1e-4 ≤ uA j;  b : 1e-4 ≤ vC (uZ j l)
  exact ⟨lt_of_lt_of_le (by norm_num) a, lt_of_lt_of_le (by norm_num) b⟩

theorem nice_sum2 {u : ℕ → ℕ → Space → ℝ} {m : ℕ → ℕ} (c : ℕ → ℕ → ℝ) (h : ∀ j < n, ∀ l < m j, Nice (u j l)) :
    Nice fun x => ∑ j ∈ range n, ∑ l ∈ range (m j), c j l * u j l x := by
  simpa only [one_mul] using nice_sum (range n) (fun _ => 1) fun j hj => nice_sum (range (m j)) (c j) fun l hl => h j (mem_range.1 hj) l (mem_range.1 hl)

theorem fld_nice (h : Fld.Facts) (hn : n ≤ uJ) (c p q r) : Nice (fld n c p q r) :=
  nice_sum2 c fun _ hj _ hl => Gs.nice _ (term_pos h (hj.trans_le hn) hl).1 (term_pos h (hj.trans_le hn) hl).2 _ _ _

theorem fld_pd (k : Fin 3) : pd (unit k) (fld n c 0 0 0) x = fld n c (if k = 0 then 1 else 0) (if k = 1 then 1 else 0) (if k = 2 then 1 else 0) x := by
  have d (j l) : DifferentiableAt ℝ (fun x => c j l * (term j l).f 0 0 0 x) x := (((term j l).smooth _ _ _).differentiable (by simp) x).const_mul _
  unfold fld
  --> ⊢ pd (unit k) (fun x => ∑ j ∈ range n, ∑ l ∈ range (uN j), c j l * (term j l).f 0 0 0 x) x = ∑ j ∈ range n, ∑ l ∈ range (uN j), c j l * (term j l).f (if k = 0 then 1 else 0) (if k = 1 then 1 else 0) (if k = 2 then 1 else 0) x
  rw [pd_sum _ fun j _ => DifferentiableAt.fun_sum fun l _ => d j l]
  --> ⊢ ∑ i ∈ range n, pd (unit k) (fun y => ∑ i_1 ∈ range (uN i), c i i_1 * (term i i_1).f 0 0 0 y) x = …
  refine sum_congr rfl fun j _ => ?_
  --> j : ℕ;  x✝ : j ∈ range n
  --> ⊢ pd (unit k) (fun y => ∑ i ∈ range (uN j), c j i * (term j i).f 0 0 0 y) x = …
  rw [pd_sum _ fun l _ => d j l]
  --> ⊢ ∑ i ∈ range (uN j), pd (unit k) (fun x => c j i * (term j i).f 0 0 0 x) x = …
  simp only [pd_const_mul, Gs.pd, zero_add]

theorem fld_far (h : Fld.Facts) (hn : n ≤ uJ) (hp : p ≤ 1) (hq : q ≤ 1) (hr : r ≤ 1) (hx : Far x)
    (hc : ∑ j ∈ range n, ∑ l ∈ range (uN j), |c j l| ≤ 10000000000) : |fld n c p q r x| ≤ 1e-10 := by
  have : |fld n c p q r x| ≤ ∑ j ∈ range n, ∑ l ∈ range (uN j), |c j l| * 1e-20 := by
    refine (abs_sum_le_sum_abs _ _).trans (sum_le_sum fun j hj => (abs_sum_le_sum_abs _ _).trans (sum_le_sum fun l hl => ?_))
    --> j : ℕ;  hj : j ∈ range n;  l : ℕ;  hl : l ∈ range (uN j)
    --> ⊢ |c j l * (term j l).f p q r x| ≤ |c j l| * 1e-20
    obtain ⟨a1, a2, a3, a4, b1, b2, b3⟩ := h.1 j ((mem_range.1 hj).trans_le hn) l (mem_range.1 hl)
    --> a1 : 1e-4 ≤ uA j;  a2 : uA j ≤ 90000;  a3 : |uP j 0| ≤ 96;  a4 : |uP j 1| ≤ 96
    --> b1 : 1e-4 ≤ vC (uZ j l);  b2 : vC (uZ j l) ≤ 90000;  b3 : |vP (uZ j l)| ≤ 96
    rw [abs_mul]
    --> ⊢ |c j l| * |(term j l).f p q r x| ≤ |c j l| * 1e-20
    exact mul_le_mul_of_nonneg_left (hx.term hp hq hr ⟨a1, a3⟩ ⟨a1, a4⟩ ⟨b1, b3⟩ a2 b2) (abs_nonneg _)
  simp only [← sum_mul] at this
  --> this : |fld n c p q r x| ≤ (∑ i ∈ range n, ∑ i_1 ∈ range (uN i), |c i i_1|) * 1e-20
  linarith

def fNode (w b n : ℕ) (c : ℕ → ℕ → ℝ) (p q r x y z : ℕ) : ℝ :=
  ∑ j ∈ range n, g1 p (uA j) (tG w b 0 x - uP j 0) * g1 q (uA j) (tG w b 1 y - uP j 1) *
    ∑ l ∈ range (uN j), c j l * g1 r (vC (uZ j l)) (tG w b 2 z - vP (uZ j l))

def fErr (w b n : ℕ) (c : ℕ → ℕ → ℝ) (p q r : ℕ) : ℝ :=
  ∑ j ∈ range n, ∑ l ∈ range (uN j), |c j l| * ∑ t ∈ range 3,
    (∑ u ∈ range (t + 1), tS w b 0 u p (uA j) (uP j 0) * tS w b 1 (t - u) q (uA j) (uP j 1)) * tS w b 2 (2 - t) r (vC (uZ j l)) (vP (uZ j l))

theorem fld_near (h : Fld.Facts) {w : ℕ} (s : Spot w x) (hn : n ≤ uJ) (c) (hp : p ≤ 1) (hq : q ≤ 1) (hr : r ≤ 1) :
    s.Near (fld n c p q r x) (fNode w s.b n c p q r) (fErr w s.b n c p q r) := by
  have := Spot.Near.sum (s := s) (n := n) fun j hj => Spot.Near.sum (n := uN j) fun l hl =>
    (Spot.near_prod (s := s) hp hq hr (term_pos h (hj.trans_le hn) hl).1.le (term_pos h (hj.trans_le hn) hl).2.le (uP j 0) (uP j 1) (vP (uZ j l))).mul (c j l)
  refine Eq.mp (congrArg (s.Near (fld n c p q r x) · (fErr w s.b n c p q r)) ?_) this
  --> ⊢ (fun i j k => ∑ a ∈ range n, ∑ a_1 ∈ range (uN a), c a a_1 * (D p (term a a_1).a (tG w s.b 0 i - uP a 0) * D q (term a a_1).a (tG w s.b 1 j - uP a 1) * D r (term a a_1).c (tG w s.b 2 k - vP (uZ a a_1)))) = fNode w s.b n c p q r
  funext x y z
  --> s : Spot w x✝;  x y z : ℕ
  --> ⊢ ∑ a ∈ range n, ∑ a_1 ∈ range (uN a), c a a_1 * (D p (term a a_1).a (tG w s.b 0 x - uP a 0) * D q (term a a_1).a (tG w s.b 1 y - uP a 1) * D r (term a a_1).c (tG w s.b 2 z - vP (uZ a a_1))) = fNode w s.b n c p q r x y z
  simp only [fNode, mul_sum, mul_left_comm _ (c _ _)]
  --> ⊢ … = ∑ x_1 ∈ range n, ∑ x_2 ∈ range (uN x_1), c x_1 x_2 * (g1 p (uA x_1) (tG w s.b 0 x - uP x_1 0) * g1 q (uA x_1) (tG w s.b 1 y - uP x_1 1) * g1 r (vC (uZ x_1 x_2)) (tG w s.b 2 z - vP (uZ x_1 x_2)))
  rfl

def gG : Space → ℝ := fld uG cG 0 0 0
def gC : Space → ℝ := fld uG cC 0 0 0

def quadPart (f : ℕ) (x : Space) : ℝ :=
  ∑ k, ((pd (unit k) gC x + fP f * pd (unit k) gG x) ^ 2 + fS f * pd (unit k) gG x ^ 2 + fC f * pd (unit k) gC x ^ 2)

theorem count_zero {n : ℕ} {f : ℕ → ℕ} (h : ∑ i ∈ range n, f i = 0) {i : ℕ} (hi : i < n) : f i = 0 := sum_eq_zero_iff.1 h i (mem_range.2 hi)

theorem of_ite_zero {P : Prop} {_ : Decidable P} (h : (if P then 0 else 1) = 0) : P := by simpa using h

theorem quad_half (hb : Box.Facts) (h : Fld.Facts) {f : ℕ} (hf : f < fK) (x : Space) (hx : 0 ≤ x 2) : quadPart f x ≤ fld uG (cQ f) 0 0 0 x + fQ f := by
  have ⟨_, ⟨hG, _⟩, h3, h4, h5, _⟩ := h
  --> left✝ : ∀ j < uJ, ∀ l < uN j, 1e-4 ≤ uA j ∧ uA j ≤ 90000 ∧ |uP j 0| ≤ 96 ∧ |uP j 1| ≤ 96 ∧ 1e-4 ≤ vC (uZ j l) ∧ vC (uZ j l) ≤ 90000 ∧ |vP (uZ j l)| ≤ 96
  --> hG : uG ≤ uJ;  right✝¹ : uA uJ = 0 ∧ uN uJ = 1 ∧ vC (uZ uJ 0) = 0
  --> h3 : ∀ f < fK, 0 ≤ fT f ∧ |fP f| ≤ 9 ∧ 0 ≤ fS f ∧ fS f ≤ 100 ∧ 0 ≤ fC f ∧ fC f ≤ 100 ∧ 1e-6 ≤ fQ f
  --> h4 : ∀ e < 6 + fK, ∑ j ∈ range uG, ∑ l ∈ range (uN j), |qCoef e j l| ≤ 10000000000
  --> h5 : ∀ b < tN 1, tCh 1 b ≠ 0 ∨ tHi 1 b 2 < 0 ∨ leafQ b = 0
  --> right✝ : (∀ j < uG, ∀ l < uN j, uMir j l < uN j ∧ uMir j (uMir j l) = l ∧ vC (uZ j (uMir j l)) = vC (uZ j l) ∧ vZ (uZ j (uMir j l)) + vZ (uZ j l) = 200000000 ∧ cG j (uMir j l) = -cG j l ∧ cC j (uMir j l) = -cC j l ∧ ∀ f < fK, cQ f j (uMir j l) = cQ f j l) ∧ True
  obtain ⟨-, p1, s0, s1, c0, c1, q0⟩ := h3 f hf
  --> p1 : |fP f| ≤ 9;  s0 : 0 ≤ fS f;  s1 : fS f ≤ 100;  c0 : 0 ≤ fC f;  c1 : fC f ≤ 100;  q0 : 1e-6 ≤ fQ f
  let V e := fld uG (qCoef e) (qOrd e 0) (qOrd e 1) (qOrd e 2) x
  have o (e k) : qOrd e k ≤ 1 := by unfold qOrd; /-> ⊢ (if e = k ∨ e = k + 3 then 1 else 0) ≤ 1 -/ split_ifs <;> omega
  have e1 : quadPart f x = ∑ d ∈ range 3, ((V (d + 3) + fP f * V d) ^ 2 + fS f * V d ^ 2 + fC f * V (d + 3) ^ 2) := by
    simp only [quadPart, gC, gG, fld_pd, Fin.sum_univ_three, sum_range_succ, sum_range_zero, zero_add]
    rfl
  have e2 : fld uG (cQ f) 0 0 0 x = V (6 + f) := by
    have z (k) (hk : k < 3) : qOrd (6 + f) k = 0 := if_neg (by omega)
    have : qCoef (6 + f) = cQ f := by funext j l; /-> j l : ℕ  ⊢ qCoef (6 + f) j l = cQ f j l -/ rw [qCoef, if_neg (by omega), if_neg (by omega), Nat.add_sub_cancel_left]
    simp [V, z, this]
  rw [e1, e2]
  --> ⊢ ∑ d ∈ range 3, ((V (d + 3) + fP f * V d) ^ 2 + fS f * V d ^ 2 + fC f * V (d + 3) ^ 2) ≤ V (6 + f) + fQ f
  rcases cover hb 1 (by omega) x with far | ⟨⟨s⟩⟩
  --> far : Far x
  · have b (e) (he : e < 6 + fK) : |V e| ≤ 1e-10 := fld_far h hG (o _ _) (o _ _) (o _ _) far (h4 e he)
    have b2 (e) (he : e < 6 + fK) : V e ^ 2 ≤ 1e-10 ^ 2 := by rw [← sq_abs]; gcongr; /-> ⊢ |V e| ≤ 1e-10 -/ exact b e he
    have t (d) (hd : d ∈ range 3) : (V (d + 3) + fP f * V d) ^ 2 + fS f * V d ^ 2 + fC f * V (d + 3) ^ 2 ≤ (1e-10 + 9 * 1e-10) ^ 2 + 100 * 1e-10 ^ 2 + 100 * 1e-10 ^ 2 := by
      rw [mem_range] at hd
      --> hd : d < 3
      refine add_le_add (add_le_add ?_ (mul_le_mul s1 (b2 d (by omega)) (sq_nonneg _) (by norm_num))) (mul_le_mul c1 (b2 _ (by omega)) (sq_nonneg _) (by norm_num))
      --> ⊢ (V (d + 3) + fP f * V d) ^ 2 ≤ (1e-10 + 9 * 1e-10) ^ 2
      rw [← sq_abs]; gcongr
      --> ⊢ |V (d + 3) + fP f * V d| ≤ 1e-10 + 9 * 1e-10
      refine (abs_add_le _ _).trans ?_
      --> ⊢ |V (d + 3)| + |fP f * V d| ≤ 1e-10 + 9 * 1e-10
      rw [abs_mul]; /-> ⊢ |V (d + 3)| + |fP f| * |V d| ≤ 1e-10 + 9 * 1e-10 -/ gcongr <;> exact b _ (by omega)
    have t := sum_le_sum t
    --> t : ∑ i ∈ range 3, ((V (i + 3) + fP f * V i) ^ 2 + fS f * V i ^ 2 + fC f * V (i + 3) ^ 2) ≤ ∑ i ∈ range 3, (… + 100 * 1e-10 ^ 2)
    rw [sum_const, card_range, nsmul_eq_mul] at t
    --> t : ∑ i ∈ range 3, ((V (i + 3) + fP f * V i) ^ 2 + fS f * V i ^ 2 + fC f * V (i + 3) ^ 2) ≤ ↑3 * ((1e-10 + 9 * 1e-10) ^ 2 + 100 * 1e-10 ^ 2 + 100 * 1e-10 ^ 2)
    push_cast at t
    --> t : ∑ i ∈ range 3, ((V (i + 3) + fP f * V i) ^ 2 + fS f * V i ^ 2 + fC f * V (i + 3) ^ 2) ≤ 3 * ((1e-10 + 9 * 1e-10) ^ 2 + 100 * 1e-10 ^ 2 + 100 * 1e-10 ^ 2)
    linarith [(abs_le.1 (b (6 + f) (by omega))).1]
  --> s : Spot 1 x
  let G e := fNode 1 s.b uG (qCoef e) (qOrd e 0) (qOrd e 1) (qOrd e 2)
  let F e i j k := G e (i + 1) (j + 1) (k + 1)
  let E e i j k := fErr 1 s.b uG (qCoef e) (qOrd e 0) (qOrd e 1) (qOrd e 2) + Spot.bend (G e) i j k
  have nr (e) : s.Close (V e) (F e) (E e) := (fld_near h s hG _ (o _ _) (o _ _) (o _ _)).close
  have z := ((h5 s.b s.lt).resolve_left (not_not.2 s.leaf)).resolve_left (not_lt.2 (hx.trans s.l2.le))
  --> z : leafQ s.b = 0
  let E0 e := fErr 1 s.b uG (qCoef e) (qOrd e 0) (qOrd e 1) (qOrd e 2)
  let Δ (e i j k a : ℕ) := if a = 0 then dif (G e i (j + 1) (k + 1)) (F e i j k) (G e (i + 2) (j + 1) (k + 1)) else
    if a = 1 then dif (G e (i + 1) j (k + 1)) (F e i j k) (G e (i + 1) (j + 2) (k + 1)) else dif (G e (i + 1) (j + 1) k) (F e i j k) (G e (i + 1) (j + 1) (k + 2))
  let C e i j k := s.l0.κ i * Δ e i j k 0 + s.l1.κ j * Δ e i j k 1 + s.l2.κ k * Δ e i j k 2
  have n0 (e) : s.Close (V e) (fun i j k => F e i j k - C e i j k) fun _ _ _ => E0 e :=
    (fld_near h s hG (qCoef e) (o e 0) (o e 1) (o e 2)).trans_eq (s.avg_const _).symm
  --> n0 : ∀ (e : ℕ), s.Close (V e) (fun i j k => F e i j k - C e i j k) fun x x_1 x_2 => E0 e
  have e0 (e) : 0 ≤ E0 e := (abs_nonneg _).trans ((n0 e).trans_eq (s.avg_const _))
  have cb (e i j k) : |C e i j k| + E0 e ≤ E e i j k := by
    have b {κ : ℝ} (h : |κ| ≤ 1 / 6) (d : ℝ) : |κ * d| ≤ |d| / 6 := by rw [abs_mul]; nlinarith only [h, abs_nonneg d]
    change _ ≤ E0 e + (|Δ e i j k 0| + |Δ e i j k 1| + |Δ e i j k 2|) / 6
    --> ⊢ |C e i j k| + E0 e ≤ E0 e + (|Δ e i j k 0| + |Δ e i j k 1| + |Δ e i j k 2|) / 6
    linarith only [show |C e i j k| ≤ _ from abs_add_three _ _ _, b (s.l0.κ_le i) (Δ e i j k 0), b (s.l1.κ_le j) (Δ e i j k 1), b (s.l2.κ_le k) (Δ e i j k 2)]
  have ck (i) (hi : i < tM 1 s.b 0 + 1) (j) (hj : j < tM 1 s.b 1 + 1) (k) (hk : k < tM 1 s.b 2 + 1) :
      ∑ d ∈ range 3, ((F (d + 3) i j k + fP f * F d i j k) ^ 2 + 2 * (E0 (d + 3) + |fP f| * E0 d) * |F (d + 3) i j k + fP f * F d i j k| + (E (d + 3) i j k + |fP f| * E d i j k) ^ 2) +
      fS f * ∑ d ∈ range 3, (|F d i j k| + E d i j k) ^ 2 + fC f * ∑ d ∈ range 3, (|F (d + 3) i j k| + E (d + 3) i j k) ^ 2 +
      (∑ a ∈ range 3, max 0 (Δ (6 + f) i j k a - 2 * ∑ d ∈ range 3, (F (d + 3) i j k + fP f * F d i j k) * (Δ (d + 3) i j k a + fP f * Δ d i j k a))) / 6 + E0 (6 + f) <
      F (6 + f) i j k + fQ f := of_ite_zero (count_zero (count_zero (count_zero (count_zero z hi) hj) hk) hf)
  have eC (e i j k) : C e i j k = s.l0.κ i * Δ e i j k 0 + s.l1.κ j * Δ e i j k 1 + s.l2.κ k * Δ e i j k 2 := rfl
  clear_value C Δ E0 F E V
  have m := s.avg_mono (F := fun i j k => ∑ d ∈ range 3, ((|F (d + 3) i j k - C (d + 3) i j k + fP f * (F d i j k - C d i j k)| + (E0 (d + 3) + |fP f| * E0 d)) ^ 2 +
      fS f * (|F d i j k| + E d i j k) ^ 2 + fC f * (|F (d + 3) i j k| + E (d + 3) i j k) ^ 2) + E0 (6 + f))
      (G := fun i j k => F (6 + f) i j k - C (6 + f) i j k + fQ f) fun i hi j hj k hk => by
    --> i : ℕ;  hi : i < tM 1 s.b 0 + 1;  j : ℕ;  hj : j < tM 1 s.b 1 + 1;  k : ℕ;  hk : k < tM 1 s.b 2 + 1
    --> ⊢ ∑ d ∈ range 3, ((|F (d + 3) i j k - C (d + 3) i j k + fP f * (F d i j k - C d i j k)| + (E0 (d + 3) + |fP f| * E0 d)) ^ 2 + fS f * (|F d i j k| + E d i j k) ^ 2 + fC f * (|F (d + 3) i j k| + E (d + 3) i j k) ^ 2) + E0 (6 + f) ≤ F (6 + f) i j k - C (6 + f) i j k + fQ f
    have c := ck i hi j hj k hk
    have one {u c e B : ℝ} (e0 : 0 ≤ e) (h : |c| + e ≤ B) : (|u - c| + e) ^ 2 ≤ u ^ 2 + 2 * e * |u| + B ^ 2 - 2 * (u * c) := by
      have : (|c| + e) ^ 2 ≤ B ^ 2 := by gcongr
      linarith only [this, sq_abs c, sq_abs (u - c), mul_le_mul_of_nonneg_left (abs_sub u c) e0]
    have t := sum_le_sum (s := range 3) fun d _ => one (u := F (d + 3) i j k + fP f * F d i j k) (c := C (d + 3) i j k + fP f * C d i j k)
      (B := E (d + 3) i j k + |fP f| * E d i j k) (add_nonneg (e0 (d + 3)) (mul_nonneg (abs_nonneg (fP f)) (e0 d))) (by
        --> d : ℕ;  x✝ : d ∈ range 3
        --> ⊢ |C (d + 3) i j k + fP f * C d i j k| + (E0 (d + 3) + |fP f| * E0 d) ≤ E (d + 3) i j k + |fP f| * E d i j k
        linarith only [abs_add_le (C (d + 3) i j k) (fP f * C d i j k), abs_mul (fP f) (C d i j k), cb (d + 3) i j k, mul_le_mul_of_nonneg_left (cb d i j k) (abs_nonneg (fP f))])
    have mx {a y} (l : Loc 1 s.b a y) (n) (w : ℝ) : l.κ n * w ≤ max 0 w / 6 := by
      have : 0 ≤ l.κ n := by unfold Loc.κ; /-> ⊢ 0 ≤ if n = l.i then l.τ * (2 - l.τ) / 6 else (1 - l.τ ^ 2) / 6 -/ split_ifs <;> nlinarith only [l.t0, l.t1]
      nlinarith only [this, (abs_le.1 (l.κ_le n)).2, le_max_left 0 w, le_max_right 0 w]
    let w a := Δ (6 + f) i j k a - 2 * ∑ d ∈ range 3, (F (d + 3) i j k + fP f * F d i j k) * (Δ (d + 3) i j k a + fP f * Δ d i j k a)
    have u : C (6 + f) i j k - ∑ d ∈ range 3, 2 * ((F (d + 3) i j k + fP f * F d i j k) * (C (d + 3) i j k + fP f * C d i j k)) ≤ (∑ a ∈ range 3, max 0 (w a)) / 6 := by
      refine (le_of_eq ?_).trans ((add_le_add_three (mx s.l0 i (w 0)) (mx s.l1 j (w 1)) (mx s.l2 k (w 2))).trans_eq ?_)
      --> ⊢ … = s.l0.κ i * w 0 + s.l1.κ j * w 1 + s.l2.κ k * w 2
      · simp only [w, eC, sum_range_succ, sum_range_zero]; ring
      --> ⊢ max 0 (w 0) / 6 + max 0 (w 1) / 6 + max 0 (w 2) / 6 = (∑ a ∈ range 3, max 0 (w a)) / 6
      · simp only [sum_range_succ, sum_range_zero]; /-> ⊢ max 0 (w 0) / 6 + max 0 (w 1) / 6 + max 0 (w 2) / 6 = (0 + max 0 (w 0) + max 0 (w 1) + max 0 (w 2)) / 6 -/ ring
    simp only [show ∀ a b c d p : ℝ, a + p * b - (c + p * d) = a - c + p * (b - d) from fun _ _ _ _ _ => by ring] at t
    --> t : ∑ x ∈ range 3, (|F (x + 3) i j k - C (x + 3) i j k + fP f * (F x i j k - C x i j k)| + (E0 (x + 3) + |fP f| * E0 x)) ^ 2 ≤ ∑ i_1 ∈ range 3, ((F (i_1 + 3) i j k + fP f * F i_1 i j k) ^ 2 + 2 * (E0 (i_1 + 3) + |fP f| * E0 i_1) * |F (i_1 + 3) i j k + fP f * F i_1 i j k| + (E (i_1 + 3) i j k + |fP f| * E i_1 i j k) ^ 2 - 2 * ((F (i_1 + 3) i j k + fP f * F i_1 i j k) * (C (i_1 + 3) i j k + fP f * C i_1 i j k)))
    rw [sum_sub_distrib] at t
    --> t : … ≤ ∑ x ∈ range 3, ((F (x + 3) i j k + fP f * F x i j k) ^ 2 + 2 * (E0 (x + 3) + |fP f| * E0 x) * |F (x + 3) i j k + fP f * F x i j k| + (E (x + 3) i j k + |fP f| * E x i j k) ^ 2) - ∑ x ∈ range 3, 2 * ((F (x + 3) i j k + fP f * F x i j k) * (C (x + 3) i j k + fP f * C x i j k))
    rw [sum_add_distrib, sum_add_distrib, ← mul_sum, ← mul_sum]
    --> ⊢ ∑ x ∈ range 3, (|F (x + 3) i j k - C (x + 3) i j k + fP f * (F x i j k - C x i j k)| + (E0 (x + 3) + |fP f| * E0 x)) ^ 2 + fS f * ∑ i_1 ∈ range 3, (|F i_1 i j k| + E i_1 i j k) ^ 2 + fC f * ∑ i_1 ∈ range 3, (|F (i_1 + 3) i j k| + E (i_1 + 3) i j k) ^ 2 + E0 (6 + f) ≤ …
    simp only [w] at u
    --> u : … ≤ (∑ x ∈ range 3, max 0 (Δ (6 + f) i j k x - 2 * ∑ d ∈ range 3, (F (d + 3) i j k + fP f * F d i j k) * (Δ (d + 3) i j k x + fP f * Δ d i j k x))) / 6
    linarith only [c, t, u]
  --> m : (s.avg fun i j k => ∑ d ∈ range 3, ((|F (d + 3) i j k - C (d + 3) i j k + fP f * (F d i j k - C d i j k)| + (E0 (d + 3) + |fP f| * E0 d)) ^ 2 + fS f * (|F d i j k| + E d i j k) ^ 2 + fC f * (|F (d + 3) i j k| + E (d + 3) i j k) ^ 2) + E0 (6 + f)) ≤ s.avg fun i j k => F (6 + f) i j k - C (6 + f) i j k + fQ f
  simp only [s.avg_add, s.avg_sum, s.avg_mul, s.avg_const] at m
  --> m : ∑ x_1 ∈ range 3, (((s.avg fun i j k => (|F (x_1 + 3) i j k - C (x_1 + 3) i j k + fP f * (F x_1 i j k - C x_1 i j k)| + (E0 (x_1 + 3) + |fP f| * E0 x_1)) ^ 2) + fS f * s.avg fun i j k => (|F x_1 i j k| + E x_1 i j k) ^ 2) + fC f * s.avg fun i j k => (|F (x_1 + 3) i j k| + E (x_1 + 3) i j k) ^ 2) + E0 (6 + f) ≤ (s.avg fun i j k => F (6 + f) i j k - C (6 + f) i j k) + fQ f
  refine le_trans (sum_le_sum fun d _ => add_le_add (add_le_add ((n0 _).add ((n0 d).mul _)).sq (mul_le_mul_of_nonneg_left (nr d).sq s0))
    (mul_le_mul_of_nonneg_left (nr _).sq c0)) ((le_sub_iff_add_le.2 m).trans ?_)
  --> ⊢ (s.avg fun i j k => F (6 + f) i j k - C (6 + f) i j k) + fQ f - E0 (6 + f) ≤ V (6 + f) + fQ f
  linarith only [(abs_le.1 (n0 (6 + f))).1, s.avg_const (E0 (6 + f))]

theorem fld_mir (h : Fld.Facts) (σ : ℝ) (hc : ∀ j < uG, ∀ l < uN j, σ * c j (uMir j l) = c j l) (y) : fld uG c 0 0 0 (mir y) = σ * fld uG c 0 0 0 y := by
  simp only [fld, mul_sum]
  --> ⊢ ∑ j ∈ range uG, ∑ l ∈ range (uN j), c j l * (term j l).f 0 0 0 (mir y) = ∑ x ∈ range uG, ∑ i ∈ range (uN x), σ * (c x i * (term x i).f 0 0 0 y)
  refine sum_rcongr fun j hj => ?_
  --> j : ℕ;  hj : j < uG  ⊢ … = ∑ i ∈ range (uN j), σ * (c j i * (term j i).f 0 0 0 y)
  have m (l) (hl : l ∈ range (uN j)) := h.2.2.2.2.2.1 j hj l (mem_range.1 hl)
  --> m : ∀ l ∈ range (uN j), uMir j l < uN j ∧ uMir j (uMir j l) = l ∧ vC (uZ j (uMir j l)) = vC (uZ j l) ∧ vZ (uZ j (uMir j l)) + vZ (uZ j l) = 200000000 ∧ cG j (uMir j l) = -cG j l ∧ cC j (uMir j l) = -cC j l ∧ ∀ f < fK, cQ f j (uMir j l) = cQ f j l
  refine sum_nbij' (uMir j) (uMir j) (fun l hl => mem_range.2 (m l hl).1) (fun l hl => mem_range.2 (m l hl).1) (fun l hl => (m l hl).2.1) (fun l hl => (m l hl).2.1) fun l hl => ?_
  --> l : ℕ;  hl : l ∈ range (uN j)
  --> ⊢ c j l * (term j l).f 0 0 0 (mir y) = σ * (c j (uMir j l) * (term j (uMir j l)).f 0 0 0 y)
  obtain ⟨-, -, a, b, -⟩ := m l hl
  --> a : vC (uZ j (uMir j l)) = vC (uZ j l);  b : vZ (uZ j (uMir j l)) + vZ (uZ j l) = 200000000
  have e : vP (uZ j (uMir j l)) = -vP (uZ j l) := by
    have : (vZ (uZ j (uMir j l)) + vZ (uZ j l) : ℝ) = 200000000 := by exact_mod_cast b
    simp only [vP, dec]; /-> ⊢ (↑(vZ (uZ j (uMir j l))) - 100000000) / 1000000 = -((↑(vZ (uZ j l)) - 100000000) / 1000000) -/ linarith
  rw [← mul_assoc σ, hc j hj l (mem_range.1 hl)]
  --> ⊢ c j l * (term j l).f 0 0 0 (mir y) = c j l * (term j (uMir j l)).f 0 0 0 y
  simp only [Gs.f, term, mir0, mir1, mir2, a, e, D_zero]
  --> ⊢ c j l * (Real.exp (-uA j * (y.ofLp 0 - uP j 0) ^ 2) * Real.exp (-uA j * (y.ofLp 1 - uP j 1) ^ 2) * Real.exp (-vC (uZ j l) * (-y.ofLp 2 - vP (uZ j l)) ^ 2)) = c j l * (Real.exp (-uA j * (y.ofLp 0 - uP j 0) ^ 2) * Real.exp (-uA j * (y.ofLp 1 - uP j 1) ^ 2) * Real.exp (-vC (uZ j l) * (y.ofLp 2 - -vP (uZ j l)) ^ 2))
  rw [show (-y 2 - vP (uZ j l)) ^ 2 = (y 2 - -vP (uZ j l)) ^ 2 by ring]

theorem gG_odd (h : Fld.Facts) (y) : gG (mir y) = -gG y :=
  (fld_mir h (-1) (fun j hj l hl => by rw [(h.2.2.2.2.2.1 j hj l hl).2.2.2.2.1]; ring) y).trans (neg_one_mul _)

theorem gC_odd (h : Fld.Facts) (y) : gC (mir y) = -gC y :=
  (fld_mir h (-1) (fun j hj l hl => by rw [(h.2.2.2.2.2.1 j hj l hl).2.2.2.2.2.1]; ring) y).trans (neg_one_mul _)

theorem pd_odd {g : Space → ℝ} (o : ∀ y, g (mir y) = -g y) (d y) : pd (unit d) g (mir y) = -sg d * pd (unit d) g y := by
  have := pd_mir g d (mir y)
  --> this : pd (unit d) (fun x => g (mir x)) (mir y) = sg d * pd (unit d) g (mir (mir y))
  simp only [o, pd_neg, mir_mir] at this
  --> this : -pd (unit d) g (mir y) = sg d * pd (unit d) g y
  linarith

theorem quad_major (hb : Box.Facts) (h : Fld.Facts) {f : ℕ} (hf : f < fK) (x : Space) : quadPart f x ≤ fld uG (cQ f) 0 0 0 x + fQ f := by
  rcases le_total 0 (x 2) with p | p
  --> p : 0 ≤ x.ofLp 2
  · exact quad_half hb h hf x p
  --> p : x.ofLp 2 ≤ 0
  have := quad_half hb h hf (mir x) (by simpa using p)
  --> this : quadPart f (mir x) ≤ fld uG (cQ f) 0 0 0 (mir x) + fQ f
  rw [fld_mir h 1 fun j hj l hl => by rw [(h.2.2.2.2.2.1 j hj l hl).2.2.2.2.2.2 f hf, one_mul], one_mul] at this
  --> this : quadPart f (mir x) ≤ fld uG (cQ f) 0 0 0 x + fQ f
  refine le_trans (le_of_eq (sum_congr rfl fun k _ => ?_)) this
  --> k : Fin 3;  x✝ : k ∈ univ
  --> ⊢ (pd (unit k) gC x + fP f * pd (unit k) gG x) ^ 2 + fS f * pd (unit k) gG x ^ 2 + fC f * pd (unit k) gC x ^ 2 = (pd (unit k) gC (mir x) + fP f * pd (unit k) gG (mir x)) ^ 2 + fS f * pd (unit k) gG (mir x) ^ 2 + fC f * pd (unit k) gC (mir x) ^ 2
  rw [pd_odd (gG_odd h), pd_odd (gC_odd h), sg]
  --> ⊢ … = ((-if k = 2 then -1 else 1) * pd (unit k) gC x + fP f * ((-if k = 2 then -1 else 1) * pd (unit k) gG x)) ^ 2 + fS f * ((-if k = 2 then -1 else 1) * pd (unit k) gG x) ^ 2 + fC f * ((-if k = 2 then -1 else 1) * pd (unit k) gC x) ^ 2
  split_ifs <;> ring

end CV
end
end

-- Module Nuc
def Nuc.Facts : Prop :=
  (((0 : ℝ) < (Numerics.«sMu»)) ∧ (((0 : ℝ) < (Numerics.«lEps»)) ∧ (((0 : ℕ) < (Numerics.«lM»)) ∧ (((Numerics.«lG» (0 : ℕ)) = (0 : ℝ)) ∧ (((Numerics.«lG» (Numerics.«lM»)) = (0 : ℝ)) ∧ (∀ «s» : ℕ, «s» < (Numerics.«lN») → ((0 : ℝ) < (Numerics.«lA» «s»)))))))) ∧
  (∀ «i» : ℕ, … (the rest restates the numerics in Lean)
section
/-! The nuclei's short-range attraction, as a sum of Gaussians. -/
noncomputable section
open MeasureTheory QM Finset Numerics HermiteGaussian
namespace CV

/-- The short-range part of the Coulomb potential. -/
def vs (r : ℝ) : ℝ := 1 / r - softCoulomb sMu r

def rpos (i : ℕ) : Space := !₂[rP i 0, rP i 1, rP i 2]

/-- The frame's Gaussians. `2 i + 1` is the mirror image of `2 i`. -/
def theta (i : ℕ) : Space → ℝ := gau (rA (i / 2)) (rpos i)

theorem rpos_odd (i) : rpos (2 * i + 1) = mir (rpos (2 * i)) := by
  ext k; /-> k : Fin 3  ⊢ (rpos (2 * i + 1)).ofLp k = (mir (rpos (2 * i))).ofLp k -/ fin_cases k <;> simp [rpos, rP, show (2 * i + 1) / 2 = i by omega]

theorem theta_odd (i x) : theta (2 * i + 1) x = theta (2 * i) (mir x) := by
  rw [theta, theta, gau_mir, rpos_odd, show (2 * i + 1) / 2 = 2 * i / 2 by omega]

theorem sum_double (n : ℕ) (f : ℕ → ℝ) : ∑ i ∈ range (2 * n), f i = ∑ i ∈ range n, (f (2 * i) + f (2 * i + 1)) := …  -- left out, as it's much like another proof

theorem vs_le (h : Nuc.Facts) {r : ℝ} (hr : 0 < r) : vs r ≤ ∑ s ∈ range lN, lC s * Real.exp (-lA s * r ^ 2) + lC0 + lEps * (1 / r ^ 2) := by
  obtain ⟨⟨-, e, m, g0, g1, a⟩, c, -⟩ := h
  --> e : 0 < lEps;  m : 0 < lM;  g0 : lG 0 = 0;  g1 : lG lM = 0;  a : ∀ s < lN, 0 < lA s
  --> c : ∀ i < lM, -lC0 ≤ lP (lG i) (lG (i + 1)) 0 + ∑ k ∈ range 4, min 0 (lP (lG i) (lG (i + 1)) (k + 1))
  have := (((minorant_poles (r₀ := lG 0) (n := 4) lEps (-1) (.inl e)).add (minorant_soft 1 sMu)).add
    (Minorant.sum fun j hj => minorant_gaussian (lC j) (a j hj).le)).le (g := lG) c m g0.ge hr (g0.le.trans hr.le) (.inl g1)
  --> this : -lC0 ≤ lEps / r ^ 2 + -1 / r + 1 * softCoulomb sMu r + ∑ j ∈ range lN, lC j * Real.exp (-lA j * r ^ 2)
  simp only [div_eq_mul_inv, vs] at this ⊢
  --> this : -lC0 ≤ lEps * (r ^ 2)⁻¹ + -1 * r⁻¹ + 1 * softCoulomb sMu r + ∑ j ∈ range lN, lC j * Real.exp (-lA j * r ^ 2)
  --> ⊢ 1 * r⁻¹ - softCoulomb sMu r ≤ ∑ s ∈ range lN, lC s * Real.exp (-lA s * r ^ 2) + lC0 + lEps * (1 * (r ^ 2)⁻¹)
  linarith

theorem nuc_le (h : Nuc.Facts) {x : Space} (hx : ∀ a, x ≠ pos a) : ∑ a ∈ range 12, nZ a * vs ‖x - pos a‖ ≤
    fld uJ cN 0 0 0 x + ∑ i ∈ range (2 * rTail), rV (i / 2) * theta i x + 34 * lC0 + lEps * ∑ a ∈ range 12, nZ a * (1 / ‖x - pos a‖ ^ 2) := by
  have m := h.2.2.1
  --> m : ∀ a < 12, ∀ s < lN, if s < lV (nZ a) then lJ a s < uJ ∧ lL a s < uN (lJ a s) ∧ uA (lJ a s) = lA s ∧ uX (lJ a s) 0 = nC0 a ∧ uX (lJ a s) 1 = nC1 a ∧ vC (uZ (lJ a s) (lL a s)) = lA s ∧ vZ (uZ (lJ a s) (lL a s)) = nC2 a else lJ a s < rTail ∧ rA (lJ a s) = lA s ∧ rX (lJ a s) 0 = nC0 a ∧ rX (lJ a s) 1 = nC1 a ∧ rX (lJ a s) 2 = nC2 a
  have z : ∑ a ∈ range 12, (nZ a : ℝ) = 34 := by norm_num [sum_range_succ, nZ]
  have e1 : fld uJ cN 0 0 0 x = ∑ a ∈ range 12, ∑ s ∈ range lN, if s < lV (nZ a) then nZ a * lC s * gau (lA s) (pos a) x else 0 := by
    simp only [fld, cN, sum_mul]
    --> ⊢ ∑ x_1 ∈ range uJ, ∑ l ∈ range (uN x_1), ∑ x_2 ∈ range 12, ∑ i ∈ range lN, (if i < lV (nZ x_2) then if lJ x_2 i = x_1 ∧ lL x_2 i = l then ↑(nZ x_2) * lC i else 0 else 0) * (term x_1 l).f 0 0 0 x = …
    rw [sum_sigma', sum_comm]
    --> ⊢ ∑ y ∈ range 12, ∑ x_1 ∈ (range uJ).sigma fun x => range (uN x), ∑ i ∈ range lN, (if i < lV (nZ y) then if lJ y i = x_1.fst ∧ lL y i = x_1.snd then ↑(nZ y) * lC i else 0 else 0) * (term x_1.fst x_1.snd).f 0 0 0 x = …
    refine sum_rcongr fun a ha => ?_
    --> a : ℕ;  ha : a < 12
    --> ⊢ ∑ x_1 ∈ …, ∑ i ∈ range lN, (if i < lV (nZ a) then if lJ a i = x_1.fst ∧ lL a i = x_1.snd then ↑(nZ a) * lC i else 0 else 0) * (term x_1.fst x_1.snd).f 0 0 0 x = …
    rw [sum_comm]
    --> ⊢ ∑ y ∈ range lN, ∑ x_1 ∈ …, (if y < lV (nZ a) then if lJ a y = x_1.fst ∧ lL a y = x_1.snd then ↑(nZ a) * lC y else 0 else 0) * (term x_1.fst x_1.snd).f 0 0 0 x = …
    refine sum_rcongr fun s hs => ?_
    --> s : ℕ;  hs : s < lN
    --> ⊢ ∑ x_1 ∈ …, (if s < lV (nZ a) then if lJ a s = x_1.fst ∧ lL a s = x_1.snd then ↑(nZ a) * lC s else 0 else 0) * (term x_1.fst x_1.snd).f 0 0 0 x = …
    have := m a ha s hs
    --> this : if s < lV (nZ a) then lJ a s < uJ ∧ lL a s < uN (lJ a s) ∧ uA (lJ a s) = lA s ∧ uX (lJ a s) 0 = nC0 a ∧ uX (lJ a s) 1 = nC1 a ∧ vC (uZ (lJ a s) (lL a s)) = lA s ∧ vZ (uZ (lJ a s) (lL a s)) = nC2 a else lJ a s < rTail ∧ rA (lJ a s) = lA s ∧ rX (lJ a s) 0 = nC0 a ∧ rX (lJ a s) 1 = nC1 a ∧ rX (lJ a s) 2 = nC2 a
    split_ifs at this ⊢
    --> h✝ : s < lV (nZ a)
    --> this : lJ a s < uJ ∧ lL a s < uN (lJ a s) ∧ uA (lJ a s) = lA s ∧ uX (lJ a s) 0 = nC0 a ∧ uX (lJ a s) 1 = nC1 a ∧ vC (uZ (lJ a s) (lL a s)) = lA s ∧ vZ (uZ (lJ a s) (lL a s)) = nC2 a
    --> ⊢ ∑ x_1 ∈ …, (if lJ a s = x_1.fst ∧ lL a s = x_1.snd then ↑(nZ a) * lC s else 0) * (term x_1.fst x_1.snd).f 0 0 0 x = …
    · obtain ⟨a1, a2, a3, a4, a5, a6, a7⟩ := this
      --> a1 : lJ a s < uJ;  a2 : lL a s < uN (lJ a s);  a3 : uA (lJ a s) = lA s;  a4 : uX (lJ a s) 0 = nC0 a
      --> a5 : uX (lJ a s) 1 = nC1 a;  a6 : vC (uZ (lJ a s) (lL a s)) = lA s
      --> a7 : vZ (uZ (lJ a s) (lL a s)) = nC2 a
      rw [sum_eq_single_of_mem ⟨lJ a s, lL a s⟩ (by simp [a1, a2]) (by rintro ⟨j, l⟩ _ n; rw [if_neg (by rintro ⟨rfl, rfl⟩; exact n rfl), zero_mul]), gau_round]
      --> ⊢ (if lJ a s = ⟨lJ a s, lL a s⟩.fst ∧ lL a s = ⟨lJ a s, lL a s⟩.snd then ↑(nZ a) * lC s else 0) * (term ⟨lJ a s, lL a s⟩.fst ⟨lJ a s, lL a s⟩.snd).f 0 0 0 x = ↑(nZ a) * lC s * (round (lA s) ((pos a).ofLp 0) ((pos a).ofLp 1) ((pos a).ofLp 2)).f 0 0 0 x
      simp [term, round, uP, vP, a3, a4, a5, a6, a7, pos, nX]
    --> h✝ : ¬s < lV (nZ a)
    --> this : lJ a s < rTail ∧ rA (lJ a s) = lA s ∧ rX (lJ a s) 0 = nC0 a ∧ rX (lJ a s) 1 = nC1 a ∧ rX (lJ a s) 2 = nC2 a
    --> ⊢ ∑ x_1 ∈ (range uJ).sigma fun x => range (uN x), 0 * (term x_1.fst x_1.snd).f 0 0 0 x = 0
    · simp
  let T (z : ℕ) (p x : Space) := ∑ s ∈ range lN, if s < lV z then 0 else z * lC s * gau (lA s) p x
  have e2 (x) : ∑ i ∈ range rTail, rV i * theta (2 * i) x = (∑ a ∈ range 12, T (nZ a) (pos a) x) / 2 := by
    simp only [rV, div_mul_eq_mul_div, ← sum_div, sum_mul]
    --> ⊢ (∑ i ∈ range rTail, ∑ x_1 ∈ range 12, ∑ i_1 ∈ range lN, (if i_1 < lV (nZ x_1) then 0 else if lJ x_1 i_1 = i then ↑(nZ x_1) * lC i_1 else 0) * theta (2 * i) x) / 2 = …
    rw [sum_comm]
    --> ⊢ (∑ y ∈ range 12, ∑ x_1 ∈ range rTail, ∑ i ∈ range lN, (if i < lV (nZ y) then 0 else if lJ y i = x_1 then ↑(nZ y) * lC i else 0) * theta (2 * x_1) x) / 2 = …
    congr 1
    --> ⊢ ∑ y ∈ range 12, … = ∑ a ∈ range 12, T (nZ a) (pos a) x
    refine sum_rcongr fun a ha => ?_
    --> a : ℕ;  ha : a < 12
    --> ⊢ ∑ x_1 ∈ range rTail, ∑ i ∈ range lN, (if i < lV (nZ a) then 0 else if lJ a i = x_1 then ↑(nZ a) * lC i else 0) * theta (2 * x_1) x = T (nZ a) (pos a) x
    rw [sum_comm]
    --> ⊢ ∑ y ∈ range lN, ∑ x_1 ∈ range rTail, (if y < lV (nZ a) then 0 else if lJ a y = x_1 then ↑(nZ a) * lC y else 0) * theta (2 * x_1) x = T (nZ a) (pos a) x
    refine sum_rcongr fun s hs => ?_
    --> s : ℕ;  hs : s < lN
    --> ⊢ ∑ x_1 ∈ range rTail, (if s < lV (nZ a) then 0 else if lJ a s = x_1 then ↑(nZ a) * lC s else 0) * theta (2 * x_1) x = if s < lV (nZ a) then 0 else ↑(nZ a) * lC s * gau (lA s) (pos a) x
    have := m a ha s hs
    --> this : if s < lV (nZ a) then lJ a s < uJ ∧ lL a s < uN (lJ a s) ∧ uA (lJ a s) = lA s ∧ uX (lJ a s) 0 = nC0 a ∧ uX (lJ a s) 1 = nC1 a ∧ vC (uZ (lJ a s) (lL a s)) = lA s ∧ vZ (uZ (lJ a s) (lL a s)) = nC2 a else lJ a s < rTail ∧ rA (lJ a s) = lA s ∧ rX (lJ a s) 0 = nC0 a ∧ rX (lJ a s) 1 = nC1 a ∧ rX (lJ a s) 2 = nC2 a
    split_ifs at this ⊢
    --> h✝ : s < lV (nZ a)
    --> this : lJ a s < uJ ∧ lL a s < uN (lJ a s) ∧ uA (lJ a s) = lA s ∧ uX (lJ a s) 0 = nC0 a ∧ uX (lJ a s) 1 = nC1 a ∧ vC (uZ (lJ a s) (lL a s)) = lA s ∧ vZ (uZ (lJ a s) (lL a s)) = nC2 a
    --> ⊢ ∑ x_1 ∈ range rTail, 0 * theta (2 * x_1) x = 0
    · simp
    --> h✝ : ¬s < lV (nZ a)
    --> this : lJ a s < rTail ∧ rA (lJ a s) = lA s ∧ rX (lJ a s) 0 = nC0 a ∧ rX (lJ a s) 1 = nC1 a ∧ rX (lJ a s) 2 = nC2 a
    --> ⊢ ∑ x_1 ∈ range rTail, (if lJ a s = x_1 then ↑(nZ a) * lC s else 0) * theta (2 * x_1) x = …
    · obtain ⟨a1, a2, a3, a4, a5⟩ := this
      --> a1 : lJ a s < rTail;  a2 : rA (lJ a s) = lA s;  a3 : rX (lJ a s) 0 = nC0 a
      --> a4 : rX (lJ a s) 1 = nC1 a;  a5 : rX (lJ a s) 2 = nC2 a
      simp [a1, theta, rpos, rP, a2, a3, a4, a5, pos, nX]
  have e3 : ∑ i ∈ range (2 * rTail), rV (i / 2) * theta i x = ∑ a ∈ range 12, T (nZ a) (pos a) x := by
    rw [sum_double]
    --> ⊢ ∑ i ∈ range rTail, (rV (2 * i / 2) * theta (2 * i) x + rV ((2 * i + 1) / 2) * theta (2 * i + 1) x) = ∑ a ∈ range 12, T (nZ a) (pos a) x
    simp only [theta_odd, show ∀ i, (2 * i + 1) / 2 = i from fun _ => by omega, show ∀ i, 2 * i / 2 = i from fun _ => by omega, sum_add_distrib, e2]
    --> ⊢ (∑ a ∈ range 12, T (nZ a) (pos a) x) / 2 + (∑ a ∈ range 12, T (nZ a) (pos a) (mir x)) / 2 = ∑ a ∈ range 12, T (nZ a) (pos a) x
    have := sum_mir fun z p => T z p x
    --> this : ∑ a ∈ range 12, T (nZ a) (mir (pos a)) x = ∑ a ∈ range 12, T (nZ a) (pos a) x
    simp only [T, gau_mir] at this ⊢
    --> this : (∑ x_1 ∈ range 12, ∑ s ∈ range lN, if s < lV (nZ x_1) then 0 else ↑(nZ x_1) * lC s * gau (lA s) (mir (pos x_1)) x) = ∑ x_1 ∈ range 12, ∑ s ∈ range lN, if s < lV (nZ x_1) then 0 else ↑(nZ x_1) * lC s * gau (lA s) (pos x_1) x
    --> ⊢ (∑ x_1 ∈ range 12, ∑ s ∈ range lN, if s < lV (nZ x_1) then 0 else ↑(nZ x_1) * lC s * gau (lA s) (pos x_1) x) / 2 + (∑ x_1 ∈ range 12, ∑ x_2 ∈ range lN, if x_2 < lV (nZ x_1) then 0 else ↑(nZ x_1) * lC x_2 * gau (lA x_2) (mir (pos x_1)) x) / 2 = ∑ x_1 ∈ range 12, ∑ s ∈ range lN, if s < lV (nZ x_1) then 0 else ↑(nZ x_1) * lC s * gau (lA s) (pos x_1) x
    linarith
  rw [e1, e3, ← z, sum_mul, mul_sum]
  --> ⊢ … ≤ (∑ a ∈ range 12, ∑ s ∈ range lN, if s < lV (nZ a) then ↑(nZ a) * lC s * gau (lA s) (pos a) x else 0) + ∑ a ∈ range 12, T (nZ a) (pos a) x + ∑ i ∈ range 12, ↑(nZ i) * lC0 + ∑ i ∈ range 12, lEps * (↑(nZ i) * (1 / ‖x - pos i‖ ^ 2))
  simp only [T, ← sum_add_distrib]
  --> ⊢ … ≤ ∑ x_1 ∈ range 12, (∑ x_2 ∈ range lN, ((if x_2 < lV (nZ x_1) then ↑(nZ x_1) * lC x_2 * gau (lA x_2) (pos x_1) x else 0) + if x_2 < lV (nZ x_1) then 0 else ↑(nZ x_1) * lC x_2 * gau (lA x_2) (pos x_1) x) + ↑(nZ x_1) * lC0 + lEps * (↑(nZ x_1) * (1 / ‖x - pos x_1‖ ^ 2)))
  refine sum_le_sum fun a _ => (mul_le_mul_of_nonneg_left (vs_le h (norm_pos_iff.2 (sub_ne_zero.2 (hx a)))) (Nat.cast_nonneg _)).trans_eq ?_
  --> a : ℕ;  x✝ : a ∈ range 12
  --> ⊢ ↑(nZ a) * (∑ s ∈ range lN, lC s * Real.exp (-lA s * ‖x - pos a‖ ^ 2) + lC0 + lEps * (1 / ‖x - pos a‖ ^ 2)) = ∑ x_1 ∈ range lN, ((if x_1 < lV (nZ a) then ↑(nZ a) * lC x_1 * gau (lA x_1) (pos a) x else 0) + if x_1 < lV (nZ a) then 0 else ↑(nZ a) * lC x_1 * gau (lA x_1) (pos a) x) + ↑(nZ a) * lC0 + lEps * (↑(nZ a) * (1 / ‖x - pos a‖ ^ 2))
  rw [mul_add, mul_add, mul_left_comm _ lEps, mul_sum]
  --> ⊢ ∑ i ∈ range lN, ↑(nZ a) * (lC i * Real.exp (-lA i * ‖x - pos a‖ ^ 2)) + ↑(nZ a) * lC0 + … = ∑ x_1 ∈ range lN, ((if x_1 < lV (nZ a) then ↑(nZ a) * lC x_1 * gau (lA x_1) (pos a) x else 0) + if x_1 < lV (nZ a) then 0 else ↑(nZ a) * lC x_1 * gau (lA x_1) (pos a) x) + ↑(nZ a) * lC0 + lEps * (↑(nZ a) * (1 / ‖x - pos a‖ ^ 2))
  congr 2
  --> ⊢ ∑ i ∈ range lN, ↑(nZ a) * (lC i * Real.exp (-lA i * ‖x - pos a‖ ^ 2)) = ∑ x_1 ∈ range lN, ((if x_1 < lV (nZ a) then ↑(nZ a) * lC x_1 * gau (lA x_1) (pos a) x else 0) + if x_1 < lV (nZ a) then 0 else ↑(nZ a) * lC x_1 * gau (lA x_1) (pos a) x)
  exact sum_congr rfl fun s _ => by unfold gau; /-> s : ℕ;  x✝ : s ∈ range lN  ⊢ ↑(nZ a) * (lC s * Real.exp (-lA s * ‖x - pos a‖ ^ 2)) = (if s < lV (nZ a) then ↑(nZ a) * lC s * Real.exp (-lA s * ‖x - pos a‖ ^ 2) else 0) + if s < lV (nZ a) then 0 else ↑(nZ a) * lC s * Real.exp (-lA s * ‖x - pos a‖ ^ 2) -/ split_ifs <;> ring

end CV
end
end

-- Module Pv
def Pv.Facts : Prop :=
  ((∀ «i» : ℕ, «i» < (Numerics.«rN») → (((0 : ℝ) ≤ (Numerics.«rT» «i»)) ∧ (((0 : ℝ) ≤ (Numerics.«rU» «i»)) ∧ ((0.0001 : ℝ) ≤ (Numerics.«rA» «i»))))) ∧ (∀ «i» : ℕ, «i» < ((2 : ℕ) * (Numerics.«rN»)) → (∀ «k» : ℕ, «k» < (3 : ℕ) → ((|(Numerics.«rP» «i» «k»)|) ≤ (96 : ℝ))))) ∧
  … (the rest restates the numerics in Lean)
section
/-! The frame covers the faces' potentials. -/
noncomputable section
open MeasureTheory QM Finset Numerics HermiteGaussian
namespace CV

def Vf (f : ℕ) (x : Space) : ℝ := fld uJ (cV f 0) 0 0 0 x + fld uJ (cV f 1) 0 0 1 x + fV f
def Lam (x : Space) : ℝ := Real.exp wL * gau wB !₂[wX 0, wX 1, wX 2] x

theorem sum_inj {ι : Type*} {s : Finset ι} {n : ℕ} {g : ℕ → ι} (h : ∀ j < n, g j ∈ s ∧ ∀ i < j, g i ≠ g j) {F : ι → ℝ}
    (h0 : ∀ i ∈ s, 0 ≤ F i) : ∑ j ∈ range n, F (g j) ≤ ∑ i ∈ s, F i := by
  classical
  rw [← sum_image (g := g) fun i hi j hj e => by
    --> i : ℕ;  hi : i ∈ ↑(range n);  j : ℕ;  hj : j ∈ ↑(range n);  e : g i = g j  ⊢ i = j
    simp only [coe_range, Set.mem_Iio] at hi hj
    --> hi : i < n;  hj : j < n
    rcases lt_trichotomy i j with l | l | l
    --> l : i < j
    exacts [absurd e ((h j hj).2 i l), l, absurd e.symm ((h i hi).2 j l)]]
  --> ⊢ ∑ x ∈ image g (range n), F x ≤ ∑ i ∈ s, F i
  exact sum_le_sum_of_subset_of_nonneg (image_subset_iff.2 fun j hj => (h j (mem_range.1 hj)).1) fun i hi _ => h0 i hi

theorem frame_covers (hb : Box.Facts) (hF : Fld.Facts) (h : Pv.Facts) (x : Space) : ∑ i ∈ range (2 * rN), rT (i / 2) * theta i x ≤ rEta ∧
    ∀ f < fK, Lam x ≤ ∑ i ∈ range (2 * rN), rU (i / 2) * theta i x + Vf f x := by
  obtain ⟨⟨h1, h2⟩, ⟨h3, h4, h5, h6, h7⟩, h8, h9, h10, -⟩ := h
  --> h1 : ∀ i < rN, 0 ≤ rT i ∧ 0 ≤ rU i ∧ 1e-4 ≤ rA i;  h2 : ∀ i < 2 * rN, ∀ k < 3, |rP i k| ≤ 96
  --> h3 : ∑ i ∈ range (2 * rN), rT (i / 2) ≤ 1000000;  h4 : 1e-6 ≤ rEta;  h5 : Real.exp wL ≤ 1000
  --> h6 : 1e-4 ≤ wB;  h7 : ∀ k < 3, |wX k| ≤ 96
  --> h8 : ∀ f < fK, ∀ n < 2, 1e-6 ≤ fV f ∧ ∑ j ∈ range uJ, ∑ l ∈ range (uN j), |cV f n j l| ≤ 10000000000
  --> h9 : ∀ b < tN 0, ∀ j < aN b, aI (aO b + j) < 2 * rN ∧ ∀ i < j, aI (aO b + i) ≠ aI (aO b + j)
  --> h10 : ∀ b < tN 0, tCh 0 b ≠ 0 ∨ leafV b = 0
  have r (i) (hi : i ∈ range (2 * rN)) := h1 (i / 2) (by rw [mem_range] at hi; /-> i : ℕ;  hi : i < 2 * rN  ⊢ i / 2 < rN -/ omega)
  --> r : ∀ i ∈ range (2 * rN), 0 ≤ rT (i / 2) ∧ 0 ≤ rU (i / 2) ∧ 1e-4 ≤ rA (i / 2)
  have a0 (i) (hi : i ∈ range (2 * rN)) : 0 ≤ rA (i / 2) := by linarith [(r i hi).2.2]
  have t0 (i) : 0 ≤ theta i x := (Real.exp_pos _).le
  have u0 (i) (hi : i ∈ range (2 * rN)) := mul_nonneg (r i hi).2.1 (t0 i)
  --> u0 : ∀ i ∈ range (2 * rN), 0 ≤ rU (i / 2) * theta i x
  have tiny {a : ℝ} {A : ℕ → ℝ} (ha : 0.0001 ≤ a) (hA : ∀ k < 3, |A k| ≤ 96) (k) : Tiny a (!₂[A 0, A 1, A 2] k) := by
    fin_cases k <;> exact ⟨ha, hA _ (by omega)⟩
  rcases cover hb 0 (by omega) x with far | ⟨⟨s⟩⟩
  --> far : Far x
  · constructor
    --> ⊢ ∑ i ∈ range (2 * rN), rT (i / 2) * theta i x ≤ rEta
    · have := sum_le_sum fun i hi => mul_le_mul_of_nonneg_left (show theta i x ≤ _ from far.gau (tiny (r i hi).2.2 (h2 i (mem_range.1 hi)))) (r i hi).1
      --> this : ∑ i ∈ range (2 * rN), rT (i / 2) * theta i x ≤ ∑ i ∈ range (2 * rN), rT (i / 2) * 1e-30
      rw [← sum_mul] at this
      --> this : ∑ i ∈ range (2 * rN), rT (i / 2) * theta i x ≤ (∑ i ∈ range (2 * rN), rT (i / 2)) * 1e-30
      linarith
    --> ⊢ ∀ f < fK, Lam x ≤ ∑ i ∈ range (2 * rN), rU (i / 2) * theta i x + Vf f x
    · intro f hf
      --> f : ℕ;  hf : f < fK
      have := mul_le_mul h5 (far.gau (tiny h6 h7)) (Real.exp_pos _).le (by norm_num)
      --> this : Real.exp wL * gau wB !₂[wX 0, wX 1, wX 2] x ≤ 1000 * 1e-30
      have b0 := abs_le.1 (fld_far (p := 0) (q := 0) (r := 0) hF le_rfl (by omega) (by omega) (by omega) far (h8 f hf 0 (by omega)).2)
      --> b0 : -1e-10 ≤ fld uJ (cV f 0) 0 0 0 x ∧ fld uJ (cV f 0) 0 0 0 x ≤ 1e-10
      have b1 := abs_le.1 (fld_far (p := 0) (q := 0) (r := 1) hF le_rfl (by omega) (by omega) (by omega) far (h8 f hf 1 (by omega)).2)
      --> b1 : -1e-10 ≤ fld uJ (cV f 1) 0 0 1 x ∧ fld uJ (cV f 1) 0 0 1 x ≤ 1e-10
      unfold Lam Vf
      --> ⊢ Real.exp wL * gau wB !₂[wX 0, wX 1, wX 2] x ≤ … + (fld uJ (cV f 0) 0 0 0 x + fld uJ (cV f 1) 0 0 1 x + fV f)
      linarith [sum_nonneg u0, (h8 f hf 0 (by omega)).1, b0.1, b1.1]
  --> s : Spot 0 x
  let g j := aI (aO s.b + j)
  have inj (j) (hj : j < aN s.b) : g j ∈ range (2 * rN) ∧ ∀ i < j, g i ≠ g j := ⟨mem_range.2 (h9 _ s.lt j hj).1, (h9 _ s.lt j hj).2⟩
  have gm (j) (hj : j ∈ range (aN s.b)) := (inj j (mem_range.1 hj)).1
  --> gm : ∀ j ∈ range (aN s.b), g j ∈ range (2 * rN)
  let U (k i j : ℕ) := upG (rA (g j / 2)) (tH 0 s.b k) (tP 0 s.b k i - rP (g j) k)
  let L (k i j : ℕ) := loG (rA (g j / 2)) (tH 0 s.b k) (tP 0 s.b k i - rP (g j) k)
  let G (k i : ℕ) := upG wB (tH 0 s.b k) (tP 0 s.b k i - wX k)
  let B (i : ℕ) := rT (i / 2) * Real.exp (-rA (i / 2) * ∑ k ∈ range 3, gap (rP i k) (tLo 0 s.b k) (tHi 0 s.b k) ^ 2)
  have z := (h10 s.b s.lt).resolve_left (not_not.2 s.leaf)
  --> z : leafV s.b = 0
  constructor
  --> ⊢ ∑ i ∈ range (2 * rN), rT (i / 2) * theta i x ≤ rEta
  · have m := s.avg_mono (F := fun x y z => ∑ j ∈ range (aN s.b), rT (g j / 2) * (U 0 x j * U 1 y j) * U 2 z j)
      (G := fun _ _ _ => rEta - (∑ i ∈ range (2 * rN), B i - ∑ j ∈ range (aN s.b), B (g j))) fun i hi j hj k hk =>
        (of_ite_zero (Nat.eq_zero_of_add_eq_zero_right (count_zero (count_zero (count_zero z hi) hj) hk))).le
    --> m : (s.avg fun x_1 y z => ∑ j ∈ range (aN s.b), rT (g j / 2) * (U 0 x_1 j * U 1 y j) * U 2 z j) ≤ s.avg fun x_1 x_2 x_3 => rEta - (∑ i ∈ range (2 * rN), B i - ∑ j ∈ range (aN s.b), B (g j))
    simp only [s.avg_sum, mul_assoc (rT _), s.avg_mul, s.avg_const] at m
    --> m : (∑ x_1 ∈ range (aN s.b), rT (g x_1 / 2) * s.avg fun i j k => U 0 i x_1 * U 1 j x_1 * U 2 k x_1) ≤ …
    have m2 : ∑ j ∈ range (aN s.b), rT (g j / 2) * theta (g j) x ≤ _ :=
      (sum_le_sum fun j hj => mul_le_mul_of_nonneg_left (s.gau_up (a0 _ (gm j hj)) (rP (g j))) (r _ (gm j hj)).1).trans m
    --> m2 : ∑ j ∈ range (aN s.b), rT (g j / 2) * theta (g j) x ≤ rEta - (∑ i ∈ range (2 * rN), B i - ∑ j ∈ range (aN s.b), B (g j))
    have := sum_inj inj (F := fun i => B i - rT (i / 2) * theta i x) fun i hi => sub_nonneg.2 (mul_le_mul_of_nonneg_left (s.gau_sup (a0 i hi) (rP i)) (r i hi).1)
    --> this : ∑ j ∈ range (aN s.b), (B (g j) - rT (g j / 2) * theta (g j) x) ≤ ∑ i ∈ range (2 * rN), (B i - rT (i / 2) * theta i x)
    simp only [sum_sub_distrib] at this
    --> this : ∑ x ∈ range (aN s.b), B (g x) - ∑ x_1 ∈ range (aN s.b), rT (g x_1 / 2) * theta (g x_1) x ≤ ∑ x ∈ range (2 * rN), B x - ∑ x_1 ∈ range (2 * rN), rT (x_1 / 2) * theta x_1 x
    linarith
  --> ⊢ ∀ f < fK, Lam x ≤ ∑ i ∈ range (2 * rN), rU (i / 2) * theta i x + Vf f x
  · intro f hf
    --> f : ℕ;  hf : f < fK
    let XY (x y j : ℕ) := g1 0 (uA j) (tG 0 s.b 0 x - uP j 0) * g1 0 (uA j) (tG 0 s.b 1 y - uP j 1)
    let W (f z j : ℕ) := ∑ l ∈ range (uN j), cV f 0 j l * g1 0 (vC (uZ j l)) (tG 0 s.b 2 z - vP (uZ j l)) + ∑ l ∈ range (uN j), cV f 1 j l * g1 1 (vC (uZ j l)) (tG 0 s.b 2 z - vP (uZ j l))
    let V (x y z : ℕ) := ∑ j ∈ range uG, XY x y j * W f z j + ∑ j ∈ range (uJ - uG), XY x y (uG + j) * W 0 z (uG + j)
    let E (x y z : ℕ) := fErr 0 s.b uJ (cV f 0) 0 0 0 + fErr 0 s.b uJ (cV f 1) 0 0 1 + Spot.bend V x y z
    have eV : (fun x y z => fNode 0 s.b uJ (cV f 0) 0 0 0 x y z + fNode 0 s.b uJ (cV f 1) 0 0 1 x y z) = V := by
      funext x y z
      --> t0 : ∀ (i : ℕ), 0 ≤ theta i x✝;  u0 : ∀ i ∈ range (2 * rN), 0 ≤ rU (i / 2) * theta i x✝
      --> s : Spot 0 x✝;  x y z : ℕ
      --> ⊢ fNode 0 s.b uJ (cV f 0) 0 0 0 x y z + fNode 0 s.b uJ (cV f 1) 0 0 1 x y z = V x y z
      rw [fNode, fNode, ← sum_add_distrib, ← sum_range_add_sum_Ico _ hF.2.1.1, sum_Ico_eq_sum_range]
      simp only [← mul_add]
      refine congrArg₂ (· + ·) rfl (sum_rcongr fun j hj => ?_)
      --> j : ℕ;  hj : j < uJ - uG
      --> ⊢ g1 0 (uA (uG + j)) (tG 0 s.b 0 x - uP (uG + j) 0) * g1 0 (uA (uG + j)) (tG 0 s.b 1 y - uP (uG + j) 1) * (∑ l ∈ range (uN (uG + j)), cV f 0 (uG + j) l * g1 0 (vC (uZ (uG + j) l)) (tG 0 s.b 2 z - vP (uZ (uG + j) l)) + ∑ l ∈ range (uN (uG + j)), cV f 1 (uG + j) l * g1 1 (vC (uZ (uG + j) l)) (tG 0 s.b 2 z - vP (uZ (uG + j) l))) = XY x y (uG + j) * W 0 z (uG + j)
      simp only [W, XY, cV, show uG + j < uJ by omega, show ¬uG + j < uG by omega, if_true, if_false]
    have b0 := (fld_near (p := 0) (q := 0) (r := 0) hF s le_rfl (cV f 0) (by omega) (by omega) (by omega)).add
      (fld_near (p := 0) (q := 0) (r := 1) hF s le_rfl (cV f 1) (by omega) (by omega) (by omega))
    --> b0 : s.Near (fld uJ (cV f 0) 0 0 0 x + fld uJ (cV f 1) 0 0 1 x) (fun i j k => fNode 0 s.b uJ (cV f 0) 0 0 0 i j k + fNode 0 s.b uJ (cV f 1) 0 0 1 i j k) (fErr 0 s.b uJ (cV f 0) 0 0 0 + fErr 0 s.b uJ (cV f 1) 0 0 1)
    rw [eV] at b0
    --> b0 : s.Near … V …
    have b1 := (abs_le.1 (show s.Close _ _ E from b0.close)).1
    --> b1 : -s.avg E ≤ fld uJ (cV f 0) 0 0 0 x + fld uJ (cV f 1) 0 0 1 x - s.avg fun i j k => V (i + 1) (j + 1) (k + 1)
    have m := s.avg_mono (F := fun x y z => Real.exp wL * (G 0 x * G 1 y * G 2 z) + E x y z)
      (G := fun x y z => ∑ j ∈ range (aN s.b), rU (g j / 2) * (L 0 x j * L 1 y j) * L 2 z j + V (x + 1) (y + 1) (z + 1) + fV f) fun i hi j hj k hk =>
        (of_ite_zero (count_zero (Nat.eq_zero_of_add_eq_zero_left (count_zero (count_zero (count_zero z hi) hj) hk)) hf)).le
    --> m : (s.avg fun x y z => Real.exp wL * (G 0 x * G 1 y * G 2 z) + E x y z) ≤ s.avg fun x_1 y z => ∑ j ∈ range (aN s.b), rU (g j / 2) * (L 0 x_1 j * L 1 y j) * L 2 z j + V (x_1 + 1) (y + 1) (z + 1) + fV f
    clear_value E V
    simp only [s.avg_add, s.avg_sum, mul_assoc (rU _), s.avg_mul, s.avg_const] at m
    --> m : (Real.exp wL * s.avg fun i j k => G 0 i * G 1 j * G 2 k) + s.avg E ≤ ((∑ x_1 ∈ range (aN s.b), rU (g x_1 / 2) * s.avg fun i j k => L 0 i x_1 * L 1 j x_1 * L 2 k x_1) + s.avg fun i j k => V (i + 1) (j + 1) (k + 1)) + fV f
    have m2 : ∑ j ∈ range (aN s.b), rU (g j / 2) * (s.avg fun x y z => L 0 x j * L 1 y j * L 2 z j) ≤ _ :=
      (sum_le_sum fun j hj => mul_le_mul_of_nonneg_left (s.gau_low (a0 _ (gm j hj)) (rP (g j))) (r _ (gm j hj)).2.1).trans (sum_inj inj u0)
    --> m2 : (∑ j ∈ range (aN s.b), rU (g j / 2) * s.avg fun x y z => L 0 x j * L 1 y j * L 2 z j) ≤ ∑ i ∈ range (2 * rN), rU (i / 2) * theta i x
    have m3 : Lam x ≤ Real.exp wL * s.avg fun x y z => G 0 x * G 1 y * G 2 z := mul_le_mul_of_nonneg_left (s.gau_up (by linarith) wX) (Real.exp_pos _).le
    unfold Vf
    --> ⊢ Lam x ≤ … + (fld uJ (cV f 0) 0 0 0 x + fld uJ (cV f 1) 0 0 1 x + fV f)
    linarith

end CV
end
end

-- Module Bas
def Bas.Facts : Prop :=
  (((Numerics.«bN») ≤ (Numerics.«bM»)) ∧ (((0 : ℝ) ≤ (Numerics.«bKap»)) ∧ (∀ «p» : ℕ, «p» < (Numerics.«bM») → (((0 : ℝ) < (Numerics.«bA» «p»)) ∧ ((Numerics.«bzA» (Numerics.«bIz» «p»)) = (Numerics.«bA» «p»)))))) ∧
  (∀ «p» : ℕ, «p» < (Numerics.«bM») → (((Numerics.«bMir» «p») < (Numerics.«bM»)) ∧ ((((Numerics.«bN») ≤ «p») ∨ ((Numerics.«bMir» «p») < (Numerics.«bN»))) ∧ (((Numerics.«bIt» (Numerics.«bMir» «p»)) = (Numerics.«bIt» «p»)) ∧ ((Numerics.«bzZ» (Numerics.«bIz» (Numerics.«bMir» «p»))) = (-(Numerics.«bzZ» (Numerics.«bIz» «p»)))))))) ∧
  True
section
/-! The basis. -/
noncomputable section
open MeasureTheory QM Finset Numerics
namespace CV

def bpos (p : ℕ) : Space := !₂[bP p 0, bP p 1, bP p 2]
def bas (p : ℕ) : Space → ℝ := gau (bA p) (bpos p)

variable (h : Bas.Facts) {p q : ℕ}

theorem bD_eq (p q) : bD p q = ‖bpos p - bpos q‖ ^ 2 := (dist3 _ _).symm

include h
theorem bN_lt (hp : p < bN) : p < bM := hp.trans_le h.1.1
theorem bA_pos (hp : p < bM) : 0 < bA p := (h.1.2.2 p hp).1
theorem nice_bas (hp : p < bM) : Nice (bas p) := nice_gau (bA_pos h hp)
theorem bS_eq (hp : p < bM) (hq : q < bM) : ∫ x, bas p x * bas q x = bS p q := by
  rw [bS, bD_eq]; /-> ⊢ ∫ (x : Space), bas p x * bas q x = ovl (bA p) (bA q) (‖bpos p - bpos q‖ ^ 2) -/ exact (gau_ovl (add_pos (bA_pos h hp) (bA_pos h hq))).2
theorem bas_mir (hp : p < bM) : gau (bA p) (mir (bpos p)) = bas (bMir p) := by
  obtain ⟨-, -, a, b⟩ := h.2.1 p hp
  --> a : bIt (bMir p) = bIt p;  b : bzZ (bIz (bMir p)) = -bzZ (bIz p)
  unfold bas
  --> ⊢ gau (bA p) (mir (bpos p)) = gau (bA (bMir p)) (bpos (bMir p))
  congr 1
  --> ⊢ bA p = bA (bMir p)
  · rw [bA, bA, a]
  --> ⊢ mir (bpos p) = bpos (bMir p)
  · ext k; /-> k : Fin 3  ⊢ (mir (bpos p)).ofLp k = (bpos (bMir p)).ofLp k -/ fin_cases k <;> simp [bpos, bP, a, b]

end CV
end
end

-- Module Cnt
def Cnt.Facts : Prop :=
  (((0 : ℝ) < Numerics.«kRest») ∧ (((Numerics.«rTail») ≤ (Numerics.«rN»)) ∧ (∀ «i» : ℕ, «i» < (Numerics.«rTail») → (((0 : ℝ) < (Numerics.«rZ» «i»)) ∧ ((0 : ℝ) ≤ (Numerics.«rV» «i»)))))) ∧
  ((∀ «s» : ℕ, «s» < (2 : ℕ) → (((Numerics.«kN» «s») ≤ (Numerics.«kH»)) ∧ … (the rest restates the numerics in Lean)
section
/-! On the basis's complement, the kinetic energy exceeds the potential. -/
noncomputable section
open MeasureTheory QM Finset Numerics
namespace CV
variable {r f : Space → ℝ} {ι : Type*}

theorem poincare {a : ℝ} (ha : 0 < a) (A : Space) (hr : Trial r) :
    a * (∫ x, gau a A x * r x ^ 2) - a / √(Real.pi / a) ^ 3 * (∫ x, gau a A x * r x) ^ 2 ≤ (∫ x, gau a A x * gradSq r x) / 2 := by
  have h := gaussian_poincare ha A 1 hr
  --> h : (2 * a * ↑1 * ∫ (x : Space), Real.exp (-a * ‖x - A‖ ^ 2) * r x ^ 2) - ∑ m ∈ shellsBelow 1, 2 * a * (↑1 - ↑(m 0) - ↑(m 1) - ↑(m 2)) * (∫ (x : Space), oscillatorState (fun x => a) A m x * Real.exp (-(a / 2) * ‖x - A‖ ^ 2) * r x) ^ 2 ≤ ∫ (x : Space), Real.exp (-a * ‖x - A‖ ^ 2) * gradSq r x
  have e (x) : oscillatorState (fun _ => a) A ![0, 0, 0] x * Real.exp (-(a / 2) * ‖x - A‖ ^ 2) * r x = √(√(a / Real.pi)) ^ 3 * (gau a A x * r x) := by
    have : gau a A x = Real.exp (-(a / 2) * (x 0 - A 0) ^ 2) * Real.exp (-(a / 2) * (x 1 - A 1) ^ 2) * Real.exp (-(a / 2) * (x 2 - A 2) ^ 2) * Real.exp (-(a / 2) * ‖x - A‖ ^ 2) := by
      simp only [gau, ← Real.exp_add, dist_sq]; congr 1; /-> ⊢ -a * ((x.ofLp 0 - A.ofLp 0) ^ 2 + (x.ofLp 1 - A.ofLp 1) ^ 2 + (x.ofLp 2 - A.ofLp 2) ^ 2) = -(a / 2) * (x.ofLp 0 - A.ofLp 0) ^ 2 + -(a / 2) * (x.ofLp 1 - A.ofLp 1) ^ 2 + -(a / 2) * (x.ofLp 2 - A.ofLp 2) ^ 2 + -(a / 2) * ((x.ofLp 0 - A.ofLp 0) ^ 2 + (x.ofLp 1 - A.ofLp 1) ^ 2 + (x.ofLp 2 - A.ofLp 2) ^ 2) -/ ring
    rw [this]
    --> ⊢ … = √√(a / Real.pi) ^ 3 * (Real.exp (-(a / 2) * (x.ofLp 0 - A.ofLp 0) ^ 2) * Real.exp (-(a / 2) * (x.ofLp 1 - A.ofLp 1) ^ 2) * Real.exp (-(a / 2) * (x.ofLp 2 - A.ofLp 2) ^ 2) * Real.exp (-(a / 2) * ‖x - A‖ ^ 2) * r x)
    simp [oscillatorState, Fin.prod_univ_three, oscillatorMode]
    ring
  --> e : ∀ (x : Space), oscillatorState (fun x => a) A ![0, 0, 0] x * Real.exp (-(a / 2) * ‖x - A‖ ^ 2) * r x = √√(a / Real.pi) ^ 3 * (gau a A x * r x)
  rw [sum_shellsBelow] at h
  --> h : … - ∑ i ∈ range 1, ∑ j ∈ range (1 - i), ∑ k ∈ range (1 - i - j), 2 * a * (↑1 - ↑(![i, j, k] 0) - ↑(![i, j, k] 1) - ↑(![i, j, k] 2)) * (∫ (x : Space), oscillatorState (fun x => a) A ![i, j, k] x * Real.exp (-(a / 2) * ‖x - A‖ ^ 2) * r x) ^ 2 ≤ …
  simp only [sum_range_one, Nat.sub_zero, e, integral_const_mul, mul_pow] at h
  --> h : … - 2 * a * (↑1 - ↑(![0, 0, 0] 0) - ↑(![0, 0, 0] 1) - ↑(![0, 0, 0] 2)) * ((√√(a / Real.pi) ^ 3) ^ 2 * (∫ (a_1 : Space), gau a A a_1 * r a_1) ^ 2) ≤ …
  rw [pow_right_comm, Real.sq_sqrt (Real.sqrt_nonneg _), ← inv_div Real.pi a, Real.sqrt_inv, inv_pow] at h
  --> h : … - … * ((√(Real.pi / a) ^ 3)⁻¹ * …) ≤ …
  simp only [Matrix.cons_val, Nat.cast_zero, Nat.cast_one] at h
  --> h : (2 * a * 1 * …) - 2 * a * (1 - 0 - 0 - 0) * … ≤ …
  rw [div_eq_mul_inv a]
  --> ⊢ … - a * (√(Real.pi / a) ^ 3)⁻¹ * … ≤ …
  unfold gau at *
  --> e : ∀ (x : Space), … = √√(a / Real.pi) ^ 3 * (Real.exp (-a * ‖x - A‖ ^ 2) * r x)
  --> h : … - 2 * a * (1 - 0 - 0 - 0) * ((√(Real.pi / a) ^ 3)⁻¹ * (∫ (a_1 : Space), Real.exp (-a * ‖a_1 - A‖ ^ 2) * r a_1) ^ 2) ≤ …
  --> ⊢ (a * ∫ (x : Space), Real.exp (-a * ‖x - A‖ ^ 2) * r x ^ 2) - a * (√(Real.pi / a) ^ 3)⁻¹ * (∫ (x : Space), Real.exp (-a * ‖x - A‖ ^ 2) * r x) ^ 2 ≤ (∫ (x : Space), Real.exp (-a * ‖x - A‖ ^ 2) * gradSq r x) / 2
  linarith

theorem cou_sum_right (hf : Rapid f) {u : ι → Space → ℝ} (s : Finset ι) (c : ι → ℝ) (h : ∀ i ∈ s, Rapid (u i)) :
    cou f (fun x => ∑ i ∈ s, c i * u i x) = ∑ i ∈ s, c i * cou f (u i) := by
  simpa using cou_sum (ρ := ![f]) univ s ![1] c (by simp [hf]) h

theorem cou_sum_left (hf : Rapid f) {u : ι → Space → ℝ} (s : Finset ι) (c : ι → ℝ) (h : ∀ i ∈ s, Rapid (u i)) :
    cou (fun x => ∑ i ∈ s, c i * u i x) f = ∑ i ∈ s, c i * cou (u i) f := by
  simpa using cou_sum (σ := ![f]) s univ c ![1] h (by simp [hf])

def kpos (h : ℕ) : Space := !₂[kX h 0, kX h 1, kX h 2]
def par (σ : ℝ) (f : Space → ℝ) (x : Space) : ℝ := f x + σ * f (mir x)
def ths (s h : ℕ) : Space → ℝ := par (kSg s) (gau (kA h) (kpos h))

theorem Nice.par (h : Nice f) (σ : ℝ) : Nice (par σ f) := h.add (h.mir.mul σ)

/-- A symmetric bilinear form. -/
structure Bil (B : (Space → ℝ) → (Space → ℝ) → ℝ) : Prop where
  comm : ∀ {f g}, Nice f → Nice g → B f g = B g f
  add : ∀ {f g r}, Nice f → Nice g → Nice r → ∀ c, B r (fun x => f x + c * g x) = B r f + c * B r g

theorem bil_cou : Bil cou := ⟨fun a b => cou_comm a.rapid b.rapid, fun a b c => cou_add a.rapid b.rapid c.rapid⟩
theorem bil_form (k : ℝ) : Bil (form₁ fun _ => k) := ⟨fun _ _ => form₁_comm, fun {f g r} a b c t => by
  --> ⊢ (form₁ (fun x => k) r fun x => f x + t * g x) = form₁ (fun x => k) r f + t * form₁ (fun x => k) r g
  rw [form₁_comm, form₁_add (by fun_prop) a.trial (b.mul t).trial c.trial, form₁_const_mul, form₁_comm (φ := f), form₁_comm (φ := g)]⟩
theorem bil_ov : Bil fun f g => ∫ x, f x * g x := ⟨fun _ _ => by simp only [mul_comm], fun a b c t => by
  --> ⊢ ∫ (x : Space), r✝ x * (fun x => f✝ x + t * g✝ x) x = (∫ (x : Space), r✝ x * f✝ x) + t * ∫ (x : Space), r✝ x * g✝ x
  simp only [mul_add, mul_left_comm _ t]
  --> ⊢ ∫ (x : Space), r✝ x * f✝ x + t * (r✝ x * g✝ x) = (∫ (x : Space), r✝ x * f✝ x) + t * ∫ (x : Space), r✝ x * g✝ x
  rw [integral_add (rr_int c.rapid a.rapid) ((rr_int c.rapid b.rapid).const_mul _), integral_const_mul]⟩

theorem Bil.four {B} (h : Bil B) (hf : Nice f) (hr : Nice r) {σ : ℝ} (hσ : σ * σ = 1) : B (par σ f) (par σ r) =
    B f r + B (fun x => f (mir x)) (fun x => r (mir x)) + σ * (B f (fun x => r (mir x)) + B (fun x => f (mir x)) r) := by
  have p := hf.par σ
  --> p : Nice (par σ f)
  unfold par at *
  --> p : Nice fun x => f x + σ * f (mir x)
  --> ⊢ (B (fun x => f x + σ * f (mir x)) fun x => r x + σ * r (mir x)) = …
  rw [h.add hr hr.mir p, h.comm p hr, h.comm p hr.mir, h.add hf hf.mir hr, h.add hf hf.mir hr.mir, h.comm hr hf, h.comm hr hf.mir, h.comm hr.mir hf, h.comm hr.mir hf.mir]
  --> ⊢ B f r + σ * B (fun x => f (mir x)) r + σ * ((B f fun x => r (mir x)) + σ * …) = (B f r + B (fun x => f (mir x)) fun x => r (mir x)) + …
  linear_combination B (fun x => f (mir x)) (fun x => r (mir x)) * hσ

theorem kSg_sq {s : ℕ} (hs : s < 2) : kSg s * kSg s = 1 := by interval_cases s <;> norm_num [kSg]

theorem Bil.ths {B} (hB : Bil B) {s h g : ℕ} (hs : s < 2) (a : 0 < kA h) (b : 0 < kA g) (F : ℝ → ℝ)
    (e : ∀ P Q, B (gau (kA h) P) (gau (kA g) Q) = F (‖P - Q‖ ^ 2)) : B (ths s h) (ths s g) = 2 * (F (kD 0 h g) + kSg s * F (kD 1 h g)) := by
  rw [CV.ths, CV.ths, hB.four (nice_gau a) (nice_gau b) (kSg_sq hs)]
  --> ⊢ (B (gau (kA h) (kpos h)) (gau (kA g) (kpos g)) + B (fun x => gau (kA h) (kpos h) (mir x)) fun x => gau (kA g) (kpos g) (mir x)) + kSg s * ((B (gau (kA h) (kpos h)) fun x => gau (kA g) (kpos g) (mir x)) + B (fun x => gau (kA h) (kpos h) (mir x)) (gau (kA g) (kpos g))) = …
  simp only [gau_mir, e]
  --> ⊢ F (‖kpos h - kpos g‖ ^ 2) + F (‖mir (kpos h) - mir (kpos g)‖ ^ 2) + kSg s * (F (‖kpos h - mir (kpos g)‖ ^ 2) + F (‖mir (kpos h) - kpos g‖ ^ 2)) = …
  have a : ‖kpos h - kpos g‖ ^ 2 = kD 0 h g := by rw [dist_sq]; /-> ⊢ ((kpos h).ofLp 0 - (kpos g).ofLp 0) ^ 2 + ((kpos h).ofLp 1 - (kpos g).ofLp 1) ^ 2 + ((kpos h).ofLp 2 - (kpos g).ofLp 2) ^ 2 = kD 0 h g -/ simp [kD, kSg, kpos]
  have b : ‖kpos h - mir (kpos g)‖ ^ 2 = kD 1 h g := by rw [dist_sq]; simp [kD, kSg, kpos]; /-> ⊢ (kX h 2 + kX g 2) ^ 2 = (kX h 2 - (1 - 2) * kX g 2) ^ 2 -/ ring
  rw [← map_sub, mir.norm_map, ← mir.norm_map (mir _ - _), map_sub, mir_mir, a, b]
  --> ⊢ F (kD 0 h g) + F (kD 0 h g) + kSg s * (F (kD 1 h g) + F (kD 1 h g)) = …
  ring

section
variable (hP : Pv.Facts) (hB : Bas.Facts) (hC : Cnt.Facts)
include hP hB hC

theorem kA_pos {h : ℕ} (hh : h < rN + kH) : 0 < kA h := by
  unfold kA
  --> ⊢ 0 < if h < rN then rA h else bA (kP (h - rN))
  split_ifs with l
  --> l : h < rN  ⊢ 0 < rA h
  · linarith [(hP.1.1 h l).2.2]
  --> l : ¬h < rN  ⊢ 0 < bA (kP (h - rN))
  · exact bA_pos hB (hC.2.1.2.1 _ (by omega))

theorem parity_bound {s : ℕ} (hs : s < 2) (hr : Nice r) (o : ∀ p < bN, form₁ (fun _ => bKap) (bas p) r = 0) :
    4 * ∑ i ∈ range (rN + kN s), (∑ g ∈ range (kLen i), kC s i g * ∫ x, ths s (kSt i + g) x * r x) ^ 2 ≤ kRest * kin (par (kSg s) r) (par (kSg s) r) := by
  have ap {h} := kA_pos hP hB hC (h := h)
  --> ap : ∀ {h : ℕ}, h < rN + kH → 0 < kA h
  obtain ⟨⟨c0, -⟩, ⟨sz, -, hq⟩, p1, p2, -⟩ := hC
  --> c0 : 0 < kRest;  sz : ∀ s < 2, kN s ≤ kH ∧ kM s ≤ kG;  hq : ∀ g < kG, kQ g < kH ∧ kP (kQ g) < bN
  --> p1 : ∀ s < 2, psd (kM s) fun i j => if i < j then 0 else two i j * ((if i = j then 1 else 0) - ∑ h ∈ range (i + 1), kL s i h * kTL s j h)
  --> p2 : ∀ s < 2, psd (rN + kN s) fun i k => if i < k then 0 else two i k * ((if i = k then kRest else 0) - ∑ g ∈ range (kLen k), kC s k g * kKC s i (kSt k + g) + ∑ j ∈ range (kM s), kO s i j * kO s k j)
  obtain ⟨s1, s2⟩ := sz s hs
  --> s1 : kN s ≤ kH;  s2 : kM s ≤ kG
  have nt {h} (hh : h < rN + kH) : Nice (ths s h) := (nice_gau (ap hh)).par _
  have qi {g} (hg : g < kG) : rN + kQ g < rN + kH := by have := (hq g hg).1; /-> this : kQ g < kH -/ omega
  have eK {h g} (hh : h < rN + kH) (hg : g < rN + kH) : cou (ths s h) (ths s g) = kK s h g := by
    wlog l : g ≤ h generalizing h g
    --> this : ∀ {h g : ℕ}, h < rN + kH → g < rN + kH → g ≤ h → cou (ths s h) (ths s g) = kK s h g
    --> l : ¬g ≤ h
    · rw [cou_comm (nt hh).rapid (nt hg).rapid, this hg hh (by omega), kK, kK, max_comm, min_comm]
    --> l : g ≤ h
    rw [bil_cou.ths hs (ap hh) (ap hg) (fun d => kV h * kV g * soft (1 / kA h + 1 / kA g) d / (2 * Real.pi)) fun _ _ => cou_gau (ap hh) (ap hg)]
    --> ⊢ 2 * (kV h * kV g * soft (1 / kA h + 1 / kA g) (kD 0 h g) / (2 * Real.pi) + kSg s * (kV h * kV g * soft (1 / kA h + 1 / kA g) (kD 1 h g) / (2 * Real.pi))) = kK s h g
    simp only [kK, max_eq_left l, min_eq_right l, kCou, not_lt.2 l, if_false]
  have eO {h g} (hh : h < rN + kH) (hg : g < rN + kH) : ∫ x, ths s h x * ths s g x = kOv s h g :=
    bil_ov.ths hs (ap hh) (ap hg) (ovl (kA h) (kA g)) fun _ _ => (gau_ovl (add_pos (ap hh) (ap hg))).2
  have eT {h g} (hh : h < rN + kH) (hg : g < rN + kH) : kin (ths s h) (ths s g) = kTk s h g :=
    (bil_form 0).ths hs (ap hh) (ap hg) (fun d => ovl (kA h) (kA g) d * kinr (kA h) (kA g) d) fun _ _ => gau_kin (ap hh) (ap hg)
  let t g := shifted bKap (ths s (rN + kQ g))
  have rt {g} (hg : g < kG) : Rapid (t g) := (nt (qi hg)).shifted _
  have eW {h g} (hh : h < rN + kH) (hg : g < kG) : cou (ths s h) (t g) = kW s h g := by
    rw [cou_shifted (nt (qi hg)) (nt hh).rapid, eO hh (qi hg), eK hh (qi hg), kW]
  have eTT {h g} (hh : h < kG) (hg : g < kG) : cou (t h) (t g) = kT s h g := by
    rw [cou_shifted (nt (qi hg)) (rt hh), int_shifted (nt (qi hh)) (nt (qi hg)).trial, cou_comm (rt hh) (nt (qi hg)).rapid, eW (qi hg) hh, eT (qi hh) (qi hg), eO (qi hh) (qi hg), kT]
  have gi {j} (hj : j < kM s) (g) (hg : g ∈ range (j + 1)) : g < kG := by rw [mem_range] at hg; /-> hg : g < j + 1 -/ omega
  have si {i} (hi : i < rN + kN s) (g) (hg : g ∈ range (kLen i)) : kSt i + g < rN + kH := by
    rw [mem_range, kLen] at hg; unfold kSt; /-> hg : g < i - rN + 1  ⊢ (if i < rN then i else rN) + g < rN + kH -/ split_ifs <;> omega
  let φ i x := ∑ g ∈ range (kLen i), kC s i g * ths s (kSt i + g) x
  let ψ j x := ∑ g ∈ range (j + 1), kL s j g * t g x
  have rφ (i) (hi : i < rN + kN s) : Rapid (φ i) := rapid_sum _ _ fun g hg => (nt (si hi g hg)).rapid
  have rψ (j) (hj : j < kM s) : Rapid (ψ j) := rapid_sum _ _ fun g hg => rt (gi hj g hg)
  have eφψ {i j} (hi : i < rN + kN s) (hj : j < kM s) : cou (φ i) (ψ j) = kO s i j := by
    rw [cou_sum_left (rψ j hj) _ _ fun g hg => (nt (si hi g hg)).rapid]
    --> ⊢ ∑ i_1 ∈ range (kLen i), kC s i i_1 * cou (ths s (kSt i + i_1)) (ψ j) = kO s i j
    refine sum_congr rfl fun g hg => ?_
    --> g : ℕ;  hg : g ∈ range (kLen i)
    --> ⊢ kC s i g * cou (ths s (kSt i + g)) (ψ j) = kC s i g * kWL s j (kSt i + g)
    rw [cou_sum_right (nt (si hi g hg)).rapid _ _ fun g hg => rt (gi hj g hg), kWL, if_pos hj]
    --> ⊢ kC s i g * ∑ i_1 ∈ range (j + 1), kL s j i_1 * cou (ths s (kSt i + g)) (t i_1) = kC s i g * ∑ g_1 ∈ range (j + 1), kL s j g_1 * kW s (kSt i + g) g_1
    congr 1
    --> ⊢ ∑ i_1 ∈ range (j + 1), kL s j i_1 * cou (ths s (kSt i + g)) (t i_1) = ∑ g_1 ∈ range (j + 1), kL s j g_1 * kW s (kSt i + g) g_1
    exact sum_congr rfl fun g' hg' => by rw [eW (si hi g hg) (gi hj g' hg')]
  have mi (f g : Space → ℝ) : ∫ x, f (mir x) * g (mir x) = ∫ x, f x * g x := int_mir fun x => f x * g x
  have fm {f g} (hf : Nice f) (hg : Nice g) : form₁ (fun _ => bKap) (fun x => f (mir x)) (fun x => g (mir x)) = form₁ (fun _ => bKap) f g := by
    rw [form_const hf.mir.trial hg.mir.trial, form_const hf.trial hg.trial, kin_mir, mi]
  --> fm : ∀ {f g : Space → ℝ}, Nice f → Nice g → (form₁ (fun x => bKap) (fun x => f (mir x)) fun x => g (mir x)) = form₁ (fun x => bKap) f g
  refine le_trans (le_of_eq ?_) (cou_bessel c0 rφ rψ (hr.par (kSg s)) (fun j hj => ?_) (psd_low (p1 s hs) (fun i hi j l => ?_) fun i hi j hj => ?_)
    (psd_low (p2 s hs) (fun i hi k l => ?_) fun i hi k hk => ?_))
  --> ⊢ … = ∑ i ∈ range (rN + kN s), (∫ (x : Space), φ i x * par (kSg s) r x) ^ 2
  · rw [mul_sum]
    --> ⊢ ∑ i ∈ range (rN + kN s), 4 * … = …
    refine sum_rcongr fun i hi => ?_
    --> i : ℕ;  hi : i < rN + kN s
    --> ⊢ 4 * (∑ g ∈ range (kLen i), kC s i g * ∫ (x : Space), ths s (kSt i + g) x * r x) ^ 2 = (∫ (x : Space), φ i x * par (kSg s) r x) ^ 2
    rw [int_sum_mul _ _ (fun g hg => (nt (si hi g hg)).rapid) (hr.par _).rapid.slow, show (4 : ℝ) = 2 ^ 2 by norm_num, ← mul_pow, mul_sum]
    --> ⊢ (∑ i_1 ∈ range (kLen i), 2 * (kC s i i_1 * ∫ (x : Space), ths s (kSt i + i_1) x * r x)) ^ 2 = (∑ i_1 ∈ range (kLen i), kC s i i_1 * ∫ (x : Space), ths s (kSt i + i_1) x * par (kSg s) r x) ^ 2
    congr 1
    --> ⊢ ∑ i_1 ∈ range (kLen i), … = ∑ i_1 ∈ range (kLen i), …
    refine sum_congr rfl fun g hg => ?_
    --> g : ℕ;  hg : g ∈ range (kLen i)
    --> ⊢ 2 * (kC s i g * ∫ (x : Space), ths s (kSt i + g) x * r x) = kC s i g * ∫ (x : Space), ths s (kSt i + g) x * par (kSg s) r x
    have n : Nice (gau (kA (kSt i + g)) (kpos (kSt i + g))) := nice_gau (ap (si hi g hg))
    unfold ths
    --> ⊢ 2 * (kC s i g * ∫ (x : Space), par (kSg s) (gau (kA (kSt i + g)) (kpos (kSt i + g))) x * r x) = kC s i g * ∫ (x : Space), par (kSg s) (gau (kA (kSt i + g)) (kpos (kSt i + g))) x * par (kSg s) r x
    generalize gau (kA (kSt i + g)) (kpos (kSt i + g)) = G at n
    --> G : Space → ℝ;  n : Nice G
    --> ⊢ 2 * (kC s i g * ∫ (x : Space), par (kSg s) G x * r x) = kC s i g * ∫ (x : Space), par (kSg s) G x * par (kSg s) r x
    have a := bil_ov.four n hr (kSg_sq hs)
    --> a : ∫ (x : Space), par (kSg s) G x * par (kSg s) r x = ((∫ (x : Space), G x * r x) + ∫ (x : Space), (fun x => G (mir x)) x * (fun x => r (mir x)) x) + kSg s * ((∫ (x : Space), G x * (fun x => r (mir x)) x) + ∫ (x : Space), (fun x => G (mir x)) x * r x)
    have b := (bil_ov.comm (n.par (kSg s)) hr).trans (bil_ov.add n n.mir hr (kSg s))
    --> b : ∫ (x : Space), par (kSg s) G x * r x = (∫ (x : Space), r x * G x) + kSg s * ∫ (x : Space), r x * (fun x => G (mir x)) x
    have c := mi (fun x => G (mir x)) r
    --> c : ∫ (x : Space), G (mir (mir x)) * r (mir x) = ∫ (x : Space), G (mir x) * r x
    simp only [mir_mir] at c
    --> c : ∫ (x : Space), G x * r (mir x) = ∫ (x : Space), G (mir x) * r x
    rw [a, b, mi, c, bil_ov.comm hr n, bil_ov.comm hr n.mir]
    --> ⊢ 2 * (kC s i g * ((∫ (x : Space), G x * r x) + kSg s * ∫ (x : Space), (fun x => G (mir x)) x * r x)) = kC s i g * (((∫ (x : Space), G x * r x) + ∫ (x : Space), G x * r x) + kSg s * ((∫ (x : Space), G (mir x) * r x) + ∫ (x : Space), (fun x => G (mir x)) x * r x))
    ring
  --> j : ℕ;  hj : j < kM s  ⊢ ∫ (x : Space), ψ j x * par (kSg s) r x = 0
  · rw [int_sum_mul _ _ (fun g hg => rt (gi hj g hg)) (hr.par _).rapid.slow]
    --> ⊢ ∑ i ∈ range (j + 1), kL s j i * ∫ (x : Space), t i x * par (kSg s) r x = 0
    refine sum_eq_zero fun g hg => mul_eq_zero_of_right _ ?_
    --> g : ℕ;  hg : g ∈ range (j + 1)  ⊢ ∫ (x : Space), t g x * par (kSg s) r x = 0
    have l := (hq g (gi hj g hg)).2
    --> l : kP (kQ g) < bN
    have l' := bN_lt hB l
    --> l' : kP (kQ g) < bM
    have n := nice_bas hB l'
    --> n : Nice (bas (kP (kQ g)))
    have e : ths s (rN + kQ g) = par (kSg s) (bas (kP (kQ g))) := by simp [ths, kA, kpos, kX, bas, bpos]
    have o2 : form₁ (fun _ => bKap) (fun x => bas (kP (kQ g)) (mir x)) r = 0 := by
      simp only [bas, gau_mir]
      --> ⊢ form₁ (fun x => bKap) (fun x => gau (bA (kP (kQ g))) (mir (bpos (kP (kQ g)))) x) r = 0
      rw [bas_mir hB l']
      --> ⊢ form₁ (fun x => bKap) (fun x => bas (bMir (kP (kQ g))) x) r = 0
      exact o _ ((hB.2.1 _ l').2.1.resolve_left (by omega))
    --> o2 : form₁ (fun x => bKap) (fun x => bas (kP (kQ g)) (mir x)) r = 0
    have c := fm n.mir hr
    --> c : (form₁ (fun x => bKap) (fun x => bas (kP (kQ g)) (mir (mir x))) fun x => r (mir x)) = form₁ (fun x => bKap) (fun x => bas (kP (kQ g)) (mir x)) r
    simp only [mir_mir] at c
    --> c : (form₁ (fun x => bKap) (fun x => bas (kP (kQ g)) x) fun x => r (mir x)) = …
    simp only [t, e]
    --> ⊢ ∫ (x : Space), shifted bKap (par (kSg s) (bas (kP (kQ g)))) x * par (kSg s) r x = 0
    rw [int_shifted (n.par _) (hr.par _).trial, ← form_const (n.par _).trial (hr.par _).trial, (bil_form _).four n hr (kSg_sq hs), fm n hr, c, o2, o _ l]
    --> ⊢ 0 + 0 + kSg s * (0 + 0) = 0
    ring
  --> i : ℕ;  hi : i < kM s;  j : ℕ;  l : j ≤ i
  --> ⊢ (if i = j then 1 else 0) - ∑ h ∈ range (i + 1), kL s i h * kTL s j h = (if i = j then 1 else 0) - cou (ψ i) (ψ j)
  · have hj := l.trans_lt hi
    --> hj : j < kM s
    rw [cou_sum_left (rψ j hj) _ _ fun g hg => rt (gi hi g hg)]
    --> ⊢ … = (if i = j then 1 else 0) - ∑ i_1 ∈ range (i + 1), kL s i i_1 * cou (t i_1) (ψ j)
    congr 1
    --> ⊢ ∑ h ∈ range (i + 1), kL s i h * kTL s j h = ∑ i_1 ∈ range (i + 1), kL s i i_1 * cou (t i_1) (ψ j)
    refine sum_congr rfl fun h hh => ?_
    --> h : ℕ;  hh : h ∈ range (i + 1)  ⊢ kL s i h * kTL s j h = kL s i h * cou (t h) (ψ j)
    rw [cou_sum_right (rt (gi hi h hh)) _ _ fun g hg => rt (gi hj g hg), kTL]
    --> ⊢ kL s i h * ∑ g ∈ range (j + 1), kL s j g * kT s h g = kL s i h * ∑ i ∈ range (j + 1), kL s j i * cou (t h) (t i)
    congr 1
    --> ⊢ ∑ g ∈ range (j + 1), kL s j g * kT s h g = ∑ i ∈ range (j + 1), kL s j i * cou (t h) (t i)
    exact sum_congr rfl fun g hg => by rw [eTT (gi hi h hh) (gi hj g hg)]
  --> i : ℕ;  hi : i < kM s;  j : ℕ;  hj : j < kM s
  --> ⊢ (if i = j then 1 else 0) - cou (ψ i) (ψ j) = (if j = i then 1 else 0) - cou (ψ j) (ψ i)
  · rw [cou_comm (rψ i hi) (rψ j hj)]; /-> ⊢ (if i = j then 1 else 0) - cou (ψ j) (ψ i) = (if j = i then 1 else 0) - cou (ψ j) (ψ i) -/ simp only [eq_comm]
  --> i : ℕ;  hi : i < rN + kN s;  k : ℕ;  l : k ≤ i
  --> ⊢ (if i = k then kRest else 0) - ∑ g ∈ range (kLen k), kC s k g * kKC s i (kSt k + g) + ∑ j ∈ range (kM s), kO s i j * kO s k j = (if i = k then kRest else 0) - cou (φ i) (φ k) + ∑ j ∈ range (kM s), cou (φ i) (ψ j) * cou (φ k) (ψ j)
  · have hk := l.trans_lt hi
    --> hk : k < rN + kN s
    congr 1
    --> ⊢ (if i = k then kRest else 0) - ∑ g ∈ range (kLen k), kC s k g * kKC s i (kSt k + g) = (if i = k then kRest else 0) - cou (φ i) (φ k)
    · rw [cou_comm (rφ i hi) (rφ k hk), cou_sum_left (rφ i hi) _ _ fun g hg => (nt (si hk g hg)).rapid]
      --> ⊢ … = (if i = k then kRest else 0) - ∑ i_1 ∈ range (kLen k), kC s k i_1 * cou (ths s (kSt k + i_1)) (φ i)
      congr 1
      --> ⊢ ∑ g ∈ range (kLen k), kC s k g * kKC s i (kSt k + g) = ∑ i_1 ∈ range (kLen k), kC s k i_1 * cou (ths s (kSt k + i_1)) (φ i)
      refine sum_congr rfl fun h hh => ?_
      --> h : ℕ;  hh : h ∈ range (kLen k)
      --> ⊢ kC s k h * kKC s i (kSt k + h) = kC s k h * cou (ths s (kSt k + h)) (φ i)
      rw [cou_sum_right (nt (si hk h hh)).rapid _ _ fun g hg => (nt (si hi g hg)).rapid, kKC, if_pos hi]
      --> ⊢ kC s k h * ∑ g ∈ range (kLen i), kC s i g * kK s (kSt k + h) (kSt i + g) = kC s k h * ∑ i_1 ∈ range (kLen i), kC s i i_1 * cou (ths s (kSt k + h)) (ths s (kSt i + i_1))
      congr 1
      --> ⊢ ∑ g ∈ range (kLen i), kC s i g * kK s (kSt k + h) (kSt i + g) = ∑ i_1 ∈ range (kLen i), kC s i i_1 * cou (ths s (kSt k + h)) (ths s (kSt i + i_1))
      exact sum_congr rfl fun g hg => by rw [eK (si hk h hh) (si hi g hg)]
    --> ⊢ ∑ j ∈ range (kM s), kO s i j * kO s k j = ∑ j ∈ range (kM s), cou (φ i) (ψ j) * cou (φ k) (ψ j)
    · exact sum_rcongr fun j hj => by rw [eφψ hi hj, eφψ hk hj]
  --> i : ℕ;  hi : i < rN + kN s;  k : ℕ;  hk : k < rN + kN s
  --> ⊢ (if i = k then kRest else 0) - cou (φ i) (φ k) + ∑ j ∈ range (kM s), cou (φ i) (ψ j) * cou (φ k) (ψ j) = (if k = i then kRest else 0) - cou (φ k) (φ i) + ∑ j ∈ range (kM s), cou (φ k) (ψ j) * cou (φ i) (ψ j)
  · rw [cou_comm (rφ i hi) (rφ k hk)]; /-> ⊢ (if i = k then kRest else 0) - cou (φ k) (φ i) + … = … -/ simp only [eq_comm, mul_comm (cou (φ i) _)]

def Pi' (p q : ℕ) : ℝ := ∑ s ∈ range 2, ∑ j ∈ range (kN s), kRf s p j * kRf s q j

theorem means_bound (hr : Nice r) (o : ∀ p < bN, form₁ (fun _ => bKap) (bas p) r = 0) :
    ∑ i ∈ range (2 * rN), rT (i / 2) * (rA (i / 2) / √(Real.pi / rA (i / 2)) ^ 3 * (∫ x, theta i x * r x) ^ 2) +
      quad bM Pi' (fun p => ∫ x, bas p x * r x) ≤ kRest * kin r r := by
  have sp {G} (n : Nice G) (σ) : ∫ x, par σ G x * r x = (∫ x, G x * r x) + σ * ∫ x, G (mir x) * r x := by
    rw [bil_ov.comm (n.par σ) hr, bil_ov.comm n hr, bil_ov.comm n.mir hr]; /-> ⊢ ∫ (x : Space), r x * par σ G x = (∫ (x : Space), r x * G x) + σ * ∫ (x : Space), r x * (fun x => G (mir x)) x -/ exact bil_ov.add n n.mir hr σ
  have b (s) (hs : s < 2) : 4 * (∑ i ∈ range rN, rT i * rA i / √(Real.pi / rA i) ^ 3 / 2 * ((∫ x, theta (2 * i) x * r x) + kSg s * ∫ x, theta (2 * i + 1) x * r x) ^ 2 +
      ∑ j ∈ range (kN s), (∑ p ∈ range bM, kRf s p j * ∫ x, bas p x * r x) ^ 2) ≤ kRest * (2 * kin r r + 2 * kSg s * kin r fun x => r (mir x)) := by
    refine (le_of_eq ?_).trans ((parity_bound hP hB hC hs hr o).trans_eq ?_)
    --> ⊢ … = 4 * ∑ i ∈ range (rN + kN s), (∑ g ∈ range (kLen i), kC s i g * ∫ (x : Space), ths s (kSt i + g) x * r x) ^ 2
    · rw [sum_range_add]
      --> ⊢ … = 4 * (∑ x ∈ range rN, (∑ g ∈ range (kLen x), kC s x g * ∫ (x_1 : Space), ths s (kSt x + g) x_1 * r x_1) ^ 2 + ∑ x ∈ range (kN s), (∑ g ∈ range (kLen (rN + x)), kC s (rN + x) g * ∫ (x_1 : Space), ths s (kSt (rN + x) + g) x_1 * r x_1) ^ 2)
      congr 2
      --> ⊢ ∑ i ∈ range rN, rT i * rA i / √(Real.pi / rA i) ^ 3 / 2 * ((∫ (x : Space), theta (2 * i) x * r x) + kSg s * ∫ (x : Space), theta (2 * i + 1) x * r x) ^ 2 = ∑ x ∈ range rN, (∑ g ∈ range (kLen x), kC s x g * ∫ (x_1 : Space), ths s (kSt x + g) x_1 * r x_1) ^ 2
      · refine sum_rcongr fun i hi => ?_
        --> i : ℕ;  hi : i < rN
        --> ⊢ … = (∑ g ∈ range (kLen i), kC s i g * ∫ (x : Space), ths s (kSt i + g) x * r x) ^ 2
        obtain ⟨t0, -, a0⟩ := hP.1.1 i hi
        --> t0 : 0 ≤ rT i;  a0 : 1e-4 ≤ rA i
        have a : 0 < rA i := by linarith
        have e : ths s i = par (kSg s) (theta (2 * i)) := by simp [ths, kA, kpos, kX, theta, rpos, hi]
        rw [kLen, Nat.sub_eq_zero_of_le hi.le, sum_range_one, kSt, kC, if_pos hi, if_pos hi, add_zero, e, sp (G := theta (2 * i)) (nice_gau (by simpa using a)), mul_pow, kV, kA, if_pos hi,
          Real.sq_sqrt (by positivity)]
        --> ⊢ … = rT i * rA i / √(Real.pi / rA i) ^ 3 / 2 * ((∫ (x : Space), theta (2 * i) x * r x) + kSg s * ∫ (x : Space), theta (2 * i) (mir x) * r x) ^ 2
        simp only [theta_odd]
      --> ⊢ ∑ j ∈ range (kN s), (∑ p ∈ range bM, kRf s p j * ∫ (x : Space), bas p x * r x) ^ 2 = ∑ x ∈ range (kN s), (∑ g ∈ range (kLen (rN + x)), kC s (rN + x) g * ∫ (x_1 : Space), ths s (kSt (rN + x) + g) x_1 * r x_1) ^ 2
      · refine sum_rcongr fun j hj => ?_
        --> j : ℕ;  hj : j < kN s
        --> ⊢ … = (∑ g ∈ range (kLen (rN + j)), kC s (rN + j) g * ∫ (x : Space), ths s (kSt (rN + j) + g) x * r x) ^ 2
        simp only [kRf, sum_mul, kLen, Nat.add_sub_cancel_left]
        --> ⊢ (∑ p ∈ range bM, ∑ i ∈ range (j + 1), ((if kP i = p then kR s j i else 0) + if bMir (kP i) = p then kR s j i * kSg s else 0) * ∫ (x : Space), bas p x * r x) ^ 2 = (∑ x ∈ range (j + 1), kC s (rN + j) x * ∫ (x_1 : Space), ths s (kSt (rN + j) + x) x_1 * r x_1) ^ 2
        rw [sum_comm]
        --> ⊢ (∑ y ∈ range (j + 1), ∑ x ∈ range bM, ((if kP y = x then kR s j y else 0) + if bMir (kP y) = x then kR s j y * kSg s else 0) * ∫ (x_1 : Space), bas x x_1 * r x_1) ^ 2 = …
        congr 1
        --> ⊢ ∑ y ∈ range (j + 1), … = ∑ x ∈ range (j + 1), …
        refine sum_rcongr fun g hg => ?_
        --> g : ℕ;  hg : g < j + 1
        --> ⊢ ∑ x ∈ range bM, ((if kP g = x then kR s j g else 0) + if bMir (kP g) = x then kR s j g * kSg s else 0) * ∫ (x_1 : Space), bas x x_1 * r x_1 = kC s (rN + j) g * ∫ (x : Space), ths s (kSt (rN + j) + g) x * r x
        have l := hC.2.1.2.1 g (by have := (hC.2.1.1 s hs).1; /-> this : kN s ≤ kH  ⊢ g < kH -/ omega)
        --> l : kP g < bM
        have e : ths s (kSt (rN + j) + g) = par (kSg s) (bas (kP g)) := by simp [ths, kSt, kA, kpos, kX, bas, bpos]
        have e2 (x) : bas (kP g) (mir x) = bas (bMir (kP g)) x := by rw [← bas_mir hB l, bas, gau_mir]
        rw [e, sp (nice_bas hB l)]
        --> ⊢ … = kC s (rN + j) g * ((∫ (x : Space), bas (kP g) x * r x) + kSg s * ∫ (x : Space), bas (kP g) (mir x) * r x)
        simp [add_mul, sum_add_distrib, l, (hB.2.1 _ l).1, kC, e2]
        --> ⊢ (kR s j g * ∫ (x : Space), bas (kP g) x * r x) + kR s j g * kSg s * ∫ (x : Space), bas (bMir (kP g)) x * r x = kR s j g * ((∫ (x : Space), bas (kP g) x * r x) + kSg s * ∫ (x : Space), bas (bMir (kP g)) x * r x)
        ring
    --> ⊢ kRest * kin (par (kSg s) r) (par (kSg s) r) = kRest * (2 * kin r r + 2 * kSg s * kin r fun x => r (mir x))
    · unfold par
      --> ⊢ (kRest * kin (fun x => r x + kSg s * r (mir x)) fun x => r x + kSg s * r (mir x)) = …
      rw [kin_add hr.trial hr.mir.trial, kin_mir, sq, kSg_sq hs]; /-> ⊢ kRest * ((kin r r + …) + 1 * kin r r) = kRest * (2 * kin r r + 2 * kSg s * kin r fun x => r (mir x)) -/ ring
  have b0 := b 0 (by omega)
  --> b0 : 4 * (∑ i ∈ range rN, rT i * rA i / √(Real.pi / rA i) ^ 3 / 2 * ((∫ (x : Space), theta (2 * i) x * r x) + kSg 0 * ∫ (x : Space), theta (2 * i + 1) x * r x) ^ 2 + ∑ j ∈ range (kN 0), (∑ p ∈ range bM, kRf 0 p j * ∫ (x : Space), bas p x * r x) ^ 2) ≤ kRest * (2 * kin r r + 2 * kSg 0 * kin r fun x => r (mir x))
  have b1 := b 1 (by omega)
  --> b1 : 4 * (∑ i ∈ range rN, rT i * rA i / √(Real.pi / rA i) ^ 3 / 2 * ((∫ (x : Space), theta (2 * i) x * r x) + kSg 1 * ∫ (x : Space), theta (2 * i + 1) x * r x) ^ 2 + ∑ j ∈ range (kN 1), (∑ p ∈ range bM, kRf 1 p j * ∫ (x : Space), bas p x * r x) ^ 2) ≤ kRest * (2 * kin r r + 2 * kSg 1 * kin r fun x => r (mir x))
  have e : ∑ i ∈ range (2 * rN), rT (i / 2) * (rA (i / 2) / √(Real.pi / rA (i / 2)) ^ 3 * (∫ x, theta i x * r x) ^ 2) =
      ∑ s ∈ range 2, ∑ i ∈ range rN, rT i * rA i / √(Real.pi / rA i) ^ 3 / 2 * ((∫ x, theta (2 * i) x * r x) + kSg s * ∫ x, theta (2 * i + 1) x * r x) ^ 2 := by
    rw [sum_double, sum_comm]
    --> ⊢ ∑ i ∈ range rN, (rT (2 * i / 2) * (rA (2 * i / 2) / √(Real.pi / rA (2 * i / 2)) ^ 3 * … ^ 2) + rT ((2 * i + 1) / 2) * (rA ((2 * i + 1) / 2) / √(Real.pi / rA ((2 * i + 1) / 2)) ^ 3 * (∫ (x : Space), theta (2 * i + 1) x * r x) ^ 2)) = ∑ y ∈ range rN, ∑ x ∈ range 2, rT y * rA y / √(Real.pi / rA y) ^ 3 / 2 * ((∫ (x : Space), theta (2 * y) x * r x) + kSg x * ∫ (x : Space), theta (2 * y + 1) x * r x) ^ 2
    refine sum_congr rfl fun i _ => ?_
    --> i : ℕ;  x✝ : i ∈ range rN
    --> ⊢ … + … = ∑ x ∈ range 2, rT i * rA i / √(Real.pi / rA i) ^ 3 / 2 * ((∫ (x : Space), theta (2 * i) x * r x) + kSg x * ∫ (x : Space), theta (2 * i + 1) x * r x) ^ 2
    simp only [sum_range_succ, sum_range_zero, kSg, show (2 * i + 1) / 2 = i by omega, show 2 * i / 2 = i by omega]
    --> ⊢ rT i * (rA i / √(Real.pi / rA i) ^ 3 * …) + rT i * (rA i / √(Real.pi / rA i) ^ 3 * …) = 0 + … * (… + (1 - 2 * ↑0) * …) ^ 2 + rT i * rA i / √(Real.pi / rA i) ^ 3 / 2 * ((∫ (x : Space), theta (2 * i) x * r x) + (1 - 2 * ↑1) * ∫ (x : Space), theta (2 * i + 1) x * r x) ^ 2
    push_cast; /-> ⊢ … = 0 + … * (… + (1 - 2 * 0) * …) ^ 2 + … * (… + (1 - 2 * 1) * …) ^ 2 -/ ring
  unfold Pi'
  --> ⊢ (… + quad bM (fun p q => ∑ s ∈ range 2, ∑ j ∈ range (kN s), kRf s p j * kRf s q j) …) ≤ kRest * kin r r
  rw [e]
  --> ⊢ (∑ s ∈ range 2, ∑ i ∈ range rN, rT i * rA i / √(Real.pi / rA i) ^ 3 / 2 * ((∫ (x : Space), theta (2 * i) x * r x) + kSg s * ∫ (x : Space), theta (2 * i + 1) x * r x) ^ 2 + …) ≤ kRest * kin r r
  simp only [quad_sum, quad_outer, ← sq]
  --> ⊢ … + ∑ x ∈ range 2, ∑ x_1 ∈ range (kN x), (∑ i ∈ range bM, kRf x i x_1 * ∫ (x : Space), bas i x * r x) ^ 2 ≤ kRest * kin r r
  rw [sum_range_succ, sum_range_one, sum_range_succ, sum_range_one]
  --> ⊢ ∑ i ∈ range rN, … * (… + kSg 0 * …) ^ 2 + ∑ i ∈ range rN, rT i * rA i / √(Real.pi / rA i) ^ 3 / 2 * ((∫ (x : Space), theta (2 * i) x * r x) + kSg 1 * ∫ (x : Space), theta (2 * i + 1) x * r x) ^ 2 + (∑ x ∈ range (kN 0), (∑ i ∈ range bM, kRf 0 i x * ∫ (x : Space), bas i x * r x) ^ 2 + ∑ x ∈ range (kN 1), (∑ i ∈ range bM, kRf 1 i x * ∫ (x : Space), bas i x * r x) ^ 2) ≤ kRest * kin r r
  rw [show kSg 0 = 1 by norm_num [kSg]] at *
  --> b0 : 4 * (∑ i ∈ range rN, … * (… + 1 * …) ^ 2 + …) ≤ kRest * (2 * kin r r + 2 * 1 * kin r fun x => r (mir x))
  --> ⊢ ∑ i ∈ range rN, … * (… + 1 * …) ^ 2 + … + … ≤ kRest * kin r r
  rw [show kSg 1 = -1 by norm_num [kSg]] at *
  --> b1 : 4 * (∑ i ∈ range rN, … * (… + -1 * …) ^ 2 + …) ≤ kRest * (2 * kin r r + 2 * -1 * kin r fun x => r (mir x))
  --> ⊢ … + ∑ i ∈ range rN, … * (… + -1 * …) ^ 2 + … ≤ kRest * kin r r
  linarith

def tail (c : ℕ → ℝ) (x : Space) : ℝ := ∑ i ∈ range (2 * rTail), c (i / 2) * rV (i / 2) * theta i x

omit hB hC in
theorem nice_theta {i : ℕ} (hi : i < 2 * rN) : Nice (theta i) := nice_gau (by linarith [(hP.1.1 (i / 2) (by omega)).2.2])

omit hB in
theorem nice_tail (c) : Nice (tail c) := nice_sum _ _ fun i hi => nice_theta hP (by have := hC.1.2.1; rw [mem_range] at hi; /-> hi : i < 2 * rTail;  this : rTail ≤ rN  ⊢ i < 2 * rN -/ omega)

omit hP hB hC in
theorem slow_Vf (hF : Fld.Facts) (f) : Slow (Vf f) := ((fld_nice hF le_rfl _ _ _ _).add (fld_nice hF le_rfl _ _ _ _)).rapid.slow.add (Slow.const _)

omit hB hC in
theorem nice_Lam : Nice Lam := (nice_gau (by linarith [hP.2.1.2.2.2.1])).mul _

omit hP hB hC in
theorem sq_int {V : Space → ℝ} (hV : Slow V) (hr : Rapid r) : HasInt (fun x => V x * r x ^ 2) (∫ x, V x * r x ^ 2) :=
  hasInt (sr_int hV (by simpa only [sq] using hr.mul_slow hr.slow))

theorem complement (hb : Box.Facts) (hF : Fld.Facts) {f : ℕ} (hf : f < fK) (hr : Nice r) (o : ∀ p < bN, form₁ (fun _ => bKap) (bas p) r = 0) :
    (∫ x, Lam x * r x ^ 2) + (∫ x, tail (fun i => 1 + rZ i) x * r x ^ 2) + quad bM Pi' (fun p => ∫ x, bas p x * r x) ≤
      kKin * kin r r + ∫ x, Vf f x * r x ^ 2 := by
  have m := means_bound hP hB hC hr o
  --> m : (∑ i ∈ range (2 * rN), rT (i / 2) * (rA (i / 2) / √(Real.pi / rA (i / 2)) ^ 3 * (∫ (x : Space), theta i x * r x) ^ 2) + quad bM Pi' fun p => ∫ (x : Space), bas p x * r x) ≤ kRest * kin r r
  have nt (i) (hi : i ∈ range (2 * rN)) := nice_theta hP (mem_range.1 hi)
  --> nt : ∀ i ∈ range (2 * rN), Nice (theta i)
  have tr := hr.trial
  --> tr : Trial r
  have rg : Rapid (gradSq r) := Rapid.gradSq tr
  have a := (HasInt.sum fun i hi => (hasInt (rr_int (nt i hi).rapid rg)).mul (rT (i / 2))).le ((hasInt rg.integrable).mul rEta) fun x => by
    --> x : Space  ⊢ ∑ i ∈ range (2 * rN), rT (i / 2) * (theta i x * gradSq r x) ≤ rEta * gradSq r x
    simp only [← mul_assoc, ← sum_mul]
    --> ⊢ (∑ i ∈ range (2 * rN), rT (i / 2) * theta i x) * gradSq r x ≤ rEta * gradSq r x
    exact mul_le_mul_of_nonneg_right (frame_covers hb hF hP x).1 (by unfold gradSq; /-> ⊢ 0 ≤ ∑ k, pd (unit k) r x ^ 2 -/ positivity)
  --> a : ∑ i ∈ range (2 * rN), rT (i / 2) * ∫ (x : Space), theta i x * gradSq r x ≤ rEta * ∫ (x : Space), gradSq r x
  have b := ((sq_int (nice_Lam hP).rapid.slow hr.rapid).add (sq_int (nice_tail hP hC fun i => 1 + rZ i).rapid.slow hr.rapid)).le
    ((HasInt.sum fun i hi => ((sq_int (nt i hi).rapid.slow hr.rapid).mul (rA (i / 2))).mul (rT (i / 2))).add (sq_int (slow_Vf hF f) hr.rapid)) fun x => by
    --> x : Space
    --> ⊢ Lam x * r x ^ 2 + … ≤ ∑ i ∈ range (2 * rN), rT (i / 2) * (rA (i / 2) * (theta i x * r x ^ 2)) + Vf f x * r x ^ 2
    simp only [← mul_assoc, ← sum_mul, ← add_mul]
    --> ⊢ (Lam x + tail (fun i => 1 + rZ i) x) * r x ^ 2 ≤ (∑ i ∈ range (2 * rN), rT (i / 2) * rA (i / 2) * theta i x + Vf f x) * r x ^ 2
    refine mul_le_mul_of_nonneg_right ?_ (sq_nonneg _)
    --> ⊢ Lam x + tail (fun i => 1 + rZ i) x ≤ ∑ i ∈ range (2 * rN), rT (i / 2) * rA (i / 2) * theta i x + Vf f x
    have := (frame_covers hb hF hP x).2 f hf
    --> this : Lam x ≤ ∑ i ∈ range (2 * rN), rU (i / 2) * theta i x + Vf f x
    simp only [rU, sub_mul, sum_sub_distrib, ite_mul, zero_mul] at this
    --> this : Lam x ≤ (∑ x_1 ∈ range (2 * rN), rT (x_1 / 2) * rA (x_1 / 2) * theta x_1 x - ∑ x_1 ∈ range (2 * rN), if x_1 / 2 < rTail then (1 + rZ (x_1 / 2)) * rV (x_1 / 2) * theta x_1 x else 0) + Vf f x
    rw [← sum_filter, show (range (2 * rN)).filter (fun i => i / 2 < rTail) = range (2 * rTail) by have := hC.1.2.1; ext; simp; omega] at this
    --> this : Lam x ≤ … - ∑ a ∈ range (2 * rTail), (1 + rZ (a / 2)) * rV (a / 2) * theta a x + Vf f x
    unfold tail
    --> ⊢ Lam x + ∑ i ∈ range (2 * rTail), (fun i => 1 + rZ i) (i / 2) * rV (i / 2) * theta i x ≤ …
    linarith
  --> b : (∫ (x : Space), Lam x * r x ^ 2) + ∫ (x : Space), tail (fun i => 1 + rZ i) x * r x ^ 2 ≤ ∑ i ∈ range (2 * rN), rT (i / 2) * (rA (i / 2) * ∫ (x : Space), theta i x * r x ^ 2) + ∫ (x : Space), Vf f x * r x ^ 2
  have c := sum_le_sum (s := range (2 * rN)) fun i hi =>
    have h := hP.1.1 (i / 2) (by rw [mem_range] at hi; omega)
    mul_le_mul_of_nonneg_left (poincare (a := rA (i / 2)) (by linarith [h.2.2]) (rpos i) tr) h.1
  --> c : ∑ i ∈ range (2 * rN), rT (i / 2) * ((rA (i / 2) * ∫ (x : Space), gau (rA (i / 2)) (rpos i) x * r x ^ 2) - rA (i / 2) / √(Real.pi / rA (i / 2)) ^ 3 * (∫ (x : Space), gau (rA (i / 2)) (rpos i) x * r x) ^ 2) ≤ ∑ i ∈ range (2 * rN), rT (i / 2) * ((∫ (x : Space), gau (rA (i / 2)) (rpos i) x * gradSq r x) / 2)
  simp only [mul_sub, sum_sub_distrib, ← mul_div_assoc (rT _) _ 2, ← sum_div] at c
  --> c : ∑ x ∈ range (2 * rN), rT (x / 2) * (rA (x / 2) * ∫ (x_1 : Space), gau (rA (x / 2)) (rpos x) x_1 * r x_1 ^ 2) - ∑ x ∈ range (2 * rN), rT (x / 2) * (rA (x / 2) / √(Real.pi / rA (x / 2)) ^ 3 * (∫ (x_1 : Space), gau (rA (x / 2)) (rpos x) x_1 * r x_1) ^ 2) ≤ (∑ i ∈ range (2 * rN), rT (i / 2) * ∫ (x : Space), …) / 2
  unfold theta at *
  --> m : (∑ i ∈ range (2 * rN), rT (i / 2) * (… * (∫ (x : Space), gau (rA (i / 2)) (rpos i) x * r x) ^ 2) + …) ≤ kRest * kin r r
  --> nt : ∀ i ∈ range (2 * rN), Nice (gau (rA (i / 2)) (rpos i))
  --> a : ∑ i ∈ range (2 * rN), rT (i / 2) * ∫ (x : Space), gau (rA (i / 2)) (rpos i) x * gradSq r x ≤ rEta * ∫ (x : Space), gradSq r x
  --> b : … ≤ ∑ i ∈ range (2 * rN), rT (i / 2) * (rA (i / 2) * ∫ (x : Space), gau (rA (i / 2)) (rpos i) x * r x ^ 2) + ∫ (x : Space), Vf f x * r x ^ 2
  rw [kRest, sub_mul] at m
  --> m : … ≤ kKin * kin r r - rEta * kin r r
  rw [kin_self tr] at m ⊢
  --> m : … ≤ kKin * ((∫ (x : Space), gradSq r x) / 2) - rEta * ((∫ (x : Space), gradSq r x) / 2)
  --> ⊢ … ≤ kKin * ((∫ (x : Space), gradSq r x) / 2) + ∫ (x : Space), Vf f x * r x ^ 2
  linarith
end

end CV
end
end

-- Module Mat
def Mat.Facts : Prop :=
  (∀ «a» : ℕ, «a» < (Numerics.«bT») → (∀ «b» : ℕ, «b» < (Numerics.«bT») → (((Numerics.«un1» (Numerics.«tri» «a» «b»)) = (max «a» «b»)) ∧ ((Numerics.«un2» (Numerics.«tri» «a» «b»)) = (min «a» «b»))))) ∧
  (∀ «p» : ℕ, «p» < (Numerics.«bM») → (((Numerics.«bIt» «p») < … (the rest restates the numerics in Lean)
section
/-! The matrices of the potentials. -/
noncomputable section
open MeasureTheory QM Finset Numerics HermiteGaussian
namespace CV

def ex1 (v : ℕ → ℝ) (t : ℝ) : ℝ := Real.exp (v 3 + 2 * v 1 * t - v 0 * t ^ 2)
def ex2 (v : ℕ → ℝ) (x : Space) : ℝ := Real.exp (v 3 + 2 * v 1 * x 0 + 2 * v 2 * x 1 - v 0 * (x 0 ^ 2 + x 1 ^ 2))

theorem ex1_add (u v : ℕ → ℝ) (t) : ex1 (fun i => u i + v i) t = ex1 u t * ex1 v t := by simp only [ex1, ← Real.exp_add]; congr 1; /-> ⊢ u 3 + v 3 + 2 * (u 1 + v 1) * t - (u 0 + v 0) * t ^ 2 = u 3 + 2 * u 1 * t - u 0 * t ^ 2 + (v 3 + 2 * v 1 * t - v 0 * t ^ 2) -/ ring
theorem ex2_add (u v : ℕ → ℝ) (t) : ex2 (fun i => u i + v i) t = ex2 u t * ex2 v t := by simp only [ex2, ← Real.exp_add]; congr 1; ring
theorem ex1_nat (a Z t : ℝ) : ex1 (nat2 a Z 0) t = Real.exp (-a * (t - Z) ^ 2) := by unfold ex1; congr 1; simp [nat2]; /-> ⊢ -(a * Z ^ 2) + 2 * (a * Z) * t - a * t ^ 2 = -(a * (t - Z) ^ 2) -/ ring
theorem ex2_nat (a X Y : ℝ) (x) : ex2 (nat2 a X Y) x = Real.exp (-a * (x 0 - X) ^ 2) * Real.exp (-a * (x 1 - Y) ^ 2) := by
  rw [ex2, ← Real.exp_add]; congr 1; simp [nat2]; /-> ⊢ -(a * (X ^ 2 + Y ^ 2)) + 2 * (a * X) * x.ofLp 0 + 2 * (a * Y) * x.ofLp 1 - a * (x.ofLp 0 ^ 2 + x.ofLp 1 ^ 2) = -(a * (x.ofLp 0 - X) ^ 2) + -(a * (x.ofLp 1 - Y) ^ 2) -/ ring

theorem line_int {c : ℝ} (hc : 0 < c) (s d k0 k1 k2 : ℝ) : HasInt (fun t : ℝ => (k0 + k1 * t + k2 * t ^ 2) * Real.exp (d + 2 * s * t - c * t ^ 2))
    (e1 c s d * (k0 + k1 * (s / c) + k2 * ((s / c) ^ 2 + 1 / (2 * c)))) := by
  have h := (moments hc (k0 + k1 * (s / c) + k2 * (s / c) ^ 2) (k1 + 2 * k2 * (s / c)) k2 0 0).mul (Real.exp (d + s * s / c))
  --> h : HasInt (fun x => Real.exp (d + s * s / c) * ((k0 + k1 * (s / c) + k2 * (s / c) ^ 2 + (k1 + 2 * k2 * (s / c)) * x + k2 * x ^ 2 + 0 * x ^ 3 + 0 * x ^ 4) * Real.exp (-c * x ^ 2))) (Real.exp (d + s * s / c) * (√(Real.pi / c) * (k0 + k1 * (s / c) + k2 * (s / c) ^ 2 + k2 * (1 / (2 * c)) + 3 * 0 * (1 / (2 * c)) ^ 2)))
  refine HasInt.congr ⟨h.1.comp_sub_right (s / c), (integral_sub_right_eq_self _ (s / c)).trans h.2⟩ (fun t => ?_) (by unfold e1; /-> ⊢ √(Real.pi / c) * Real.exp (d + s * s / c) * … = Real.exp (d + s * s / c) * (√(Real.pi / c) * (k0 + k1 * (s / c) + k2 * (s / c) ^ 2 + k2 * (1 / (2 * c)) + 3 * 0 * (1 / (2 * c)) ^ 2)) -/ ring)
  --> t : ℝ
  --> ⊢ … = Real.exp (d + s * s / c) * ((k0 + k1 * (s / c) + k2 * (s / c) ^ 2 + (k1 + 2 * k2 * (s / c)) * (t - s / c) + k2 * (t - s / c) ^ 2 + 0 * (t - s / c) ^ 3 + 0 * (t - s / c) ^ 4) * Real.exp (-c * (t - s / c) ^ 2))
  rw [show d + 2 * s * t - c * t ^ 2 = d + s * s / c + -c * (t - s / c) ^ 2 by field_simp; ring, Real.exp_add (d + _)]
  --> ⊢ (k0 + k1 * t + k2 * t ^ 2) * (Real.exp (d + s * s / c) * Real.exp (-c * (t - s / c) ^ 2)) = …
  ring

theorem plane_int {v : ℕ → ℝ} (hv : 0 < v 0) {h : ℝ → ℝ} {I : ℝ} (hh : HasInt h I) (k0 k2 X Y : ℝ) :
    HasInt (fun x : Space => (k0 + k2 * ((x 0 - X) ^ 2 + (x 1 - Y) ^ 2)) * ex2 v x * h (x 2))
      (Real.pi * (e2 (v 0) (v 1) (v 2) (v 3) * (k0 + k2 * ((v 1 / v 0 - X) ^ 2 + (v 2 / v 0 - Y) ^ 2 + 1 / v 0)) * I)) := by
  refine (((line_int hv (v 1) (v 3) (k0 + k2 * X ^ 2) (-2 * k2 * X) k2).sep (line_int hv (v 2) 0 1 0 0) hh).add
    ((line_int hv (v 1) (v 3) 1 0 0).sep (line_int hv (v 2) 0 (k2 * Y ^ 2) (-2 * k2 * Y) k2) hh)).congr (fun x => ?_) ?_
  --> x : Space  ⊢ (long)
  · rw [show ex2 v x = Real.exp (v 3 + 2 * v 1 * x 0 - v 0 * x 0 ^ 2) * Real.exp (0 + 2 * v 2 * x 1 - v 0 * x 1 ^ 2) by
      rw [ex2, ← Real.exp_add]; congr 1; /-> ⊢ v 3 + 2 * v 1 * x.ofLp 0 + 2 * v 2 * x.ofLp 1 - v 0 * (x.ofLp 0 ^ 2 + x.ofLp 1 ^ 2) = v 3 + 2 * v 1 * x.ofLp 0 - v 0 * x.ofLp 0 ^ 2 + … -/ ring]
    ring
  --> ⊢ Real.pi * … = e1 (v 0) (v 1) (v 3) * (k0 + k2 * X ^ 2 + -2 * k2 * X * (v 1 / v 0) + k2 * ((v 1 / v 0) ^ 2 + 1 / (2 * v 0))) * (e1 (v 0) (v 2) 0 * (1 + 0 * (v 2 / v 0) + 0 * ((v 2 / v 0) ^ 2 + 1 / (2 * v 0)))) * I + e1 (v 0) (v 1) (v 3) * (1 + 0 * (v 1 / v 0) + 0 * ((v 1 / v 0) ^ 2 + 1 / (2 * v 0))) * (e1 (v 0) (v 2) 0 * (k2 * Y ^ 2 + -2 * k2 * Y * (v 2 / v 0) + k2 * ((v 2 / v 0) ^ 2 + 1 / (2 * v 0)))) * I
  · have : Real.pi * e2 (v 0) (v 1) (v 2) (v 3) = e1 (v 0) (v 1) (v 3) * e1 (v 0) (v 2) 0 := by
      rw [e1, e1, mul_mul_mul_comm, Real.mul_self_sqrt (by positivity), ← Real.exp_add, e2, add_div, zero_add, add_assoc]; /-> ⊢ Real.pi * (Real.exp (v 3 + (v 1 * v 1 / v 0 + v 2 * v 2 / v 0)) / v 0) = Real.pi / v 0 * Real.exp (v 3 + (v 1 * v 1 / v 0 + v 2 * v 2 / v 0)) -/ ring
    rw [← mul_assoc, ← mul_assoc, this]; /-> ⊢ e1 (v 0) (v 1) (v 3) * e1 (v 0) (v 2) 0 * … * I = … -/ ring

theorem plane0 {v : ℕ → ℝ} (hv : 0 < v 0) {h : ℝ → ℝ} {I : ℝ} (hh : HasInt h I) :
    HasInt (fun x : Space => ex2 v x * h (x 2)) (Real.pi * (e2 (v 0) (v 1) (v 2) (v 3) * I)) :=
  (plane_int hv hh 1 0 0 0).congr (fun x => by ring) (by ring)

/-- The weight, `1 / Lam`. -/
def wgt (x : Space) : ℝ := ex2 mW x * ex1 zW (x 2)

theorem wgt_Lam (x) : wgt x * Lam x = 1 := by
  simp only [wgt, Lam, ex1, ex2, gau, ← Real.exp_add, dist_sq, Real.exp_eq_one_iff]
  --> ⊢ mW 3 + 2 * mW 1 * x.ofLp 0 + 2 * mW 2 * x.ofLp 1 - mW 0 * (x.ofLp 0 ^ 2 + x.ofLp 1 ^ 2) + (zW 3 + 2 * zW 1 * x.ofLp 2 - zW 0 * x.ofLp 2 ^ 2) + (wL + -wB * ((x.ofLp 0 - ![wX 0, wX 1, wX 2] 0) ^ 2 + (x.ofLp 1 - ![wX 0, wX 1, wX 2] 1) ^ 2 + (x.ofLp 2 - ![wX 0, wX 1, wX 2] 2) ^ 2)) = 0
  simp [mW, zW, nat2]; /-> ⊢ wB * (wX 0 ^ 2 + wX 1 ^ 2) + -(2 * (wB * wX 0) * x.ofLp 0) + -(2 * (wB * wX 1) * x.ofLp 1) + wB * (x.ofLp 0 ^ 2 + x.ofLp 1 ^ 2) + (wB * wX 2 ^ 2 - wL + -(2 * (wB * wX 2) * x.ofLp 2) + wB * x.ofLp 2 ^ 2) + (wL + -(wB * ((x.ofLp 0 - wX 0) ^ 2 + (x.ofLp 1 - wX 1) ^ 2 + (x.ofLp 2 - wX 2) ^ 2))) = 0 -/ ring

theorem wgt_pos (x) : 0 < wgt x := mul_pos (Real.exp_pos _) (Real.exp_pos _)

def Zf (f j : ℕ) (t : ℝ) : ℝ := ∑ l ∈ range (uN j), ∑ n ∈ range 2, cV f n j l * D n (vC (uZ j l)) (t - vP (uZ j l))

theorem Zf_lin (f j t) : Zf f j t = ∑ l ∈ range (uN j), (cW f j l 0 + cW f j l 1 * t) * ex1 (zU (uZ j l)) t := by
  refine sum_congr rfl fun l _ => ?_
  --> l : ℕ;  x✝ : l ∈ range (uN j)  ⊢ ∑ n ∈ range 2, cV f n j l * D n (vC (uZ j l)) (t - vP (uZ j l)) = …
  rw [show zU (uZ j l) = nat2 _ _ 0 from rfl, ex1_nat, sum_range_succ, sum_range_one]
  --> ⊢ cV f 0 j l * D 0 (vC (uZ j l)) (t - vP (uZ j l)) + cV f 1 j l * D 1 (vC (uZ j l)) (t - vP (uZ j l)) = (cW f j l 0 + cW f j l 1 * t) * Real.exp (-vC (uZ j l) * (t - vP (uZ j l)) ^ 2)
  simp only [D, hp0, hp1, cW, if_true, one_ne_zero, if_false]; /-> ⊢ cV f 0 j l * (1 * …) + cV f 1 j l * (-2 * vC (uZ j l) * (t - vP (uZ j l)) * Real.exp (-vC (uZ j l) * (t - vP (uZ j l)) ^ 2)) = (cV f 0 j l + 2 * vC (uZ j l) * vP (uZ j l) * cV f 1 j l + -2 * vC (uZ j l) * cV f 1 j l * t) * Real.exp (-vC (uZ j l) * (t - vP (uZ j l)) ^ 2) -/ ring

/-- All the facts about the faces' potentials and the basis. -/
structure Setup : Prop where
  box : Box.Facts
  fld : Fld.Facts
  pv : Pv.Facts
  bas : Bas.Facts
  cnt : Cnt.Facts
  mat : Mat.Facts

namespace Setup
variable (h : Setup) {p q j : ℕ}
include h

theorem Vf_eq (f x) : Vf f x = ∑ j ∈ range (uJ + 1), ex2 (mU j) x * Zf f j (x 2) := by
  obtain ⟨g, a, n, c⟩ := h.fld.2.1
  --> g : uG ≤ uJ;  a : uA uJ = 0;  n : uN uJ = 1;  c : vC (uZ uJ 0) = 0
  rw [sum_range_succ, Vf]
  --> ⊢ CV.fld uJ (cV f 0) 0 0 0 x + CV.fld uJ (cV f 1) 0 0 1 x + fV f = ∑ x_1 ∈ range uJ, ex2 (mU x_1) x * Zf f x_1 (x.ofLp 2) + ex2 (mU uJ) x * Zf f uJ (x.ofLp 2)
  congr 1
  --> ⊢ CV.fld uJ (cV f 0) 0 0 0 x + CV.fld uJ (cV f 1) 0 0 1 x = ∑ x_1 ∈ range uJ, ex2 (mU x_1) x * Zf f x_1 (x.ofLp 2)
  · simp only [CV.fld, ← sum_add_distrib]
    --> ⊢ ∑ x_1 ∈ range uJ, ∑ x_2 ∈ range (uN x_1), (cV f 0 x_1 x_2 * (term x_1 x_2).f 0 0 0 x + cV f 1 x_1 x_2 * (term x_1 x_2).f 0 0 1 x) = …
    refine sum_congr rfl fun j _ => ?_
    --> j : ℕ;  x✝ : j ∈ range uJ
    --> ⊢ ∑ x_1 ∈ range (uN j), (cV f 0 j x_1 * (term j x_1).f 0 0 0 x + cV f 1 j x_1 * (term j x_1).f 0 0 1 x) = ex2 (mU j) x * Zf f j (x.ofLp 2)
    rw [Zf, mul_sum]
    --> ⊢ … = ∑ i ∈ range (uN j), ex2 (mU j) x * ∑ n ∈ range 2, cV f n j i * D n (vC (uZ j i)) (x.ofLp 2 - vP (uZ j i))
    refine sum_congr rfl fun l _ => ?_
    --> l : ℕ;  x✝ : l ∈ range (uN j)
    --> ⊢ cV f 0 j l * (term j l).f 0 0 0 x + cV f 1 j l * (term j l).f 0 0 1 x = ex2 (mU j) x * ∑ n ∈ range 2, cV f n j l * D n (vC (uZ j l)) (x.ofLp 2 - vP (uZ j l))
    rw [show mU j = nat2 _ _ _ from rfl, ex2_nat, sum_range_succ, sum_range_one]
    --> ⊢ … = Real.exp (-uA j * (x.ofLp 0 - uP j 0) ^ 2) * Real.exp (-uA j * (x.ofLp 1 - uP j 1) ^ 2) * (cV f 0 j l * D 0 (vC (uZ j l)) (x.ofLp 2 - vP (uZ j l)) + cV f 1 j l * D 1 (vC (uZ j l)) (x.ofLp 2 - vP (uZ j l)))
    simp only [Gs.f, term, D_zero]; /-> ⊢ cV f 0 j l * (… * Real.exp (-vC (uZ j l) * (x.ofLp 2 - vP (uZ j l)) ^ 2)) + cV f 1 j l * (Real.exp (-uA j * (x.ofLp 0 - uP j 0) ^ 2) * Real.exp (-uA j * (x.ofLp 1 - uP j 1) ^ 2) * …) = Real.exp (-uA j * (x.ofLp 0 - uP j 0) ^ 2) * Real.exp (-uA j * (x.ofLp 1 - uP j 1) ^ 2) * (cV f 0 j l * Real.exp (-vC (uZ j l) * (x.ofLp 2 - vP (uZ j l)) ^ 2) + cV f 1 j l * D 1 (vC (uZ j l)) (x.ofLp 2 - vP (uZ j l))) -/ ring
  --> ⊢ fV f = ex2 (mU uJ) x * Zf f uJ (x.ofLp 2)
  · rw [show mU uJ = nat2 _ _ _ from rfl, ex2_nat]
    --> ⊢ fV f = Real.exp (-uA uJ * (x.ofLp 0 - uP uJ 0) ^ 2) * Real.exp (-uA uJ * (x.ofLp 1 - uP uJ 1) ^ 2) * Zf f uJ (x.ofLp 2)
    simp [Zf, a, n, c, sum_range_succ, D, hp0, hp1, cV]

theorem uA_nonneg (hj : j < uJ + 1) : 0 ≤ uA j := h.mat.2.2.2.1.2 j hj

theorem vC_nonneg (hj : j < uJ + 1) {l : ℕ} (hl : l < uN j) : 0 ≤ vC (uZ j l) := (h.mat.2.2.2.1.1 j hj l hl).2

theorem za (hp : p < bM) : bzA (bIz p) = btA (bIt p) := (h.bas.1.2.2 p hp).2
theorem big (hp : p < bM) : wB < btA (bIt p) := (h.mat.2.1 p hp).2.2
theorem wB_pos : 0 < wB := by linarith [h.pv.2.1.2.2.2.1]

theorem bas_eq (hp : p < bM) (x) : CV.bas p x = ex2 (mB (bIt p)) x * ex1 (zB (bIz p)) (x 2) := by
  rw [show mB _ = nat2 _ _ _ from rfl, ex2_nat, show zB _ = nat2 _ _ 0 from rfl, ex1_nat, h.za hp, CV.bas, Spot.gau_split]
  --> ⊢ Real.exp (-bA p * (x.ofLp 0 - (bpos p).ofLp 0) ^ 2) * Real.exp (-bA p * (x.ofLp 1 - (bpos p).ofLp 1) ^ 2) * Real.exp (-bA p * (x.ofLp 2 - (bpos p).ofLp 2) ^ 2) = Real.exp (-btA (bIt p) * (x.ofLp 0 - btX (bIt p) 0) ^ 2) * Real.exp (-btA (bIt p) * (x.ofLp 1 - btX (bIt p) 1) ^ 2) * Real.exp (-btA (bIt p) * (x.ofLp 2 - bzZ (bIz p)) ^ 2)
  rfl

theorem pair_sum {a b : ℕ} (ha : a < bT) (hb : b < bT) (F : ℕ → ℝ) : F (un1 (tri a b)) + F (un2 (tri a b)) = F a + F b := by
  rw [(h.mat.1 a ha b hb).1, (h.mat.1 a ha b hb).2]
  --> ⊢ F (max a b) + F (min a b) = F a + F b
  rcases le_total a b with l | l <;> simp [l, add_comm]

theorem mP_eq (hp : p < bM) (hq : q < bM) (i) : mP (tri (bIt p) (bIt q)) i = mB (bIt p) i + mB (bIt q) i :=
  h.pair_sum (h.mat.2.1 p hp).1 (h.mat.2.1 q hq).1 (mB · i)

theorem zP_eq (hp : p < bM) (hq : q < bM) (i) : zP (tri (bIz p) (bIz q)) i = zB (bIz p) i + zB (bIz q) i :=
  h.pair_sum (h.mat.2.1 p hp).2.1 (h.mat.2.1 q hq).2.1 (zB · i)

theorem mP_pos (hp : p < bM) (hq : q < bM) : wB < mP (tri (bIt p) (bIt q)) 0 := by
  rw [h.mP_eq hp hq]; change _ < btA _ + btA _; /-> ⊢ wB < btA (bIt p) + btA (bIt q) -/ linarith [h.big hp, h.big hq, h.wB_pos]

theorem zP_pos (hp : p < bM) (hq : q < bM) : wB < zP (tri (bIz p) (bIz q)) 0 := by
  rw [h.zP_eq hp hq]; change _ < bzA _ + bzA _; /-> ⊢ wB < bzA (bIz p) + bzA (bIz q) -/ linarith [h.big hp, h.big hq, h.wB_pos, h.za hp, h.za hq]

omit h in theorem mW0 : mW 0 = -wB := rfl
omit h in theorem zW0 : zW 0 = -wB := by simp [zW, nat2]

theorem z3V_int (f) (w) {m : ℕ} (hm : m ≤ 1) (hp : p < bM) (hq : q < bM) (hj : j < uJ + 1) :
    HasInt (fun t => Zf f j t * (D (2 * m) (bzA (bIz p)) (t - bzZ (bIz p)) * ex1 (fun i => zB (bIz q) i + if w = 0 then 0 else zW i) t))
      (z3V f w m (bIz p) (bIz q) j) := by
  refine (HasInt.sum (s := range (uN j)) fun l hl => HasInt.sum (s := range 2) fun n hn =>
    (j1_spec (n := 2 * m) (m := n) (by omega) (mem_range.1 hn).le (a := bzA (bIz p)) (b := vC (uZ j l)) (c := zB (bIz q) 0 + if w = 0 then 0 else zW 0)
      (bzZ (bIz p)) (vP (uZ j l)) (zB (bIz q) 1 + if w = 0 then 0 else zW 1) (zB (bIz q) 3 + if w = 0 then 0 else zW 3) ?_).mul (cV f n j l)).congr (fun t => ?_) rfl
  --> l : ℕ;  hl : l ∈ range (uN j);  n : ℕ;  hn : n ∈ range 2
  --> ⊢ 0 < bzA (bIz p) + vC (uZ j l) + (zB (bIz q) 0 + if w = 0 then 0 else zW 0)
  · rw [zW0, show zB (bIz q) 0 = bzA _ from rfl, h.za hp, h.za hq]
    --> ⊢ 0 < btA (bIt p) + vC (uZ j l) + (btA (bIt q) + if w = 0 then 0 else -wB)
    split_ifs <;> linarith [h.big hp, h.big hq, h.wB_pos, h.vC_nonneg hj (mem_range.1 hl)]
  --> t : ℝ
  --> ⊢ … = ∑ i ∈ range (uN j), ∑ i_1 ∈ range 2, cV f i_1 j i * (D (2 * m) (bzA (bIz p)) (t - bzZ (bIz p)) * D i_1 (vC (uZ j i)) (t - vP (uZ j i)) * Real.exp ((zB (bIz q) 3 + if w = 0 then 0 else zW 3) + 2 * (zB (bIz q) 1 + if w = 0 then 0 else zW 1) * t - (zB (bIz q) 0 + if w = 0 then 0 else zW 0) * t ^ 2))
  · simp only [Zf, sum_mul, ex1]
    --> ⊢ ∑ x ∈ range (uN j), ∑ i ∈ range 2, cV f i j x * D i (vC (uZ j x)) (t - vP (uZ j x)) * (… * …) = ∑ i ∈ range (uN j), ∑ i_1 ∈ range 2, cV f i_1 j i * (D (2 * m) (bzA (bIz p)) (t - bzZ (bIz p)) * D i_1 (vC (uZ j i)) (t - vP (uZ j i)) * Real.exp ((zB (bIz q) 3 + if w = 0 then 0 else zW 3) + 2 * (zB (bIz q) 1 + if w = 0 then 0 else zW 1) * t - (zB (bIz q) 0 + if w = 0 then 0 else zW 0) * t ^ 2))
    exact sum_congr rfl fun _ _ => sum_congr rfl fun _ _ => by ring

theorem mV_gen (f) (w) {m : ℕ} (hm : m ≤ 1) (hp : p < bM) (hq : q < bM) :
    HasInt (fun x => Vf f x * (ex2 (mB (bIt p)) x * D (2 * m) (bzA (bIz p)) (x 2 - bzZ (bIz p)) * CV.bas q x * if w = 0 then 1 else wgt x)) (mV f w m p q) := by
  refine (HasInt.sum (s := range (uJ + 1)) fun j hj => plane0 (v := fun i => mP (tri (bIt p) (bIt q)) i + mU j i + if w = 0 then 0 else mW i) ?_
    (h.z3V_int f w hm hp hq (mem_range.1 hj))).congr (fun x => ?_) (mul_sum _ _ _)
  --> j : ℕ;  hj : j ∈ range (uJ + 1)
  --> ⊢ 0 < mP (tri (bIt p) (bIt q)) 0 + mU j 0 + if w = 0 then 0 else mW 0
  · have : 0 ≤ mU j 0 := h.uA_nonneg (mem_range.1 hj)
    simp only [mW0]
    --> ⊢ 0 < mP (tri (bIt p) (bIt q)) 0 + mU j 0 + if w = 0 then 0 else -wB
    split_ifs <;> linarith [h.mP_pos hp hq, h.wB_pos]
  --> x : Space
  --> ⊢ … = ∑ i ∈ range (uJ + 1), ex2 (fun i_1 => mP (tri (bIt p) (bIt q)) i_1 + mU i i_1 + if w = 0 then 0 else mW i_1) x * (Zf f i (x.ofLp 2) * (D (2 * m) (bzA (bIz p)) (x.ofLp 2 - bzZ (bIz p)) * ex1 (fun i => zB (bIz q) i + if w = 0 then 0 else zW i) (x.ofLp 2)))
  · rw [h.Vf_eq, sum_mul, h.bas_eq hq]
    --> ⊢ ∑ i ∈ range (uJ + 1), ex2 (mU i) x * Zf f i (x.ofLp 2) * (… * (ex2 (mB (bIt q)) x * ex1 (zB (bIz q)) (x.ofLp 2)) * if w = 0 then 1 else wgt x) = …
    refine sum_congr rfl fun j _ => ?_
    --> j : ℕ;  x✝ : j ∈ range (uJ + 1)
    --> ⊢ ex2 (mU j) x * Zf f j (x.ofLp 2) * … = ex2 (fun i => mP (tri (bIt p) (bIt q)) i + mU j i + if w = 0 then 0 else mW i) x * (Zf f j (x.ofLp 2) * …)
    by_cases hw : w = 0 <;> simp only [hw, if_true, if_false, add_zero, h.mP_eq hp hq, ex1_add, ex2_add, wgt] <;> ring

omit h in theorem D_zB (z t) : D (2 * 0) (bzA z) (t - bzZ z) = ex1 (zB z) t := (D_zero _ _).trans (ex1_nat _ _ _).symm

theorem mV_int (f) (hp : p < bM) (hq : q < bM) : HasInt (fun x => Vf f x * (CV.bas p x * CV.bas q x)) (mV f 0 0 p q) :=
  (h.mV_gen f 0 (by omega) hp hq).congr (fun x => by rw [D_zB, h.bas_eq hp, if_pos rfl, mul_one]) rfl

theorem mVw_int (f) (hp : p < bM) (hq : q < bM) : HasInt (fun x => wgt x * (CV.bas p x * (Vf f x * CV.bas q x))) (mV f 1 0 p q) :=
  (h.mV_gen f 1 (by omega) hp hq).congr (fun x => by rw [D_zB, h.bas_eq hp, if_neg one_ne_zero]; ring) rfl

theorem mVLap_int (f) (hp : p < bM) (hq : q < bM) : HasInt (fun x => wgt x * (lap (CV.bas p) x * (Vf f x * CV.bas q x))) (mVLap f p q) := by
  refine ((HasInt.sum (s := range (uJ + 1)) fun j hj => plane_int (v := fun i => mP (tri (bIt p) (bIt q)) i + mU j i + mW i) ?_
    (h.z3V_int f 1 (m := 0) (by omega) hp hq (mem_range.1 hj)) (-4 * btA (bIt p)) (4 * btA (bIt p) ^ 2) (btX (bIt p) 0) (btX (bIt p) 1)).add
      (h.mV_gen f 1 le_rfl hp hq)).congr (fun x => ?_) ?_
  --> j : ℕ;  hj : j ∈ range (uJ + 1)  ⊢ 0 < mP (tri (bIt p) (bIt q)) 0 + mU j 0 + mW 0
  · have : 0 ≤ mU j 0 := h.uA_nonneg (mem_range.1 hj)
    simp only [mW0]
    --> ⊢ 0 < mP (tri (bIt p) (bIt q)) 0 + mU j 0 + -wB
    linarith [h.mP_pos hp hq]
  --> x : Space  ⊢ (long)
  · have e : lap (CV.bas p) x = (-4 * btA (bIt p) + 4 * btA (bIt p) ^ 2 * ((x 0 - btX (bIt p) 0) ^ 2 + (x 1 - btX (bIt p) 1) ^ 2)) * ex2 (mB (bIt p)) x *
        D (2 * 0) (bzA (bIz p)) (x 2 - bzZ (bIz p)) + ex2 (mB (bIt p)) x * D (2 * 1) (bzA (bIz p)) (x 2 - bzZ (bIz p)) := by
      rw [show CV.bas p = (round (btA (bIt p)) (btX (bIt p) 0) (btX (bIt p) 1) (bzZ (bIz p))).f 0 0 0 from gau_round _ _, Gs.lap, show mB _ = nat2 _ _ _ from rfl, ex2_nat, h.za hp]
      simp only [Gs.f, round, D, mul_zero, mul_one, hp0, hp2]; ring
    rw [e, add_mul _ _ (Vf f x * _), mul_add (wgt x), if_neg one_ne_zero]
    congr 1
    · rw [h.Vf_eq, h.bas_eq hq, sum_mul, mul_sum, mul_sum]
      refine sum_congr rfl fun j _ => ?_
      --> j : ℕ;  x✝ : j ∈ range (uJ + 1)  ⊢ (long)
      simp only [one_ne_zero, if_false, h.mP_eq hp hq, ex1_add, ex2_add, wgt]; ring
    --> ⊢ wgt x * (ex2 (mB (bIt p)) x * D (2 * 1) (bzA (bIz p)) (x.ofLp 2 - bzZ (bIz p)) * (Vf f x * CV.bas q x)) = Vf f x * (ex2 (mB (bIt p)) x * D (2 * 1) (bzA (bIz p)) (x.ofLp 2 - bzZ (bIz p)) * CV.bas q x * wgt x)
    · ring
  · rw [mVLap, mul_sum]
    congr 1
    refine sum_congr rfl fun j _ => ?_
    --> j : ℕ;  x✝ : j ∈ range (uJ + 1)  ⊢ (long)
    simp only [m3T, m3, one_ne_zero, if_false]; ring

theorem mTail_int (hp : p < bM) (hq : q ≤ p) : HasInt (fun x => tail (fun i => 1 + 1 / rZ i) x * (CV.bas p x * CV.bas q x)) (mTail p q) := by
  have hq' := hq.trans_lt hp
  --> hq' : q < bM
  have a (j) (hj : j ∈ range (2 * rTail)) : 0 < rA (j / 2) := by
    linarith [(h.pv.1.1 (j / 2) (by have := h.cnt.1.2.1; rw [mem_range] at hj; omega)).2.2]
  refine (HasInt.sum (s := range (2 * rTail)) fun j hj => plane0 (v := fun i => mP (tri (bIt p) (bIt q)) i + mR (j / 2) i)
    (add_pos (h.wB_pos.trans (h.mP_pos hp hq')) (a j hj))
    (h := fun t => (1 + 1 / rZ (j / 2)) * rV (j / 2) * ex1 (fun i => zP (tri (bIz p) (bIz q)) i + nat2 (rA (j / 2)) (rP j 2) 0 i) t) (I := zT (tri (bIz p) (bIz q)) j)
    (HasInt.mul ((line_int (add_pos (h.wB_pos.trans (h.zP_pos hp hq')) (a j hj)) (zP (tri (bIz p) (bIz q)) 1 + nat2 (rA (j / 2)) (rP j 2) 0 1)
      (zP (tri (bIz p) (bIz q)) 3 + nat2 (rA (j / 2)) (rP j 2) 0 3) 1 0 0).congr (fun t => ?_) ?_) _)).congr (fun x => ?_) ?_
  --> j : ℕ;  hj : j ∈ range (2 * rTail);  t : ℝ
  --> ⊢ ex1 (fun i => zP (tri (bIz p) (bIz q)) i + nat2 (rA (j / 2)) (rP j 2) 0 i) t = (1 + 0 * t + 0 * t ^ 2) * Real.exp (zP (tri (bIz p) (bIz q)) 3 + nat2 (rA (j / 2)) (rP j 2) 0 3 + 2 * (zP (tri (bIz p) (bIz q)) 1 + nat2 (rA (j / 2)) (rP j 2) 0 1) * t - (zP (tri (bIz p) (bIz q)) 0 + rA (j / 2)) * t ^ 2)
  · simp only [zero_mul, add_zero, one_mul]; /-> ⊢ ex1 (fun i => zP (tri (bIz p) (bIz q)) i + nat2 (rA (j / 2)) (rP j 2) 0 i) t = Real.exp (zP (tri (bIz p) (bIz q)) 3 + nat2 (rA (j / 2)) (rP j 2) 0 3 + 2 * (zP (tri (bIz p) (bIz q)) 1 + nat2 (rA (j / 2)) (rP j 2) 0 1) * t - (zP (tri (bIz p) (bIz q)) 0 + rA (j / 2)) * t ^ 2) -/ rfl
  --> j : ℕ;  hj : j ∈ range (2 * rTail)  ⊢ (long)
  · simp only [zero_mul, add_zero, mul_one]; /-> ⊢ e1 (zP (tri (bIz p) (bIz q)) 0 + nat2 (rA (j / 2)) (rP j 2) 0 0) (zP (tri (bIz p) (bIz q)) 1 + nat2 (rA (j / 2)) (rP j 2) 0 1) (zP (tri (bIz p) (bIz q)) 3 + nat2 (rA (j / 2)) (rP j 2) 0 3) = e1 (zP (tri (bIz p) (bIz q)) 0 + rA (j / 2)) (zP (tri (bIz p) (bIz q)) 1 + nat2 (rA (j / 2)) (rP j 2) 0 1) (zP (tri (bIz p) (bIz q)) 3 + nat2 (rA (j / 2)) (rP j 2) 0 3) -/ rfl
  --> x : Space
  --> ⊢ … = ∑ i ∈ range (2 * rTail), ex2 (fun i_1 => mP (tri (bIt p) (bIt q)) i_1 + mR (i / 2) i_1) x * ((1 + 1 / rZ (i / 2)) * rV (i / 2) * ex1 (fun i_1 => zP (tri (bIz p) (bIz q)) i_1 + nat2 (rA (i / 2)) (rP i 2) 0 i_1) (x.ofLp 2))
  · rw [tail, sum_mul, h.bas_eq hp, h.bas_eq hq']
    --> ⊢ ∑ i ∈ range (2 * rTail), (1 + 1 / rZ (i / 2)) * rV (i / 2) * theta i x * (ex2 (mB (bIt p)) x * ex1 (zB (bIz p)) (x.ofLp 2) * (ex2 (mB (bIt q)) x * ex1 (zB (bIz q)) (x.ofLp 2))) = …
    refine sum_congr rfl fun j _ => ?_
    --> j : ℕ;  x✝ : j ∈ range (2 * rTail)
    --> ⊢ (1 + 1 / rZ (j / 2)) * rV (j / 2) * theta j x * … = ex2 (fun i => mP (tri (bIt p) (bIt q)) i + mR (j / 2) i) x * ((1 + 1 / rZ (j / 2)) * rV (j / 2) * ex1 (fun i => zP (tri (bIz p) (bIz q)) i + nat2 (rA (j / 2)) (rP j 2) 0 i) (x.ofLp 2))
    have e : theta j x = ex2 (mR (j / 2)) x * ex1 (nat2 (rA (j / 2)) (rP j 2) 0) (x 2) := by
      rw [show mR _ = nat2 _ _ _ from rfl, ex2_nat, ex1_nat, theta, Spot.gau_split]
      --> ⊢ Real.exp (-rA (j / 2) * (x.ofLp 0 - (rpos j).ofLp 0) ^ 2) * Real.exp (-rA (j / 2) * (x.ofLp 1 - (rpos j).ofLp 1) ^ 2) * Real.exp (-rA (j / 2) * (x.ofLp 2 - (rpos j).ofLp 2) ^ 2) = Real.exp (-rA (j / 2) * (x.ofLp 0 - rP (2 * (j / 2)) 0) ^ 2) * Real.exp (-rA (j / 2) * (x.ofLp 1 - rP (2 * (j / 2)) 1) ^ 2) * Real.exp (-rA (j / 2) * (x.ofLp 2 - rP j 2) ^ 2)
      simp [rpos, rP]
    simp only [h.mP_eq hp hq', h.zP_eq hp hq', ex1_add, ex2_add, e]; /-> ⊢ (1 + 1 / rZ (j / 2)) * rV (j / 2) * (ex2 (mR (j / 2)) x * ex1 (nat2 (rA (j / 2)) (rP j 2) 0) (x.ofLp 2)) * … = ex2 (mB (bIt p)) x * ex2 (mB (bIt q)) x * ex2 (mR (j / 2)) x * ((1 + 1 / rZ (j / 2)) * rV (j / 2) * (ex1 (zB (bIz p)) (x.ofLp 2) * ex1 (zB (bIz q)) (x.ofLp 2) * ex1 (nat2 (rA (j / 2)) (rP j 2) 0) (x.ofLp 2))) -/ ring
  --> ⊢ mTail p q = ∑ i ∈ range (2 * rTail), Real.pi * (e2 (mP (tri (bIt p) (bIt q)) 0 + mR (i / 2) 0) (mP (tri (bIt p) (bIt q)) 1 + mR (i / 2) 1) (mP (tri (bIt p) (bIt q)) 2 + mR (i / 2) 2) (mP (tri (bIt p) (bIt q)) 3 + mR (i / 2) 3) * zT (tri (bIz p) (bIz q)) i)
  · exact (if_neg (not_lt.2 hq)).trans (mul_sum _ _ _)

theorem z4V_int (f) (hp : p < bM) (hq : q < bM) {g : ℕ} (hg : g < sN) :
    HasInt (fun t => two (sI g) (sJ g) * (Zf f (sJ g) t * (Zf f (sI g) t * (ex1 (zB (bIz p)) t * ex1 (zB (bIz q)) t * ex1 zW t)))) (z4V f (tri (bIz p) (bIz q)) g) := by
  obtain ⟨hi, hj, -⟩ := h.mat.2.2.1 g hg
  --> hi : sI g < uJ + 1;  hj : sJ g < sI g + 1
  have hj : sJ g < uJ + 1 := by omega
  refine HasInt.mul ?_ _
  --> ⊢ HasInt (fun t => Zf f (sJ g) t * …) (∑ l ∈ range (uN (sJ g)), (cW f (sJ g) l 0 * z4Y f (tri (bIz p) (bIz q)) (yI (sI g) (uZ (sJ g) l)) 0 + cW f (sJ g) l 1 * z4Y f (tri (bIz p) (bIz q)) (yI (sI g) (uZ (sJ g) l)) 1))
  simp only [Zf_lin f (sJ g), sum_mul]
  --> ⊢ HasInt (fun t => ∑ i ∈ range (uN (sJ g)), (cW f (sJ g) i 0 + cW f (sJ g) i 1 * t) * ex1 (zU (uZ (sJ g) i)) t * …) …
  refine HasInt.sum fun l hl => ?_
  --> l : ℕ;  hl : l ∈ range (uN (sJ g))
  --> ⊢ HasInt (fun t => (cW f (sJ g) l 0 + cW f (sJ g) l 1 * t) * ex1 (zU (uZ (sJ g) l)) t * …) …
  rw [mem_range] at hl
  --> hl : l < uN (sJ g)
  obtain ⟨y1, y2⟩ := h.mat.2.2.2.2.1 g hg l hl
  --> y1 : yJ (yI (sI g) (uZ (sJ g) l)) = sI g;  y2 : yV (yI (sI g) (uZ (sJ g) l)) = uZ (sJ g) l
  simp only [z4Y, y1, y2, Zf_lin, sum_mul, mul_sum, ← sum_add_distrib]
  refine HasInt.sum fun k hk => ?_
  --> k : ℕ;  hk : k ∈ range (uN (sI g))  ⊢ (long)
  rw [mem_range] at hk
  --> hk : k < uN (sI g)  ⊢ (long)
  have e (i) : zS (tri (uZ (sJ g) l) (uZ (sI g) k)) i = zU (uZ (sJ g) l) i + zU (uZ (sI g) k) i + zW i :=
    congrArg (· + zW i) (h.pair_sum (h.mat.2.2.2.1.1 _ hj l hl).1 (h.mat.2.2.2.1.1 _ hi k hk).1 (zU · i))
  let v i := zP (tri (bIz p) (bIz q)) i + zS (tri (uZ (sJ g) l) (uZ (sI g) k)) i
  have pos : 0 < v 0 := by
    have a : 0 ≤ zU (uZ (sJ g) l) 0 := h.vC_nonneg hj hl
    have b : 0 ≤ zU (uZ (sI g) k) 0 := h.vC_nonneg hi hk
    simp only [v, e, zW0]; /-> ⊢ 0 < zP (tri (bIz p) (bIz q)) 0 + (zU (uZ (sJ g) l) 0 + zU (uZ (sI g) k) 0 + -wB) -/ linarith [h.zP_pos hp hq]
  refine (line_int pos (v 1) (v 3) (cW f (sJ g) l 0 * cW f (sI g) k 0) (cW f (sJ g) l 0 * cW f (sI g) k 1 + cW f (sJ g) l 1 * cW f (sI g) k 0)
    (cW f (sJ g) l 1 * cW f (sI g) k 1)).congr (fun t => ?_) ?_
  --> t : ℝ
  --> ⊢ … * ((cW f (sI g) k 0 + cW f (sI g) k 1 * t) * ex1 (zU (uZ (sI g) k)) t * …) = (cW f (sJ g) l 0 * cW f (sI g) k 0 + (cW f (sJ g) l 0 * cW f (sI g) k 1 + cW f (sJ g) l 1 * cW f (sI g) k 0) * t + cW f (sJ g) l 1 * cW f (sI g) k 1 * t ^ 2) * Real.exp (v 3 + 2 * v 1 * t - v 0 * t ^ 2)
  · rw [← ex1]
    --> ⊢ … = … * ex1 v t
    simp only [v, e, h.zP_eq hp hq, ex1_add]; /-> ⊢ … = … * (ex1 (zB (bIz p)) t * ex1 (zB (bIz q)) t * (ex1 (zU (uZ (sJ g) l)) t * ex1 (zU (uZ (sI g) k)) t * ex1 zW t)) -/ ring
  · simp only [z4, z40, v, Nat.reduceAdd, if_true, one_ne_zero, if_false, OfNat.ofNat_ne_zero, OfNat.ofNat_ne_one]; ring

def V2 (f : ℕ) (x : Space) : ℝ := ∑ g ∈ range sN, two (sI g) (sJ g) * (ex2 (mU (sI g)) x * Zf f (sI g) (x 2) * (ex2 (mU (sJ g)) x * Zf f (sJ g) (x 2)))

theorem mV2_int (f) (hp : p < bM) (hq : q < bM) : HasInt (fun x => V2 f x * wgt x * (CV.bas p x * CV.bas q x)) (mV2 f p q) := by
  refine (HasInt.sum (s := range sN) fun g hg => plane0 (v := fun i => mP (tri (bIt p) (bIt q)) i + mS g i) ?_
    (h.z4V_int f hp hq (mem_range.1 hg))).congr (fun x => ?_) (mul_sum _ _ _)
  --> g : ℕ;  hg : g ∈ range sN  ⊢ 0 < mP (tri (bIt p) (bIt q)) 0 + mS g 0
  · obtain ⟨hi, hj, -⟩ := h.mat.2.2.1 g (mem_range.1 hg)
    --> hi : sI g < uJ + 1;  hj : sJ g < sI g + 1
    have a : 0 ≤ mU (sI g) 0 := h.uA_nonneg hi
    have b : 0 ≤ mU (sJ g) 0 := h.uA_nonneg (by omega)
    simp only [mS, mW0]; /-> ⊢ 0 < mP (tri (bIt p) (bIt q)) 0 + (mU (sI g) 0 + mU (sJ g) 0 + -wB) -/ linarith [h.mP_pos hp hq]
  --> x : Space
  --> ⊢ … = ∑ i ∈ range sN, ex2 (fun i_1 => mP (tri (bIt p) (bIt q)) i_1 + mS i i_1) x * (two (sI i) (sJ i) * (Zf f (sJ i) (x.ofLp 2) * (Zf f (sI i) (x.ofLp 2) * (ex1 (zB (bIz p)) (x.ofLp 2) * ex1 (zB (bIz q)) (x.ofLp 2) * ex1 zW (x.ofLp 2)))))
  · rw [V2, sum_mul, sum_mul, h.bas_eq hp, h.bas_eq hq]
    --> ⊢ ∑ i ∈ range sN, two (sI i) (sJ i) * (ex2 (mU (sI i)) x * Zf f (sI i) (x.ofLp 2) * (ex2 (mU (sJ i)) x * Zf f (sJ i) (x.ofLp 2))) * wgt x * (ex2 (mB (bIt p)) x * ex1 (zB (bIz p)) (x.ofLp 2) * (ex2 (mB (bIt q)) x * ex1 (zB (bIz q)) (x.ofLp 2))) = …
    refine sum_congr rfl fun g _ => ?_
    --> g : ℕ;  x✝ : g ∈ range sN
    --> ⊢ two (sI g) (sJ g) * (ex2 (mU (sI g)) x * Zf f (sI g) (x.ofLp 2) * (ex2 (mU (sJ g)) x * Zf f (sJ g) (x.ofLp 2))) * wgt x * … = ex2 (fun i => mP (tri (bIt p) (bIt q)) i + mS g i) x * (two (sI g) (sJ g) * (Zf f (sJ g) (x.ofLp 2) * (Zf f (sI g) (x.ofLp 2) * …)))
    simp only [h.mP_eq hp hq, mS, ex2_add, wgt]; /-> ⊢ … * (ex2 mW x * ex1 zW (x.ofLp 2)) * … = ex2 (mB (bIt p)) x * ex2 (mB (bIt q)) x * (ex2 (mU (sI g)) x * ex2 (mU (sJ g)) x * ex2 mW x) * … -/ ring

theorem sq_le (f x) : Vf f x ^ 2 ≤ V2 f x + sRest f := by
  have top {j} (hj : j < uJ + 1) : |Zf f j (x 2)| ≤ sTop f j :=
    (abs_sum_le_sum_abs _ _).trans (sum_le_sum fun l hl => (abs_sum_le_sum_abs _ _).trans (sum_le_sum fun n hn => by
      --> j : ℕ;  hj : j < uJ + 1;  l : ℕ;  hl : l ∈ range (uN j);  n : ℕ;  hn : n ∈ range 2
      --> ⊢ |cV f n j l * D n (vC (uZ j l)) (x.ofLp 2 - vP (uZ j l))| ≤ |cV f n j l| * env n (vC (uZ j l)) 0
      rw [abs_mul]
      --> ⊢ |cV f n j l| * |D n (vC (uZ j l)) (x.ofLp 2 - vP (uZ j l))| ≤ |cV f n j l| * env n (vC (uZ j l)) 0
      exact mul_le_mul_of_nonneg_left (D_env (by rw [mem_range] at hn; omega) (h.vC_nonneg hj (mem_range.1 hl)) (by simpa using sq_nonneg _)) (abs_nonneg _)))
  have b {i j} (hi : i < uJ + 1) (hj : j < uJ + 1) : ex2 (mU i) x * Zf f i (x 2) * (ex2 (mU j) x * Zf f j (x 2)) ≤ sBound f i j := by
    have a := h.uA_nonneg hi
    --> a : 0 ≤ uA i
    have b := h.uA_nonneg hj
    --> b : 0 ≤ uA j
    rw [mul_mul_mul_comm, show mU i = nat2 _ _ _ from rfl, show mU j = nat2 _ _ _ from rfl]
    --> ⊢ ex2 (nat2 (uA i) (uP i 0) (uP i 1)) x * ex2 (nat2 (uA j) (uP j 0) (uP j 1)) x * (Zf f i (x.ofLp 2) * Zf f j (x.ofLp 2)) ≤ sBound f i j
    simp only [ex2_nat, ← Real.exp_add]
    --> ⊢ Real.exp (-uA i * (x.ofLp 0 - uP i 0) ^ 2 + -uA i * (x.ofLp 1 - uP i 1) ^ 2 + (-uA j * (x.ofLp 0 - uP j 0) ^ 2 + -uA j * (x.ofLp 1 - uP j 1) ^ 2)) * … ≤ sBound f i j
    refine (le_abs_self _).trans ?_
    --> ⊢ |…| ≤ sBound f i j
    rw [abs_mul, abs_mul, Real.abs_exp]
    --> ⊢ … * (|Zf f i (x.ofLp 2)| * |Zf f j (x.ofLp 2)|) ≤ sBound f i j
    refine mul_le_mul ?_ (mul_le_mul (top hi) (top hj) (abs_nonneg _) ((abs_nonneg _).trans (top hi))) (by positivity) (by positivity)
    --> ⊢ … ≤ if uA i + uA j = 0 then 1 else Real.exp (-(uA i * uA j / (uA i + uA j)) * ((uP i 0 - uP j 0) ^ 2 + (uP i 1 - uP j 1) ^ 2))
    split_ifs with z
    --> z : uA i + uA j = 0
    --> ⊢ Real.exp (-uA i * (x.ofLp 0 - uP i 0) ^ 2 + -uA i * (x.ofLp 1 - uP i 1) ^ 2 + (-uA j * (x.ofLp 0 - uP j 0) ^ 2 + -uA j * (x.ofLp 1 - uP j 1) ^ 2)) ≤ 1
    · simp [show uA i = 0 by linarith, show uA j = 0 by linarith]
    --> z : ¬uA i + uA j = 0
    --> ⊢ Real.exp (-uA i * (x.ofLp 0 - uP i 0) ^ 2 + -uA i * (x.ofLp 1 - uP i 1) ^ 2 + (-uA j * (x.ofLp 0 - uP j 0) ^ 2 + -uA j * (x.ofLp 1 - uP j 1) ^ 2)) ≤ Real.exp (-(uA i * uA j / (uA i + uA j)) * ((uP i 0 - uP j 0) ^ 2 + (uP i 1 - uP j 1) ^ 2))
    have one (t X Y : ℝ) : uA i * uA j / (uA i + uA j) * (X - Y) ^ 2 ≤ uA i * (t - X) ^ 2 + uA j * (t - Y) ^ 2 := by
      rw [div_mul_eq_mul_div, div_le_iff₀ (by positivity)]
      --> ⊢ uA i * uA j * (X - Y) ^ 2 ≤ (uA i * (t - X) ^ 2 + uA j * (t - Y) ^ 2) * (uA i + uA j)
      linarith [sq_nonneg (uA i * (t - X) + uA j * (t - Y))]
    exact Real.exp_le_exp.2 (by linarith [one (x 0) (uP i 0) (uP j 0), one (x 1) (uP i 1) (uP j 1)])
  have := sum_inj (s := (range (uJ + 1)).sigma fun i => range (i + 1)) (n := sN) (g := fun g => ⟨sI g, sJ g⟩) (fun g hg => by
      --> g : ℕ;  hg : g < sN
      --> ⊢ (⟨sI g, sJ g⟩ ∈ (range (uJ + 1)).sigma fun i => range (i + 1)) ∧ ∀ i < g, ⟨sI i, sJ i⟩ ≠ ⟨sI g, sJ g⟩
      obtain ⟨hi, hj, n⟩ := h.mat.2.2.1 g hg
      --> hi : sI g < uJ + 1;  hj : sJ g < sI g + 1;  n : ∀ h < g, sI h ≠ sI g ∨ sJ h ≠ sJ g
      exact ⟨mem_sigma.2 ⟨mem_range.2 hi, mem_range.2 hj⟩, fun i hi e => by have := n i hi; simp only [Sigma.mk.injEq, heq_eq_eq] at e; /-> i : ℕ;  hi : i < g;  this : sI i ≠ sI g ∨ sJ i ≠ sJ g;  e : sI i = sI g ∧ sJ i = sJ g  ⊢ False -/ omega⟩)
    (F := fun e => two e.1 e.2 * (sBound f e.1 e.2 - ex2 (mU e.1) x * Zf f e.1 (x 2) * (ex2 (mU e.2) x * Zf f e.2 (x 2)))) fun e he => by
      --> e : (_ : ℕ) × ℕ;  he : e ∈ (range (uJ + 1)).sigma fun i => range (i + 1)
      --> ⊢ 0 ≤ two e.fst e.snd * (sBound f e.fst e.snd - ex2 (mU e.fst) x * Zf f e.fst (x.ofLp 2) * (ex2 (mU e.snd) x * Zf f e.snd (x.ofLp 2)))
      simp only [mem_sigma, mem_range] at he
      --> he : e.fst < uJ + 1 ∧ e.snd < e.fst + 1
      exact mul_nonneg (by unfold two; positivity) (sub_nonneg.2 (b he.1 (by omega)))
  --> this : ∑ j ∈ range sN, two ⟨sI j, sJ j⟩.fst ⟨sI j, sJ j⟩.snd * (sBound f ⟨sI j, sJ j⟩.fst ⟨sI j, sJ j⟩.snd - ex2 (mU ⟨sI j, sJ j⟩.fst) x * Zf f ⟨sI j, sJ j⟩.fst (x.ofLp 2) * (ex2 (mU ⟨sI j, sJ j⟩.snd) x * Zf f ⟨sI j, sJ j⟩.snd (x.ofLp 2))) ≤ ∑ i ∈ (range (uJ + 1)).sigma fun i => range (i + 1), two i.fst i.snd * (sBound f i.fst i.snd - ex2 (mU i.fst) x * Zf f i.fst (x.ofLp 2) * (ex2 (mU i.snd) x * Zf f i.snd (x.ofLp 2)))
  rw [h.Vf_eq, sq, sum_mul_sum, sum_tri fun _ _ _ _ => mul_comm _ _, V2, sRest]
  --> ⊢ ∑ i ∈ range (uJ + 1), ∑ j ∈ range (i + 1), two i j * (ex2 (mU i) x * Zf f i (x.ofLp 2) * (ex2 (mU j) x * Zf f j (x.ofLp 2))) ≤ ∑ g ∈ range sN, two (sI g) (sJ g) * (ex2 (mU (sI g)) x * Zf f (sI g) (x.ofLp 2) * (ex2 (mU (sJ g)) x * Zf f (sJ g) (x.ofLp 2))) + (∑ i ∈ range (uJ + 1), ∑ j ∈ range (i + 1), two i j * sBound f i j - ∑ g ∈ range sN, two (sI g) (sJ g) * sBound f (sI g) (sJ g))
  simp only [sum_sigma, mul_sub, sum_sub_distrib] at this
  linarith

theorem mG_int {m n : ℕ} (hm : m ≤ 1) (hn : n ≤ 1) (hp : p < bM) (hq : q < bM) :
    HasInt (fun x => wgt x * ((if m = 0 then CV.bas p x else lap (CV.bas p) x) * if n = 0 then CV.bas q x else lap (CV.bas q) x)) (mG m n p q) := by
  have e {m p} (hm : m ≤ 1) (hp : p < bM) (x) : (if m = 0 then CV.bas p x else lap (CV.bas p) x) = ∑ i ∈ range (2 * m + 1),
      D (2 * gOrd m i 0) (btA (bIt p)) (x 0 - btX (bIt p) 0) * D (2 * gOrd m i 1) (btA (bIt p)) (x 1 - btX (bIt p) 1) * D (2 * gOrd m i 2) (bzA (bIz p)) (x 2 - bzZ (bIz p)) := by
    rw [show CV.bas p = (round (btA (bIt p)) (btX (bIt p) 0) (btX (bIt p) 1) (bzZ (bIz p))).f 0 0 0 from gau_round _ _, Gs.lap, h.za hp]
    interval_cases m <;> simp [sum_range_succ, gOrd, Gs.f, round]
  simp only [e hm hp, e hn hq, sum_mul_sum]
  simp only [mul_sum]
  refine HasInt.sum fun i _ => HasInt.sum fun j _ => ?_
  --> i : ℕ;  x✝¹ : i ∈ range (2 * m + 1);  j : ℕ;  x✝ : j ∈ range (2 * n + 1)  ⊢ (long)
  have o {m} (hm : m ≤ 1) (i k) : 2 * gOrd m i k ≤ 2 := by unfold gOrd; /-> ⊢ (2 * if i = k then m else 0) ≤ 2 -/ split_ifs <;> omega
  have pos : 0 < btA (bIt p) + btA (bIt q) + -wB := by linarith [h.big hp, h.big hq, h.wB_pos]
  have xy (k) := j1_spec (o hm i k) (o hn j k) (btX (bIt p) k) (btX (bIt q) k) (-wB * wX k) (wB * wX k ^ 2) pos
  --> xy : ∀ (k : ℕ), HasInt (fun t => D (2 * gOrd m i k) (btA (bIt p)) (t - btX (bIt p) k) * D (2 * gOrd n j k) (btA (bIt q)) (t - btX (bIt q) k) * Real.exp (wB * wX k ^ 2 + 2 * (-wB * wX k) * t - -wB * t ^ 2)) (j1 (2 * gOrd m i k) (btA (bIt p)) (btX (bIt p) k) (2 * gOrd n j k) (btA (bIt q)) (btX (bIt q) k) (-wB) (-wB * wX k) (wB * wX k ^ 2))
  --> ⊢ (long)
  refine ((xy 0).sep (xy 1) (j1_spec (o hm i 2) (o hn j 2) (a := bzA (bIz p)) (b := bzA (bIz q)) (c := zW 0) (bzZ (bIz p)) (bzZ (bIz q)) (zW 1) (zW 3)
    (by rwa [zW0, h.za hp, h.za hq]))).congr (fun x => ?_) rfl
  --> x : Space  ⊢ (long)
  rw [wgt, ex1, show ex2 mW x = Real.exp (wB * wX 0 ^ 2 + 2 * (-wB * wX 0) * x 0 - -wB * x 0 ^ 2) * Real.exp (wB * wX 1 ^ 2 + 2 * (-wB * wX 1) * x 1 - -wB * x 1 ^ 2) by
    rw [ex2, ← Real.exp_add]; congr 1; simp [mW, nat2]; /-> ⊢ wB * (wX 0 ^ 2 + wX 1 ^ 2) + -(2 * (wB * wX 0) * x.ofLp 0) + -(2 * (wB * wX 1) * x.ofLp 1) + wB * (x.ofLp 0 ^ 2 + x.ofLp 1 ^ 2) = wB * wX 0 ^ 2 + -(2 * (wB * wX 0) * x.ofLp 0) + wB * x.ofLp 0 ^ 2 + (wB * wX 1 ^ 2 + -(2 * (wB * wX 1) * x.ofLp 1) + wB * x.ofLp 1 ^ 2) -/ ring]
  ring

end Setup
end CV
end
end

-- Module PQ
section
/-! A repulsion lies above a one-body operator, by the P, Q and G conditions. -/
noncomputable section
open MeasureTheory QM Finset Fock
namespace CV
variable {ι : Type*} {N up : ℕ} {ψ : Config N → ℝ} {f f' g g' : Space → ℝ}

/-- The overlap. -/
def ov (f g : Space → ℝ) : ℝ := ∫ y, f y * g y

theorem ov_comm (f g) : ov f g = ov g f := by simp only [ov, mul_comm]

theorem cc_inner (s t : ℕ) (hf : Rapid f) (hg : Rapid g) (v w : Fock) : inner ℝ (create s f v) (create t g w) =
    (if s = t then ov f g else 0) * inner ℝ v w - inner ℝ (destroy t g v) (destroy s f w) := by
  rw [inner_create, destroy_create _ _ _ hf hg, inner_sub_right, real_inner_smul_right, real_inner_comm (create _ _ _), inner_create,
    real_inner_comm (destroy t g v)]
  --> ⊢ (if s = t then ∫ (y : Space), f y * g y else 0) * inner ℝ v w - … = (if s = t then ov f g else 0) * inner ℝ v w - inner ℝ ((destroy t g) v) ((destroy s f) w)
  rfl

theorem gam_comm (s : ℕ) (hP : Pauli up ψ) (hψ : Rapid ψ) (hf : Rapid f) (hg : Rapid g) : spinRdm₁ up ψ s f g = spinRdm₁ up ψ s g f := by
  rw [← inner_destroy₁ s hP hψ hf hg, real_inner_comm, inner_destroy₁ s hP hψ hg hf]

/-- The one-body part of the Q condition. -/
def q1 (up : ℕ) (ψ : Config N → ℝ) (s t : ℕ) (f f' g g' : Space → ℝ) : ℝ :=
  ov f' g' * spinRdm₁ up ψ s f g + ov f g * spinRdm₁ up ψ t f' g' - ov f' g' * (ov f g * ∫ x, ψ x ^ 2)

theorem Q_gram (s t : ℕ) (hP : Pauli up ψ) (hψ : Rapid ψ) (hf : Rapid f) (hf' : Rapid f') (hg : Rapid g) (hg' : Rapid g') :
    inner ℝ (create s f (create t f' (embed up ψ))) (create s g (create t g' (embed up ψ))) =
      spinRdm₂ up ψ s t f f' g g' - q1 up ψ s t f f' g g' + (if s = t then 1 else 0) * q1 up ψ s t f f' g' g := by
  have flip (u v : Fock) : inner ℝ u (create t g' v) = inner ℝ (destroy t g' u) v := by rw [real_inner_comm, inner_create, real_inner_comm]
  rw [cc_inner _ _ hf hg, cc_inner _ _ hf' hg', destroy_create _ _ _ hg hf', destroy_create _ _ _ hf hg']
  --> ⊢ (if s = s then ov f g else 0) * ((if t = t then ov f' g' else 0) * inner ℝ (embed up ψ) (embed up ψ) - inner ℝ ((destroy t g') (embed up ψ)) ((destroy t f') (embed up ψ))) - inner ℝ ((if s = t then ∫ (y : Space), g y * f' y else 0) • embed up ψ - (create t f') ((destroy s g) (embed up ψ))) ((if s = t then ∫ (y : Space), f y * g' y else 0) • embed up ψ - (create t g') ((destroy s f) (embed up ψ))) = …
  simp only [inner_sub_left, inner_sub_right, real_inner_smul_left, real_inner_smul_right]
  rw [cc_inner _ _ hf' hg', inner_create, flip, ← inner_destroy₂ s t hP hψ hf hf' hg hg', real_inner_comm (destroy t f' (destroy s f _)),
    inner_embed hP hψ hψ, inner_destroy₁ t hP hψ hg' hf', inner_destroy₁ s hP hψ hg hf, gam_comm t hP hψ hg' hf', gam_comm s hP hψ hg hf]
  by_cases h : s = t
  --> h : s = t  ⊢ (long)
  · subst h
    --> flip : ∀ (u v : Fock), inner ℝ u ((create s g') v) = inner ℝ ((destroy s g') u) v  ⊢ (long)
    rw [inner_destroy₁ s hP hψ hg hf', inner_destroy₁ s hP hψ hg' hf, gam_comm s hP hψ hg hf', gam_comm s hP hψ hg' hf, ← ov, ← ov, ov_comm g f']
    simp only [if_true, q1]; ring
  --> h : ¬s = t  ⊢ (long)
  · simp only [h, if_true, if_false, q1]; ring

theorem G_le (s t : ℕ) (hP : Pauli up ψ) (hψ : Rapid ψ) (hf : Rapid f) (hg : Rapid g) :
    spinRdm₂ up ψ s t f g f g ≤ ov g g * spinRdm₁ up ψ s f f ∧ spinRdm₂ up ψ s t f g f g ≤ ov f f * spinRdm₁ up ψ t g g := by
  have a := real_inner_self_nonneg (x := create t g (destroy s f (embed up ψ)))
  --> a : 0 ≤ inner ℝ ((create t g) ((destroy s f) (embed up ψ))) ((create t g) ((destroy s f) (embed up ψ)))
  have b := real_inner_self_nonneg (x := create s f (destroy t g (embed up ψ)))
  --> b : 0 ≤ inner ℝ ((create s f) ((destroy t g) (embed up ψ))) ((create s f) ((destroy t g) (embed up ψ)))
  rw [cc_inner _ _ hg hg, inner_destroy₁ _ hP hψ hf hf, inner_destroy₂ _ _ hP hψ hf hg hf hg, if_pos rfl] at a
  --> a : 0 ≤ ov g g * spinRdm₁ up ψ s f f - spinRdm₂ up ψ s t f g f g
  rw [cc_inner _ _ hf hf, destroy_destroy s t, inner_neg_neg, inner_destroy₁ _ hP hψ hg hg, inner_destroy₂ _ _ hP hψ hf hg hf hg, if_pos rfl] at b
  --> b : 0 ≤ ov f f * spinRdm₁ up ψ t g g - spinRdm₂ up ψ s t f g f g
  constructor <;> linarith

/-- A list of pairs of orbitals that is closed under exchange. -/
structure Pairs (ι : Type*) where
  E : Finset ι
  (x y : ι → Space → ℝ)
  bar : ι → ι
  rapid : ∀ e ∈ E, Rapid (x e)
  mem : ∀ e ∈ E, bar e ∈ E
  inv : ∀ e ∈ E, bar (bar e) = e
  swap : ∀ e ∈ E, x (bar e) = y e

namespace Pairs
variable (P : Pairs ι)

theorem rapid' (e) (h : e ∈ P.E) : Rapid (P.y e) := P.swap e h ▸ P.rapid _ (P.mem e h)
theorem swap' (e) (h : e ∈ P.E) : P.y (P.bar e) = P.x e := by rw [← P.swap _ (P.mem e h), P.inv e h]
theorem sum_bar (F : ι → ℝ) : ∑ e ∈ P.E, F (P.bar e) = ∑ e ∈ P.E, F e :=
  sum_nbij' P.bar P.bar P.mem P.mem P.inv P.inv fun _ _ => rfl

def fn (e : ι) (z : Config 2) : ℝ := P.x e (z 0) * P.y e (z 1)

theorem rapid_fn (e) (h : e ∈ P.E) : Rapid (P.fn e) := (P.rapid e h).pair (P.rapid' e h)

/-- An inequality for two particles. -/
def Two (v : Config 2 → ℝ) (R : ℕ) (t : ℕ → ι → ℝ) (d : ι → ℝ) : Prop :=
  ∀ u, Test u → ∑ α ∈ range R, (∑ e ∈ P.E, t α e * ∫ z, P.fn e z * u z) ^ 2 ≤
    (∫ z, v z * u z ^ 2) + ∑ e ∈ P.E, (d e + d (P.bar e)) * (∫ z, P.fn e z * u z) ^ 2

def M (t : ι → ℝ) (B : (Space → ℝ) → (Space → ℝ) → ℝ) : ℝ :=
  ∑ e ∈ P.E, t e * ∑ e' ∈ P.E, t e' * (ov (P.y e) (P.y e') * B (P.x e) (P.x e'))

def Dg (d : ι → ℝ) (B : (Space → ℝ) → (Space → ℝ) → ℝ) : ℝ :=
  ∑ e ∈ P.E, d e * (ov (P.y e) (P.y e) * B (P.x e) (P.x e))

theorem Q_le {t : ι → ℝ} {σ : ℝ} (hσ : σ * σ = 1) (ht : ∀ e ∈ P.E, t (P.bar e) = σ * t e) (s s' : ℕ) (hP : Pauli up ψ) (hψ : Rapid ψ) :
    (1 - (if s = s' then 1 else 0) * σ) * (P.M t (spinRdm₁ up ψ s) + P.M t (spinRdm₁ up ψ s') - P.M t ov * ∫ x, ψ x ^ 2) ≤
      ∑ e ∈ P.E, t e * ∑ e' ∈ P.E, t e' * spinRdm₂ up ψ s s' (P.x e) (P.y e) (P.x e') (P.y e') := by
  have sw (F : (Space → ℝ) → (Space → ℝ) → ℝ) : ∑ e ∈ P.E, t e * F (P.y e) (P.x e) = σ * ∑ e ∈ P.E, t e * F (P.x e) (P.y e) := by
    rw [← P.sum_bar, mul_sum]
    --> ⊢ ∑ e ∈ P.E, t (P.bar e) * F (P.y (P.bar e)) (P.x (P.bar e)) = ∑ i ∈ P.E, σ * (t i * F (P.x i) (P.y i))
    exact sum_congr rfl fun e he => by rw [ht e he, P.swap e he, P.swap' e he, mul_assoc]
  have h := real_inner_self_nonneg (x := ∑ e ∈ P.E, t e • create s (P.x e) (create s' (P.y e) (embed up ψ)))
  --> h : 0 ≤ inner ℝ (∑ e ∈ P.E, t e • (create s (P.x e)) ((create s' (P.y e)) (embed up ψ))) (∑ e ∈ P.E, t e • (create s (P.x e)) ((create s' (P.y e)) (embed up ψ)))
  rw [sum_inner] at h
  --> h : 0 ≤ ∑ i ∈ P.E, inner ℝ (t i • (create s (P.x i)) ((create s' (P.y i)) (embed up ψ))) …
  simp only [real_inner_smul_left] at h
  --> h : 0 ≤ ∑ x ∈ P.E, t x * inner ℝ ((create s (P.x x)) ((create s' (P.y x)) (embed up ψ))) …
  simp only [inner_sum, real_inner_smul_right] at h
  --> h : 0 ≤ ∑ x ∈ P.E, t x * ∑ x_1 ∈ P.E, t x_1 * inner ℝ … ((create s (P.x x_1)) ((create s' (P.y x_1)) (embed up ψ)))
  generalize hδ : (if s = s' then 1 else 0 : ℝ) = δ
  --> δ : ℝ;  hδ : (if s = s' then 1 else 0) = δ  ⊢ (1 - δ * σ) * … ≤ …
  have e1 (e) (he : e ∈ P.E) : t e * ∑ e' ∈ P.E, t e' * inner ℝ (create s (P.x e) (create s' (P.y e) (embed up ψ))) (create s (P.x e') (create s' (P.y e') (embed up ψ))) =
      t e * ∑ e' ∈ P.E, t e' * spinRdm₂ up ψ s s' (P.x e) (P.y e) (P.x e') (P.y e') -
        (1 - δ * σ) * (t e * ∑ e' ∈ P.E, t e' * q1 up ψ s s' (P.x e) (P.y e) (P.x e') (P.y e')) := by
    rw [sum_congr rfl fun e' he' => by rw [Q_gram s s' hP hψ (P.rapid e he) (P.rapid' e he) (P.rapid e' he') (P.rapid' e' he')]]
    --> ⊢ t e * ∑ e' ∈ P.E, t e' * (… - … + (if s = s' then 1 else 0) * q1 up ψ s s' (P.x e) (P.y e) (P.y e') (P.x e')) = t e * ∑ e' ∈ P.E, t e' * spinRdm₂ up ψ s s' (P.x e) (P.y e) (P.x e') (P.y e') - (1 - δ * σ) * (t e * ∑ e' ∈ P.E, t e' * q1 up ψ s s' (P.x e) (P.y e) (P.x e') (P.y e'))
    simp only [hδ, mul_add, mul_sub, sum_add_distrib, sum_sub_distrib, mul_left_comm _ δ, ← mul_sum]
    --> ⊢ t e * ∑ x ∈ P.E, t x * spinRdm₂ up ψ s s' (P.x e) (P.y e) (P.x x) (P.y x) - t e * ∑ x ∈ P.E, t x * q1 up ψ s s' (P.x e) (P.y e) (P.x x) (P.y x) + δ * (t e * ∑ i ∈ P.E, t i * q1 up ψ s s' (P.x e) (P.y e) (P.y i) (P.x i)) = …
    rw [sw (q1 up ψ s s' (P.x e) (P.y e))]
    --> ⊢ … + δ * (t e * (σ * ∑ e_1 ∈ P.E, t e_1 * q1 up ψ s s' (P.x e) (P.y e) (P.x e_1) (P.y e_1))) = …
    ring
  rw [sum_congr rfl e1, sum_sub_distrib, ← mul_sum, sub_nonneg] at h
  --> h : (1 - δ * σ) * ∑ i ∈ P.E, t i * ∑ e' ∈ P.E, t e' * q1 up ψ s s' (P.x i) (P.y i) (P.x e') (P.y e') ≤ ∑ x ∈ P.E, t x * ∑ e' ∈ P.E, t e' * spinRdm₂ up ψ s s' (P.x x) (P.y x) (P.x e') (P.y e')
  refine le_trans (le_of_eq ?_) h
  --> ⊢ … = (1 - δ * σ) * ∑ i ∈ P.E, t i * ∑ e' ∈ P.E, t e' * q1 up ψ s s' (P.x i) (P.y i) (P.x e') (P.y e')
  congr 1
  --> ⊢ P.M t (spinRdm₁ up ψ s) + P.M t (spinRdm₁ up ψ s') - P.M t ov * ∫ (x : Config N), ψ x ^ 2 = ∑ i ∈ P.E, t i * ∑ e' ∈ P.E, t e' * q1 up ψ s s' (P.x i) (P.y i) (P.x e') (P.y e')
  simp only [q1, mul_add, mul_sub, sum_add_distrib, sum_sub_distrib]
  --> ⊢ … = ∑ x ∈ P.E, t x * ∑ x_1 ∈ P.E, t x_1 * (ov (P.y x) (P.y x_1) * spinRdm₁ up ψ s (P.x x) (P.x x_1)) + ∑ x ∈ P.E, t x * ∑ x_1 ∈ P.E, t x_1 * (ov (P.x x) (P.x x_1) * spinRdm₁ up ψ s' (P.y x) (P.y x_1)) - ∑ x ∈ P.E, t x * ∑ x_1 ∈ P.E, t x_1 * (ov (P.y x) (P.y x_1) * (ov (P.x x) (P.x x_1) * ∫ (x : Config N), ψ x ^ 2))
  congr 1
  --> ⊢ P.M t (spinRdm₁ up ψ s) + P.M t (spinRdm₁ up ψ s') = ∑ x ∈ P.E, t x * ∑ x_1 ∈ P.E, t x_1 * (ov (P.y x) (P.y x_1) * spinRdm₁ up ψ s (P.x x) (P.x x_1)) + ∑ x ∈ P.E, t x * ∑ x_1 ∈ P.E, t x_1 * (ov (P.x x) (P.x x_1) * spinRdm₁ up ψ s' (P.y x) (P.y x_1))
  · congr 1
    --> ⊢ P.M t (spinRdm₁ up ψ s') = …
    have a (e) := sw fun g g' => ov (P.x e) g * spinRdm₁ up ψ s' (P.y e) g'
    --> a : ∀ (e : ι), ∑ e_1 ∈ P.E, t e_1 * (ov (P.x e) (P.y e_1) * spinRdm₁ up ψ s' (P.y e) (P.x e_1)) = σ * ∑ e_1 ∈ P.E, t e_1 * (ov (P.x e) (P.x e_1) * spinRdm₁ up ψ s' (P.y e) (P.y e_1))
    have b := sw fun f f' => ∑ e' ∈ P.E, t e' * (ov f (P.y e') * spinRdm₁ up ψ s' f' (P.x e'))
    --> b : ∑ e ∈ P.E, t e * ∑ e' ∈ P.E, t e' * (ov (P.y e) (P.y e') * spinRdm₁ up ψ s' (P.x e) (P.x e')) = σ * ∑ e ∈ P.E, t e * ∑ e' ∈ P.E, t e' * (ov (P.x e) (P.y e') * spinRdm₁ up ψ s' (P.y e) (P.x e'))
    rw [M, b]
    --> ⊢ σ * ∑ e ∈ P.E, t e * ∑ e' ∈ P.E, t e' * (ov (P.x e) (P.y e') * spinRdm₁ up ψ s' (P.y e) (P.x e')) = …
    simp only [a, mul_left_comm _ σ, ← mul_sum]
    --> ⊢ σ * (σ * ∑ i ∈ P.E, t i * ∑ e ∈ P.E, t e * (ov (P.x i) (P.x e) * spinRdm₁ up ψ s' (P.y i) (P.y e))) = …
    rw [← mul_assoc, hσ, one_mul]
  --> ⊢ P.M t ov * ∫ (x : Config N), ψ x ^ 2 = ∑ x ∈ P.E, t x * ∑ x_1 ∈ P.E, t x_1 * (ov (P.y x) (P.y x_1) * (ov (P.x x) (P.x x_1) * ∫ (x : Config N), ψ x ^ 2))
  · simp only [M, sum_mul, mul_assoc]

theorem block {v : Config 2 → ℝ} {R : ℕ} {t : ℕ → ι → ℝ} {d : ι → ℝ} {σ : ℕ → ℝ} (h : P.Two v R t d) (hv : Weight v)
    (hd : ∀ e ∈ P.E, 0 ≤ d e) (hσ : ∀ α, σ α * σ α = 1) (ht : ∀ α < R, ∀ e ∈ P.E, t α (P.bar e) = σ α * t α e)
    (s s' : ℕ) (hP : Pauli up ψ) (hψ : Test ψ) :
    ∑ α ∈ range R, (1 - (if s = s' then 1 else 0) * σ α) * (P.M (t α) (spinRdm₁ up ψ s) + P.M (t α) (spinRdm₁ up ψ s') - P.M (t α) ov * ∫ x, ψ x ^ 2)
      - P.Dg d (spinRdm₁ up ψ s) - P.Dg d (spinRdm₁ up ψ s') ≤
      ∑ i with spin up i = s, ∑ j with spin up j = s' ∧ j ≠ i, ∫ x, v ![x i, x j] * ψ x ^ 2 := by
  classical
  let K (e e' : ι) := (if e = e' then d e + d (P.bar e) else 0) - ∑ α ∈ range R, t α e * t α e'
  have ex (B : ι → ι → ℝ) : ∑ e ∈ P.E, ∑ e' ∈ P.E, K e e' * B e e' = ∑ e ∈ P.E, (d e + d (P.bar e)) * B e e -
      ∑ α ∈ range R, ∑ e ∈ P.E, t α e * ∑ e' ∈ P.E, t α e' * B e e' := by
    simp only [K, sub_mul, sum_sub_distrib]
    --> ⊢ ∑ x ∈ P.E, ∑ x_1 ∈ P.E, (if x = x_1 then d x + d (P.bar x) else 0) * B x x_1 - ∑ x ∈ P.E, ∑ x_1 ∈ P.E, (∑ α ∈ range R, t α x * t α x_1) * B x x_1 = …
    congr 1
    --> ⊢ ∑ x ∈ P.E, ∑ x_1 ∈ P.E, (if x = x_1 then d x + d (P.bar x) else 0) * B x x_1 = ∑ e ∈ P.E, (d e + d (P.bar e)) * B e e
    · exact sum_congr rfl fun e he => by simp [he]
    --> ⊢ ∑ x ∈ P.E, ∑ x_1 ∈ P.E, (∑ α ∈ range R, t α x * t α x_1) * B x x_1 = ∑ α ∈ range R, ∑ e ∈ P.E, t α e * ∑ e' ∈ P.E, t α e' * B e e'
    · simp only [sum_mul, mul_sum, mul_assoc, sum_comm (s := P.E) (t := range R)]
  have l (i j : Fin N) (hij : j ≠ i) := lift₂ (t := P.E) (M := K) (c := 0) (e := 0) hψ hij.symm hv (fun e he => (P.rapid_fn e he).weight) fun u hu _ => by
    --> i j : Fin N;  hij : j ≠ i;  u : (Fin 2 → Space) → ℝ;  hu : Test u
    --> x✝ : (∀ (x : Fin N → Space), ψ (x ∘ ⇑(Equiv.swap i j)) = -ψ x) → Pauli 2 u
    --> ⊢ 0 * ∫ (y : Fin 2 → Space), u y ^ 2 ≤ (0 * ((∫ (y : Config 2), gradSqOf 0 u y) + ∫ (y : Config 2), gradSqOf 1 u y) + ∫ (y : Config 2), v y * u y ^ 2) + ∑ a ∈ P.E, ∑ b ∈ P.E, K a b * ((∫ (y : Config 2), P.fn a y * u y) * ∫ (y : Config 2), P.fn b y * u y)
    have := h u hu
    --> this : ∑ α ∈ range R, (∑ e ∈ P.E, t α e * ∫ (z : Config 2), P.fn e z * u z) ^ 2 ≤ (∫ (z : Config 2), v z * u z ^ 2) + ∑ e ∈ P.E, (d e + d (P.bar e)) * (∫ (z : Config 2), P.fn e z * u z) ^ 2
    rw [ex]
    --> ⊢ 0 * ∫ (y : Fin 2 → Space), u y ^ 2 ≤ … + (∑ e ∈ P.E, (d e + d (P.bar e)) * ((∫ (y : Config 2), P.fn e y * u y) * ∫ (y : Config 2), P.fn e y * u y) - ∑ α ∈ range R, ∑ e ∈ P.E, t α e * ∑ e' ∈ P.E, t α e' * ((∫ (y : Config 2), P.fn e y * u y) * ∫ (y : Config 2), P.fn e' y * u y))
    simp only [← sq, zero_mul, zero_add]
    --> ⊢ 0 ≤ (∫ (y : Config 2), v y * u y ^ 2) + (∑ x ∈ P.E, (d x + d (P.bar x)) * (∫ (y : Config 2), P.fn x y * u y) ^ 2 - …)
    rw [← add_sub_assoc, sub_nonneg]
    --> ⊢ … ≤ (∫ (y : Config 2), v y * u y ^ 2) + ∑ x ∈ P.E, (d x + d (P.bar x)) * (∫ (y : Config 2), P.fn x y * u y) ^ 2
    refine le_trans (le_of_eq (sum_congr rfl fun α _ => ?_)) this
    --> α : ℕ;  x✝ : α ∈ range R  ⊢ … = (∑ e ∈ P.E, t α e * ∫ (z : Config 2), P.fn e z * u z) ^ 2
    rw [sq, sum_mul_sum]
    --> ⊢ … = ∑ i ∈ P.E, ∑ j ∈ P.E, (t α i * ∫ (z : Config 2), P.fn i z * u z) * (t α j * ∫ (z : Config 2), P.fn j z * u z)
    simp only [mul_sum]
    --> ⊢ ∑ x ∈ P.E, ∑ i ∈ P.E, t α x * (t α i * ((∫ (y : Config 2), P.fn x y * u y) * ∫ (y : Config 2), P.fn i y * u y)) = …
    exact sum_congr rfl fun _ _ => sum_congr rfl fun _ _ => by ring
  --> l : ∀ (i j : Fin N), j ≠ i → 0 * ∫ (x : Config N), ψ x ^ 2 ≤ (0 * ((∫ (x : Config N), gradSqOf i ψ x) + ∫ (x : Config N), gradSqOf j ψ x) + ∫ (x : Config N), v ![x i, x j] * ψ x ^ 2) + ∑ a ∈ P.E, ∑ b ∈ P.E, K a b * rdm₂ ψ i j (P.fn a) (P.fn b)
  simp only [zero_mul, zero_add] at l
  --> l : ∀ (i j : Fin N), j ≠ i → 0 ≤ (∫ (x : Config N), v ![x i, x j] * ψ x ^ 2) + …
  have l2 := sum_nonneg (s := {i | spin up i = s}) fun i _ => sum_nonneg (s := {j | spin up j = s' ∧ j ≠ i}) fun j hj => l i j (mem_filter.1 hj).2.2
  --> l2 : 0 ≤ ∑ i with spin up i = s, ∑ i_1 with spin up i_1 = s' ∧ i_1 ≠ i, ((∫ (x : Config N), v ![x i, x i_1] * ψ x ^ 2) + ∑ a ∈ P.E, ∑ b ∈ P.E, K a b * rdm₂ ψ i i_1 (P.fn a) (P.fn b))
  simp only [sum_add_distrib] at l2
  --> l2 : 0 ≤ (∑ x with spin up x = s, ∑ x_1 with spin up x_1 = s' ∧ x_1 ≠ x, ∫ (x_2 : Config N), v ![x_2 x, x_2 x_1] * ψ x_2 ^ 2) + ∑ x with spin up x = s, ∑ x_1 with spin up x_1 = s' ∧ x_1 ≠ x, ∑ a ∈ P.E, ∑ b ∈ P.E, K a b * rdm₂ ψ x x_1 (P.fn a) (P.fn b)
  simp only [sum_comm (s := Finset.filter _ univ) (t := P.E), ← mul_sum] at l2
  --> l2 : 0 ≤ … + ∑ x ∈ P.E, ∑ x_1 ∈ P.E, K x x_1 * ∑ i with spin up i = s, ∑ i_1 with spin up i_1 = s' ∧ i_1 ≠ i, rdm₂ ψ i i_1 (P.fn x) (P.fn x_1)
  change 0 ≤ _ + ∑ e ∈ P.E, ∑ e' ∈ P.E, K e e' * spinRdm₂ up ψ s s' (P.x e) (P.y e) (P.x e') (P.y e') at l2
  --> l2 : 0 ≤ … + ∑ e ∈ P.E, ∑ e' ∈ P.E, K e e' * spinRdm₂ up ψ s s' (P.x e) (P.y e) (P.x e') (P.y e')
  rw [ex] at l2
  --> l2 : 0 ≤ … + (∑ e ∈ P.E, (d e + d (P.bar e)) * spinRdm₂ up ψ s s' (P.x e) (P.y e) (P.x e) (P.y e) - ∑ α ∈ range R, ∑ e ∈ P.E, t α e * ∑ e' ∈ P.E, t α e' * …)
  have q := sum_le_sum fun α hα => P.Q_le (hσ α) (ht α (mem_range.1 hα)) s s' hP hψ.rapid
  --> q : ∑ i ∈ range R, (1 - (if s = s' then 1 else 0) * σ i) * (P.M (t i) (spinRdm₁ up ψ s) + P.M (t i) (spinRdm₁ up ψ s') - P.M (t i) ov * ∫ (x : Config N), ψ x ^ 2) ≤ ∑ i ∈ range R, ∑ e ∈ P.E, t i e * ∑ e' ∈ P.E, t i e' * spinRdm₂ up ψ s s' (P.x e) (P.y e) (P.x e') (P.y e')
  have g : ∑ e ∈ P.E, (d e + d (P.bar e)) * spinRdm₂ up ψ s s' (P.x e) (P.y e) (P.x e) (P.y e) ≤ P.Dg d (spinRdm₁ up ψ s) + P.Dg d (spinRdm₁ up ψ s') := by
    rw [Dg, Dg, ← P.sum_bar fun e => d e * (ov (P.y e) (P.y e) * spinRdm₁ up ψ s' (P.x e) (P.x e)), ← sum_add_distrib]
    --> ⊢ … ≤ ∑ x ∈ P.E, (d x * (ov (P.y x) (P.y x) * spinRdm₁ up ψ s (P.x x) (P.x x)) + d (P.bar x) * (ov (P.y (P.bar x)) (P.y (P.bar x)) * spinRdm₁ up ψ s' (P.x (P.bar x)) (P.x (P.bar x))))
    refine sum_le_sum fun e he => ?_
    --> e : ι;  he : e ∈ P.E
    --> ⊢ … ≤ d e * (ov (P.y e) (P.y e) * spinRdm₁ up ψ s (P.x e) (P.x e)) + d (P.bar e) * (ov (P.y (P.bar e)) (P.y (P.bar e)) * spinRdm₁ up ψ s' (P.x (P.bar e)) (P.x (P.bar e)))
    have := G_le s s' hP hψ.rapid (P.rapid e he) (P.rapid' e he)
    --> this : spinRdm₂ up ψ s s' (P.x e) (P.y e) (P.x e) (P.y e) ≤ ov (P.y e) (P.y e) * spinRdm₁ up ψ s (P.x e) (P.x e) ∧ spinRdm₂ up ψ s s' (P.x e) (P.y e) (P.x e) (P.y e) ≤ ov (P.x e) (P.x e) * spinRdm₁ up ψ s' (P.y e) (P.y e)
    rw [P.swap e he, P.swap' e he, add_mul]
    --> ⊢ d e * … + d (P.bar e) * spinRdm₂ up ψ s s' (P.x e) (P.y e) (P.x e) (P.y e) ≤ … + d (P.bar e) * (ov (P.x e) (P.x e) * spinRdm₁ up ψ s' (P.y e) (P.y e))
    exact add_le_add (mul_le_mul_of_nonneg_left this.1 (hd e he)) (mul_le_mul_of_nonneg_left this.2 (hd _ (P.mem e he)))
  linarith

theorem total {v : ℝ → ℝ} {R R' : ℕ} {t : ℕ → ι → ℝ} {d d' : ι → ℝ} (hR : R' ≤ R) (h : P.Two (fun z => v ‖z 0 - z 1‖) R t d)
    (h' : P.Two (fun z => v ‖z 0 - z 1‖) R' t d') (hv : Weight fun z : Config 2 => v ‖z 0 - z 1‖)
    (hd : ∀ e ∈ P.E, 0 ≤ d e) (hd' : ∀ e ∈ P.E, 0 ≤ d' e) (ht : ∀ α < R, ∀ e ∈ P.E, t α (P.bar e) = (if α < R' then -1 else 1) * t α e)
    (hP : Pauli up ψ) (hψ : Test ψ) :
    ∑ s ∈ range 2, (∑ α ∈ range R, (if α < R' then 3 else 1) * P.M (t α) (spinRdm₁ up ψ s) - P.Dg d (spinRdm₁ up ψ s) - P.Dg d' (spinRdm₁ up ψ s))
      - (∑ α ∈ range R, (if α < R' then 3 else 1) * P.M (t α) ov) * ∫ x, ψ x ^ 2 ≤ ∑ i, ∑ j ∈ Iio i, ∫ x, v ‖x i - x j‖ * ψ x ^ 2 := by
  have hσ (α) : (if α < R' then -1 else 1 : ℝ) * (if α < R' then -1 else 1) = 1 := by split_ifs <;> norm_num
  have a (s s') := P.block h hv hd hσ ht s s' hP hψ
  --> a : ∀ (s s' : ℕ), ∑ α ∈ range R, (1 - (if s = s' then 1 else 0) * if α < R' then -1 else 1) * (P.M (t α) (spinRdm₁ up ψ s) + P.M (t α) (spinRdm₁ up ψ s') - P.M (t α) ov * ∫ (x : Config N), ψ x ^ 2) - P.Dg d (spinRdm₁ up ψ s) - P.Dg d (spinRdm₁ up ψ s') ≤ ∑ i with spin up i = s, ∑ j with spin up j = s' ∧ j ≠ i, ∫ (x : Config N), v ‖![x i, x j] 0 - ![x i, x j] 1‖ * ψ x ^ 2
  have b (s) := P.block (σ := fun _ => -1) h' hv hd' (by simp) (fun α hα e he => by rw [ht α (by omega) e he, if_pos hα]) s s hP hψ
  --> b : ∀ (s : ℕ), ∑ α ∈ range R', (1 - (if s = s then 1 else 0) * -1) * (P.M (t α) (spinRdm₁ up ψ s) + P.M (t α) (spinRdm₁ up ψ s) - P.M (t α) ov * ∫ (x : Config N), ψ x ^ 2) - P.Dg d' (spinRdm₁ up ψ s) - P.Dg d' (spinRdm₁ up ψ s) ≤ ∑ i with spin up i = s, ∑ j with spin up j = s ∧ j ≠ i, ∫ (x : Config N), v ‖![x i, x j] 0 - ![x i, x j] 1‖ * ψ x ^ 2
  have e := sum_pairs_by_spin (N := N) up fun i j => ∫ x, v ‖x i - x j‖ * ψ x ^ 2
  --> e : ∑ i, ∑ j < i, ((∫ (x : Config N), v ‖x i - x j‖ * ψ x ^ 2) + ∫ (x : Config N), v ‖x j - x i‖ * ψ x ^ 2) = ∑ s ∈ range 2, ∑ t ∈ range 2, ∑ i with spin up i = s, ∑ j with spin up j = t ∧ j ≠ i, ∫ (x : Config N), v ‖x i - x j‖ * ψ x ^ 2
  have sy : ∑ i : Fin N, ∑ j ∈ Iio i, ∫ x, v ‖x j - x i‖ * ψ x ^ 2 = ∑ i : Fin N, ∑ j ∈ Iio i, ∫ x, v ‖x i - x j‖ * ψ x ^ 2 :=
    sum_congr rfl fun i _ => sum_congr rfl fun j _ => by congr 1; funext x; /-> i : Fin N;  x✝¹ : i ∈ univ;  j : Fin N;  x✝ : j ∈ Iio i;  x : Config N  ⊢ v ‖x j - x i‖ * ψ x ^ 2 = v ‖x i - x j‖ * ψ x ^ 2 -/ rw [norm_sub_rev]
  have sp (F : ℕ → ℝ) : ∑ α ∈ range R, (if α < R' then 3 else 1) * F α = ∑ α ∈ range R, F α + 2 * ∑ α ∈ range R', F α := by
    rw [show range R' = (range R).filter (· < R') by ext; simp; omega, sum_filter, mul_sum, ← sum_add_distrib]
    --> ⊢ ∑ α ∈ range R, (if α < R' then 3 else 1) * F α = ∑ x ∈ range R, (F x + 2 * if x < R' then F x else 0)
    exact sum_congr rfl fun α _ => by split_ifs <;> ring
  have a0 := a 0 1
  --> a0 : ∑ α ∈ range R, (1 - (if 0 = 1 then 1 else 0) * if α < R' then -1 else 1) * (P.M (t α) (spinRdm₁ up ψ 0) + P.M (t α) (spinRdm₁ up ψ 1) - P.M (t α) ov * ∫ (x : Config N), ψ x ^ 2) - P.Dg d (spinRdm₁ up ψ 0) - P.Dg d (spinRdm₁ up ψ 1) ≤ ∑ i with spin up i = 0, ∑ j with spin up j = 1 ∧ j ≠ i, ∫ (x : Config N), v ‖![x i, x j] 0 - ![x i, x j] 1‖ * ψ x ^ 2
  have a1 := a 1 0
  --> a1 : ∑ α ∈ range R, (1 - (if 1 = 0 then 1 else 0) * if α < R' then -1 else 1) * (P.M (t α) (spinRdm₁ up ψ 1) + P.M (t α) (spinRdm₁ up ψ 0) - P.M (t α) ov * ∫ (x : Config N), ψ x ^ 2) - P.Dg d (spinRdm₁ up ψ 1) - P.Dg d (spinRdm₁ up ψ 0) ≤ ∑ i with spin up i = 1, ∑ j with spin up j = 0 ∧ j ≠ i, ∫ (x : Config N), v ‖![x i, x j] 0 - ![x i, x j] 1‖ * ψ x ^ 2
  have b0 := b 0
  --> b0 : ∑ α ∈ range R', (1 - (if 0 = 0 then 1 else 0) * -1) * (P.M (t α) (spinRdm₁ up ψ 0) + P.M (t α) (spinRdm₁ up ψ 0) - P.M (t α) ov * ∫ (x : Config N), ψ x ^ 2) - P.Dg d' (spinRdm₁ up ψ 0) - P.Dg d' (spinRdm₁ up ψ 0) ≤ ∑ i with spin up i = 0, ∑ j with spin up j = 0 ∧ j ≠ i, ∫ (x : Config N), v ‖![x i, x j] 0 - ![x i, x j] 1‖ * ψ x ^ 2
  have b1 := b 1
  --> b1 : ∑ α ∈ range R', (1 - (if 1 = 1 then 1 else 0) * -1) * (P.M (t α) (spinRdm₁ up ψ 1) + P.M (t α) (spinRdm₁ up ψ 1) - P.M (t α) ov * ∫ (x : Config N), ψ x ^ 2) - P.Dg d' (spinRdm₁ up ψ 1) - P.Dg d' (spinRdm₁ up ψ 1) ≤ ∑ i with spin up i = 1, ∑ j with spin up j = 1 ∧ j ≠ i, ∫ (x : Config N), v ‖![x i, x j] 0 - ![x i, x j] 1‖ * ψ x ^ 2
  simp only [Matrix.cons_val_zero, Matrix.cons_val_one, if_true, zero_ne_one, one_ne_zero, if_false, zero_mul, ← mul_sum, sum_sub_distrib,
    sum_add_distrib, ← sum_mul] at a0 a1 b0 b1
  --> a0 : (1 - 0) * (∑ x ∈ range R, P.M (t x) (spinRdm₁ up ψ 0) + ∑ x ∈ range R, P.M (t x) (spinRdm₁ up ψ 1) - (∑ i ∈ range R, P.M (t i) ov) * ∫ (x : Config N), ψ x ^ 2) - P.Dg d (spinRdm₁ up ψ 0) - P.Dg d (spinRdm₁ up ψ 1) ≤ ∑ i with spin up i = 0, ∑ j with spin up j = 1 ∧ j ≠ i, ∫ (x : Config N), v ‖x i - x j‖ * ψ x ^ 2
  --> a1 : (1 - 0) * (∑ x ∈ range R, P.M (t x) (spinRdm₁ up ψ 1) + ∑ x ∈ range R, P.M (t x) (spinRdm₁ up ψ 0) - (∑ i ∈ range R, P.M (t i) ov) * ∫ (x : Config N), ψ x ^ 2) - P.Dg d (spinRdm₁ up ψ 1) - P.Dg d (spinRdm₁ up ψ 0) ≤ ∑ i with spin up i = 1, ∑ j with spin up j = 0 ∧ j ≠ i, ∫ (x : Config N), v ‖x i - x j‖ * ψ x ^ 2
  --> b0 : (1 - 1 * -1) * (∑ x ∈ range R', P.M (t x) (spinRdm₁ up ψ 0) + ∑ x ∈ range R', P.M (t x) (spinRdm₁ up ψ 0) - (∑ i ∈ range R', P.M (t i) ov) * ∫ (x : Config N), ψ x ^ 2) - P.Dg d' (spinRdm₁ up ψ 0) - P.Dg d' (spinRdm₁ up ψ 0) ≤ ∑ i with spin up i = 0, ∑ j with spin up j = 0 ∧ j ≠ i, ∫ (x : Config N), v ‖x i - x j‖ * ψ x ^ 2
  --> b1 : (1 - 1 * -1) * (∑ x ∈ range R', P.M (t x) (spinRdm₁ up ψ 1) + ∑ x ∈ range R', P.M (t x) (spinRdm₁ up ψ 1) - (∑ i ∈ range R', P.M (t i) ov) * ∫ (x : Config N), ψ x ^ 2) - P.Dg d' (spinRdm₁ up ψ 1) - P.Dg d' (spinRdm₁ up ψ 1) ≤ ∑ i with spin up i = 1, ∑ j with spin up j = 1 ∧ j ≠ i, ∫ (x : Config N), v ‖x i - x j‖ * ψ x ^ 2
  simp only [sum_add_distrib, sy, sum_range_succ, sum_range_zero, sp] at e ⊢
  --> ⊢ 0 + (∑ α ∈ range R, P.M (t α) (spinRdm₁ up ψ 0) + 2 * ∑ α ∈ range R', P.M (t α) (spinRdm₁ up ψ 0) - P.Dg d (spinRdm₁ up ψ 0) - P.Dg d' (spinRdm₁ up ψ 0)) + (∑ α ∈ range R, P.M (t α) (spinRdm₁ up ψ 1) + 2 * ∑ α ∈ range R', P.M (t α) (spinRdm₁ up ψ 1) - P.Dg d (spinRdm₁ up ψ 1) - P.Dg d' (spinRdm₁ up ψ 1)) - (∑ α ∈ range R, P.M (t α) ov + 2 * ∑ α ∈ range R', P.M (t α) ov) * ∫ (x : Config N), ψ x ^ 2 ≤ …
  linarith

theorem two_of_gram {v U : Config 2 → ℝ} {R : ℕ} {t : ℕ → ι → ℝ} {d : ι → ℝ} {A B : Finset ι} {G : ι → ι → ℝ}
    (hE : ∀ F : ι → ℝ, ∑ e ∈ P.E, F e = ∑ e ∈ A, F e + ∑ e ∈ B, F e) (hA : A ⊆ P.E) (hv : Weight v)
    (hU : ∀ᵐ z, 0 < U z ∧ 1 ≤ U z * v z) (hd : ∀ e ∈ P.E, 0 ≤ d e) (hB : ∀ e ∈ B, 0 < d e + d (P.bar e))
    (hG : ∀ e ∈ A, ∀ e' ∈ A, HasInt (fun z => U z * (P.fn e z * P.fn e' z)) (G e e'))
    (h : Numerics.psd R fun α β => (if α = β then 1 else 0) - (∑ e ∈ A, ∑ e' ∈ A, t α e * G e e' * t β e' +
      ∑ e ∈ B, t α e / (d e + d (P.bar e)) * t β e)) : P.Two v R t d := by
  intro u hu
  --> u : Config 2 → ℝ;  hu : Test u
  --> ⊢ ∑ α ∈ range R, (∑ e ∈ P.E, t α e * ∫ (z : Config 2), P.fn e z * u z) ^ 2 ≤ (∫ (z : Config 2), v z * u z ^ 2) + ∑ e ∈ P.E, (d e + d (P.bar e)) * (∫ (z : Config 2), P.fn e z * u z) ^ 2
  let m e := ∫ z, P.fn e z * u z
  let y α := ∑ e ∈ P.E, t α e * m e
  let c e := ∑ α ∈ range R, t α e * y α
  have q := quad_le h y
  --> q : quad R (fun i j => ∑ e ∈ A, ∑ e' ∈ A, t i e * G e e' * t j e' + ∑ e ∈ B, t i e / (d e + d (P.bar e)) * t j e) y ≤ quad R (fun i j => if i = j then 1 else 0) y
  rw [quad_diagonal fun _ => 1, quad_add] at q
  --> q : quad R (fun i j => …) y + quad R (fun i j => …) y ≤ ∑ i ∈ range R, 1 * y i ^ 2
  simp only [quad_sum, quad_outer, one_mul] at q
  --> q : ∑ x ∈ A, ∑ x_1 ∈ A, (∑ i ∈ range R, t i x * G x x_1 * y i) * ∑ i ∈ range R, t i x_1 * y i + ∑ x ∈ B, (∑ i ∈ range R, t i x / (d x + d (P.bar x)) * y i) * ∑ i ∈ range R, t i x * y i ≤ ∑ x ∈ range R, y x ^ 2
  simp only [mul_right_comm _ (G _ _) (y _), div_mul_eq_mul_div _ _ (y _), ← sum_div, ← sum_mul] at q
  --> q : ∑ x ∈ A, ∑ x_1 ∈ A, (∑ i ∈ range R, t i x * y i) * G x x_1 * ∑ i ∈ range R, t i x_1 * y i + ∑ x ∈ B, (∑ i ∈ range R, t i x * y i) / (d x + d (P.bar x)) * ∑ i ∈ range R, t i x * y i ≤ ∑ x ∈ range R, y x ^ 2
  change ∑ e ∈ A, ∑ e' ∈ A, c e * G e e' * c e' + ∑ e ∈ B, c e / _ * c e ≤ _ at q
  --> q : ∑ e ∈ A, ∑ e' ∈ A, c e * G e e' * c e' + ∑ e ∈ B, c e / (d e + d (P.bar e)) * c e ≤ ∑ x ∈ range R, y x ^ 2
  have e1 : ∑ α ∈ range R, y α ^ 2 = ∑ e ∈ P.E, c e * m e := by
    simp only [c, sum_mul]
    --> ⊢ ∑ α ∈ range R, y α ^ 2 = ∑ x ∈ P.E, ∑ i ∈ range R, t i x * y i * m x
    rw [sum_comm]
    --> ⊢ ∑ α ∈ range R, y α ^ 2 = ∑ y_1 ∈ range R, ∑ x ∈ P.E, t y_1 x * y y_1 * m x
    refine sum_congr rfl fun α _ => ?_
    --> α : ℕ;  x✝ : α ∈ range R  ⊢ y α ^ 2 = ∑ x ∈ P.E, t α x * y α * m x
    simp only [mul_right_comm _ (y α), ← sum_mul, sq]; /-> ⊢ y α * y α = (∑ i ∈ P.E, t α i * m i) * y α -/ rfl
  have i1 := (HasInt.sum (s := A) fun e he => (hasInt ((P.rapid_fn e (hA he)).mul_slow hu.slow).integrable).mul (c e)).mul 2
  --> i1 : HasInt (fun x => 2 * ∑ i ∈ A, c i * (P.fn i x * u x)) (2 * ∑ i ∈ A, c i * ∫ (x : Config 2), P.fn i x * u x)
  have i2 := (hasInt (f := fun z => v z * u z ^ 2) (by fun_prop)).add (HasInt.bil hG c c)
  --> i2 : HasInt (fun x => v x * u x ^ 2 + U x * ((∑ i ∈ A, c i * P.fn i x) * ∑ j ∈ A, c j * P.fn j x)) ((∫ (x : Config 2), v x * u x ^ 2) + ∑ i ∈ A, ∑ j ∈ A, c i * G i j * c j)
  have l := integral_mono_ae i1.1 i2.1 (hU.mono fun z ⟨p, o⟩ => by
    --> z : Config 2;  x✝ : 0 < U z ∧ 1 ≤ U z * v z;  p : 0 < U z;  o : 1 ≤ U z * v z
    --> ⊢ (fun x => 2 * ∑ i ∈ A, c i * (P.fn i x * u x)) z ≤ (fun x => v x * u x ^ 2 + U x * ((∑ i ∈ A, c i * P.fn i x) * ∑ j ∈ A, c j * P.fn j x)) z
    simp only [← mul_assoc (c _), ← sum_mul]
    --> ⊢ 2 * ((∑ i ∈ A, c i * P.fn i z) * u z) ≤ v z * u z ^ 2 + U z * ((∑ i ∈ A, c i * P.fn i z) * ∑ i ∈ A, c i * P.fn i z)
    generalize ∑ e ∈ A, c e * P.fn e z = F
    --> F : ℝ  ⊢ 2 * (F * u z) ≤ v z * u z ^ 2 + U z * (F * F)
    refine le_of_mul_le_mul_left ?_ p
    --> ⊢ U z * (2 * (F * u z)) ≤ U z * (v z * u z ^ 2 + U z * (F * F))
    nlinarith [sq_nonneg (U z * F - u z), mul_le_mul_of_nonneg_right o (sq_nonneg (u z))])
  --> l : ∫ (x : Config 2), 2 * ∑ i ∈ A, c i * (P.fn i x * u x) ≤ ∫ (x : Config 2), v x * u x ^ 2 + U x * ((∑ i ∈ A, c i * P.fn i x) * ∑ j ∈ A, c j * P.fn j x)
  rw [i1.2, i2.2] at l
  --> l : 2 * ∑ i ∈ A, c i * ∫ (x : Config 2), P.fn i x * u x ≤ (∫ (x : Config 2), v x * u x ^ 2) + ∑ i ∈ A, ∑ j ∈ A, c i * G i j * c j
  have l2 : 2 * ∑ e ∈ B, c e * m e ≤ ∑ e ∈ B, (d e + d (P.bar e)) * m e ^ 2 + ∑ e ∈ B, c e / (d e + d (P.bar e)) * c e := by
    rw [mul_sum, ← sum_add_distrib]
    --> ⊢ ∑ i ∈ B, 2 * (c i * m i) ≤ ∑ x ∈ B, ((d x + d (P.bar x)) * m x ^ 2 + c x / (d x + d (P.bar x)) * c x)
    refine sum_le_sum fun e he => ?_
    --> e : ι;  he : e ∈ B
    --> ⊢ 2 * (c e * m e) ≤ (d e + d (P.bar e)) * m e ^ 2 + c e / (d e + d (P.bar e)) * c e
    have p := hB e he
    --> p : 0 < d e + d (P.bar e)
    generalize d e + d (P.bar e) = ε at p
    --> ε : ℝ;  p : 0 < ε  ⊢ 2 * (c e * m e) ≤ ε * m e ^ 2 + c e / ε * c e
    rw [← sub_nonneg, show ε * m e ^ 2 + c e / ε * c e - 2 * (c e * m e) = (ε * m e - c e) ^ 2 / ε by field_simp; /-> ⊢ ε ^ 2 * m e ^ 2 + c e ^ 2 - ε * m e * c e * 2 = (ε * m e - c e) ^ 2 -/ ring]
    --> ⊢ 0 ≤ (ε * m e - c e) ^ 2 / ε
    positivity
  have l3 : 0 ≤ ∑ e ∈ A, (d e + d (P.bar e)) * m e ^ 2 :=
    sum_nonneg fun e he => mul_nonneg (add_nonneg (hd e (hA he)) (hd _ (P.mem e (hA he)))) (sq_nonneg _)
  change ∑ α ∈ range R, y α ^ 2 ≤ _ + ∑ e ∈ P.E, _ * m e ^ 2
  --> ⊢ ∑ α ∈ range R, y α ^ 2 ≤ (∫ (z : Config 2), v z * u z ^ 2) + ∑ e ∈ P.E, (d e + d (P.bar e)) * m e ^ 2
  change 2 * ∑ e ∈ A, c e * m e ≤ _ at l
  --> l : 2 * ∑ e ∈ A, c e * m e ≤ (∫ (x : Config 2), v x * u x ^ 2) + ∑ i ∈ A, ∑ j ∈ A, c i * G i j * c j
  rw [hE] at e1 ⊢
  --> e1 : ∑ α ∈ range R, y α ^ 2 = ∑ e ∈ A, c e * m e + ∑ e ∈ B, c e * m e
  --> ⊢ ∑ α ∈ range R, y α ^ 2 ≤ (∫ (z : Config 2), v z * u z ^ 2) + (∑ e ∈ A, (d e + d (P.bar e)) * m e ^ 2 + ∑ e ∈ B, (d e + d (P.bar e)) * m e ^ 2)
  linarith

end Pairs
end CV
end
end

-- Module Pq2
def Pq2.Facts : Prop :=
  (∀ «i» : ℕ, «i» < (80000 : ℕ) → ((1 : ℝ) ≤ ((Numerics.«pLow» ((Nat.cast «i» : ℝ) / (10000 : ℝ)) ((Nat.cast («i» + (1 : ℕ)) : ℝ) / (10000 : ℝ))) * (((1 : ℝ) / ((Nat.cast («i» + (1 : ℕ)) : ℝ) / (10000 : ℝ))) - ((Numerics.erf ((Numerics.«sMu») * ((Nat.cast («i» + (1 : ℕ)) : … (the rest restates the numerics in Lean)
section
/-! The short-range repulsion lies above a matrix. -/
noncomputable section
open MeasureTheory QM Finset Numerics
namespace CV

theorem soft_sub (μ ν r : ℝ) : softCoulomb ν r - softCoulomb μ r = 2 / √Real.pi * ∫ t in μ..ν, Real.exp (-t ^ 2 * r ^ 2) := by
  rw [softCoulomb, softCoulomb, ← mul_sub, intervalIntegral.integral_interval_sub_left] <;> exact Continuous.intervalIntegrable (by fun_prop) _ _

theorem vs_anti {r R : ℝ} (hr : 0 < r) (h : r ≤ R) : vs R ≤ vs r := by
  refine le_of_tendsto ((tendsto_softCoulomb (hr.trans_le h)).sub_const (softCoulomb sMu R)) ?_
  --> ⊢ ∀ᶠ (c : ℝ) in Filter.atTop, softCoulomb c R - softCoulomb sMu R ≤ vs r
  filter_upwards [Filter.eventually_ge_atTop sMu] with ν hν
  --> ν : ℝ;  hν : sMu ≤ ν  ⊢ softCoulomb ν R - softCoulomb sMu R ≤ vs r
  refine le_trans ?_ (sub_le_sub_right (softCoulomb_le ν hr) _)
  --> ⊢ softCoulomb ν R - softCoulomb sMu R ≤ softCoulomb ν r - softCoulomb sMu r
  rw [soft_sub, soft_sub]
  --> ⊢ 2 / √Real.pi * ∫ (t : ℝ) in sMu..ν, Real.exp (-t ^ 2 * R ^ 2) ≤ 2 / √Real.pi * ∫ (t : ℝ) in sMu..ν, Real.exp (-t ^ 2 * r ^ 2)
  refine mul_le_mul_of_nonneg_left (intervalIntegral.integral_mono_on hν (Continuous.intervalIntegrable (by fun_prop) _ _) (Continuous.intervalIntegrable (by fun_prop) _ _)
    fun t _ => ?_) (by positivity)
  --> t : ℝ;  x✝ : t ∈ Set.Icc sMu ν  ⊢ Real.exp (-t ^ 2 * R ^ 2) ≤ Real.exp (-t ^ 2 * r ^ 2)
  rw [neg_mul, neg_mul]; /-> ⊢ Real.exp (-(t ^ 2 * R ^ 2)) ≤ Real.exp (-(t ^ 2 * r ^ 2)) -/ gcongr

def Uinv (r : ℝ) : ℝ := ∑ s ∈ range (pN + 1), pC s * Real.exp (-pA s * r ^ 2)

theorem Uinv_vs (hn : Nuc.Facts) (h : Pq2.Facts) {r : ℝ} (hr : 0 < r) : 0 < Uinv r ∧ 1 ≤ Uinv r * vs r := by
  obtain ⟨h1, ⟨n1, n2, n3⟩, h2, -⟩ := h
  --> h1 : ∀ i < 80000, 1 ≤ pLow (↑i / 10000) (↑(i + 1) / 10000) * (1 / (↑(i + 1) / 10000) - erf (sMu * (↑(i + 1) / 10000)) / (↑(i + 1) / 10000))
  --> n1 : sMu ≤ pNu;  n2 : pA pN + pNu ^ 2 ≤ 0;  n3 : ∀ s < pN, pA pN ≤ pA s
  --> h2 : 1 ≤ (pC pN + ∑ s ∈ range pN, min 0 (pC s) * Real.exp (-(pA s - pA pN) * 64)) * (2 / √Real.pi * (pNu - sMu) * Real.exp (-(pA pN + pNu ^ 2) * 64))
  have fin {a b A B : ℝ} (b0 : 0 ≤ b) (h : 1 ≤ a * b) (ha : a ≤ A) (hb : b ≤ B) : 0 < A ∧ 1 ≤ A * B :=
    have a0 : 0 < a := by by_contra! n; /-> n : a ≤ 0  ⊢ False -/ nlinarith
    ⟨a0.trans_le ha, h.trans (mul_le_mul ha hb b0 (a0.le.trans ha))⟩
  rcases le_total r 8 with l | l
  --> l : r ≤ 8
  · obtain ⟨i, hi, i1, i2⟩ := exists_mesh_cell (m := 80000) (x := r) (fun i => (i : ℝ) / 10000) (by norm_num) ⟨by simpa using hr.le, by norm_num [l]⟩
    --> i : ℕ;  hi : i < 80000;  i1 : ↑i / 10000 ≤ r;  i2 : r ≤ ↑(i + 1) / 10000
    have c := h1 i hi
    --> c : 1 ≤ pLow (↑i / 10000) (↑(i + 1) / 10000) * (1 / (↑(i + 1) / 10000) - erf (sMu * (↑(i + 1) / 10000)) / (↑(i + 1) / 10000))
    have i0 : (0 : ℝ) ≤ i / 10000 := by positivity
    generalize (i : ℝ) / 10000 = a at *
    --> a : ℝ;  i1 : a ≤ r
    --> c : 1 ≤ pLow a (↑(i + 1) / 10000) * (1 / (↑(i + 1) / 10000) - erf (sMu * (↑(i + 1) / 10000)) / (↑(i + 1) / 10000))
    --> i0 : 0 ≤ a
    generalize ((i + 1 : ℕ) : ℝ) / 10000 = b at *
    --> b : ℝ;  i2 : r ≤ b;  c : 1 ≤ pLow a b * (1 / b - erf (sMu * b) / b)
    have b0 := hr.trans_le i2
    --> b0 : 0 < b
    rw [← softCoulomb_eq_erf _ b0.ne'] at c
    --> c : 1 ≤ pLow a b * (1 / b - softCoulomb sMu b)
    refine fin (sub_nonneg.2 (softCoulomb_le _ b0)) c (sum_le_sum fun s _ => ?_) (vs_anti hr i2)
    --> s : ℕ;  x✝ : s ∈ range (pN + 1)
    --> ⊢ min (pC s * Real.exp (-pA s * a ^ 2)) (pC s * Real.exp (-pA s * b ^ 2)) ≤ pC s * Real.exp (-pA s * r ^ 2)
    have q1 : a ^ 2 ≤ r ^ 2 := by gcongr
    have q2 : r ^ 2 ≤ b ^ 2 := by gcongr
    rcases le_total 0 (pC s) with x | x <;> rcases le_total 0 (pA s) with y | y
    --> x : 0 ≤ pC s;  y : 0 ≤ pA s
    · exact min_le_of_right_le (mul_le_mul_of_nonneg_left (Real.exp_le_exp.2 (by nlinarith)) x)
    --> x : 0 ≤ pC s;  y : pA s ≤ 0
    · exact min_le_of_left_le (mul_le_mul_of_nonneg_left (Real.exp_le_exp.2 (by nlinarith)) x)
    --> x : pC s ≤ 0;  y : 0 ≤ pA s
    · exact min_le_of_left_le (mul_le_mul_of_nonpos_left (Real.exp_le_exp.2 (by nlinarith)) x)
    --> x : pC s ≤ 0;  y : pA s ≤ 0
    · exact min_le_of_right_le (mul_le_mul_of_nonpos_left (Real.exp_le_exp.2 (by nlinarith)) x)
  --> l : 8 ≤ r
  have q : 64 ≤ r ^ 2 := by nlinarith
  have d := sub_nonneg.2 n1
  --> d : 0 ≤ pNu - sMu
  have v : 2 / √Real.pi * (pNu - sMu) * Real.exp (-pNu ^ 2 * r ^ 2) ≤ vs r := by
    refine le_trans ?_ (sub_le_sub_right (softCoulomb_le pNu hr) _)
    --> ⊢ 2 / √Real.pi * (pNu - sMu) * Real.exp (-pNu ^ 2 * r ^ 2) ≤ softCoulomb pNu r - softCoulomb sMu r
    rw [soft_sub, mul_assoc, ← smul_eq_mul (pNu - sMu), ← intervalIntegral.integral_const]
    --> ⊢ 2 / √Real.pi * ∫ (x : ℝ) in sMu..pNu, Real.exp (-pNu ^ 2 * r ^ 2) ≤ 2 / √Real.pi * ∫ (t : ℝ) in sMu..pNu, Real.exp (-t ^ 2 * r ^ 2)
    refine mul_le_mul_of_nonneg_left (intervalIntegral.integral_mono_on n1 (by simp) (Continuous.intervalIntegrable (by fun_prop) _ _) fun t ht => ?_) (by positivity)
    --> t : ℝ;  ht : t ∈ Set.Icc sMu pNu  ⊢ Real.exp (-pNu ^ 2 * r ^ 2) ≤ Real.exp (-t ^ 2 * r ^ 2)
    rw [neg_mul, neg_mul]; gcongr; /-> ⊢ 0 ≤ t -/ exacts [hn.1.1.le.trans ht.1, ht.2]
  have := fin (A := Uinv r * Real.exp (pA pN * r ^ 2)) (B := vs r * Real.exp (-pA pN * r ^ 2)) (by positivity) h2 (by
    --> ⊢ pC pN + ∑ s ∈ range pN, min 0 (pC s) * Real.exp (-(pA s - pA pN) * 64) ≤ Uinv r * Real.exp (pA pN * r ^ 2)
    rw [Uinv, sum_mul, sum_range_succ, add_comm]
    --> ⊢ … + pC pN ≤ ∑ x ∈ range pN, pC x * Real.exp (-pA x * r ^ 2) * Real.exp (pA pN * r ^ 2) + pC pN * Real.exp (-pA pN * r ^ 2) * Real.exp (pA pN * r ^ 2)
    simp only [mul_assoc, ← Real.exp_add]
    --> ⊢ … ≤ ∑ x ∈ range pN, pC x * Real.exp (-pA x * r ^ 2 + pA pN * r ^ 2) + pC pN * Real.exp (-pA pN * r ^ 2 + pA pN * r ^ 2)
    refine add_le_add (sum_le_sum fun s hs => ?_) (by simp)
    --> s : ℕ;  hs : s ∈ range pN
    --> ⊢ min 0 (pC s) * Real.exp (-(pA s - pA pN) * 64) ≤ pC s * Real.exp (-pA s * r ^ 2 + pA pN * r ^ 2)
    exact (mul_le_mul_of_nonpos_left (Real.exp_le_exp.2 (by nlinarith [n3 s (mem_range.1 hs)])) (min_le_left _ _)).trans
      (mul_le_mul_of_nonneg_right (min_le_right _ _) (Real.exp_pos _).le)) (by
    --> ⊢ 2 / √Real.pi * (pNu - sMu) * Real.exp (-(pA pN + pNu ^ 2) * 64) ≤ vs r * Real.exp (-pA pN * r ^ 2)
    refine le_trans ?_ (mul_le_mul_of_nonneg_right v (Real.exp_pos _).le)
    --> ⊢ … ≤ 2 / √Real.pi * (pNu - sMu) * Real.exp (-pNu ^ 2 * r ^ 2) * Real.exp (-pA pN * r ^ 2)
    rw [mul_assoc _ (Real.exp _), ← Real.exp_add]
    --> ⊢ … ≤ 2 / √Real.pi * (pNu - sMu) * Real.exp (-pNu ^ 2 * r ^ 2 + -pA pN * r ^ 2)
    exact mul_le_mul_of_nonneg_left (Real.exp_le_exp.2 (by nlinarith)) (by positivity))
  --> this : 0 < Uinv r * Real.exp (pA pN * r ^ 2) ∧ 1 ≤ Uinv r * Real.exp (pA pN * r ^ 2) * (vs r * Real.exp (-pA pN * r ^ 2))
  rw [mul_mul_mul_comm, ← Real.exp_add] at this
  --> this : 0 < Uinv r * Real.exp (pA pN * r ^ 2) ∧ 1 ≤ Uinv r * vs r * Real.exp (pA pN * r ^ 2 + -pA pN * r ^ 2)
  exact ⟨pos_of_mul_pos_left this.1 (Real.exp_pos _).le, by simpa using this.2⟩

def orb (f a : ℕ) (x : Space) : ℝ := ∑ h ∈ range (pLen a), pU f a h * bas (pSt a + h) x

theorem weight_vs {E : Type*} [NormedAddCommGroup E] [NormedSpace ℝ E] [MeasureSpace E] [BorelSpace E]
    [FiniteDimensional ℝ E] [(volume : Measure E).IsAddHaarMeasure] (hn : Nuc.Facts) {d : E → ℝ} (hd : Continuous d) (hw : Weight fun x => 1 / d x) :
    Weight fun x => vs (d x) :=
  hw.sub (Slow.of_bounded (continuous_softCoulomb continuous_const hd).measurable _ fun _ => abs_softCoulomb_le hn.1.1.le _).weight

section
variable (hB : Bas.Facts) (h : Pq2.Facts)
include h

theorem pSt_lt (a g : ℕ) (hg : g ∈ range (pLen a)) : pSt a + g < bN := by
  rw [mem_range, pLen] at hg
  --> hg : g < if a < pP then 1 else bN
  unfold pSt
  --> ⊢ (if a < pP then pB a else 0) + g < bN
  split_ifs at * with l
  --> l : a < pP;  hg : g < 1  ⊢ pB a + g < bN
  · have := (h.2.2.2.1.2 a l).1; /-> this : pB a < bN -/ omega
  --> l : ¬a < pP;  hg : g < bN  ⊢ 0 + g < bN
  · omega

include hB
theorem nice_orb (f a) : Nice (orb f a) := nice_sum _ _ fun g hg => nice_bas hB (bN_lt hB (pSt_lt h a g hg))

theorem orb_int (f a) {r : Space → ℝ} (hr : Slow r) : ∫ x, orb f a x * r x = ∑ g ∈ range (pLen a), pU f a g * ∫ x, bas (pSt a + g) x * r x :=
  int_sum_mul _ _ (fun g hg => (nice_bas hB (bN_lt hB (pSt_lt h a g hg))).rapid) hr

theorem pFS_eq (f a) {q} (hq : q < bM) : ∫ x, bas q x * orb f a x = pFS f a q := by
  rw [← ov, ov_comm, ov, orb_int hB h _ _ (nice_bas hB hq).rapid.slow]
  --> ⊢ ∑ g ∈ range (pLen a), pU f a g * ∫ (x : Space), bas (pSt a + g) x * bas q x = pFS f a q
  exact sum_congr rfl fun g hg => by rw [← ov, ov_comm, ov, bS_eq hB hq (bN_lt hB (pSt_lt h a g hg))]

theorem pFF_eq (f a b) : ov (orb f a) (orb f b) = pFF f a b := by
  rw [ov, orb_int hB h _ _ (nice_orb hB h f b).rapid.slow]
  --> ⊢ ∑ g ∈ range (pLen a), pU f a g * ∫ (x : Space), bas (pSt a + g) x * orb f b x = pFF f a b
  exact sum_congr rfl fun g hg => by rw [pFS_eq hB h f b (bN_lt hB (pSt_lt h a g hg))]

def prs (f : ℕ) : Pairs (Σ _ : ℕ, ℕ) where
  E := (range pF).sigma fun a => range (pK a)
  x e := orb f e.1
  y e := orb f (pJ (pO e.1 + e.2))
  bar e := ⟨pJ (pO e.1 + e.2), pBar (pO e.1 + e.2)⟩
  rapid _ _ := (nice_orb hB h _ _).rapid
  mem e he := by
    --> ⊢ ⟨pJ (pO e.fst + e.snd), pBar (pO e.fst + e.snd)⟩ ∈ (range pF).sigma fun a => range (pK a)
    simp only [mem_sigma, mem_range] at he ⊢
    --> he : e.fst < pF ∧ e.snd < pK e.fst
    --> ⊢ pJ (pO e.fst + e.snd) < pF ∧ pBar (pO e.fst + e.snd) < pK (pJ (pO e.fst + e.snd))
    obtain ⟨-, a, -, b, -⟩ := h.2.2.2.2.1 _ he.1 _ he.2
    --> a : pJ (pO e.fst + e.snd) < pF;  b : pBar (pO e.fst + e.snd) < pK (pJ (pO e.fst + e.snd))
    exact ⟨a, b⟩
  inv e he := by
    --> ⊢ ⟨pJ (pO ⟨pJ (pO e.fst + e.snd), pBar (pO e.fst + e.snd)⟩.fst + ⟨pJ (pO e.fst + e.snd), pBar (pO e.fst + e.snd)⟩.snd), pBar (pO ⟨pJ (pO e.fst + e.snd), pBar (pO e.fst + e.snd)⟩.fst + ⟨pJ (pO e.fst + e.snd), pBar (pO e.fst + e.snd)⟩.snd)⟩ = e
    simp only [mem_sigma, mem_range] at he ⊢
    --> he : e.fst < pF ∧ e.snd < pK e.fst
    --> ⊢ ⟨pJ (pO (pJ (pO e.fst + e.snd)) + pBar (pO e.fst + e.snd)), pBar (pO (pJ (pO e.fst + e.snd)) + pBar (pO e.fst + e.snd))⟩ = e
    obtain ⟨-, -, -, -, a, b⟩ := h.2.2.2.2.1 _ he.1 _ he.2
    --> a : pJ (pO (pJ (pO e.fst + e.snd)) + pBar (pO e.fst + e.snd)) = e.fst
    --> b : pBar (pO (pJ (pO e.fst + e.snd)) + pBar (pO e.fst + e.snd)) = e.snd
    rw [a, b]
  swap _ _ := rfl

theorem pG_int (f) {e e' : ℕ} (a : pI e < pP) (b : pJ e < pP) (c : pI e' < pP) (d : pJ e' < pP) :
    HasInt (fun z : Config 2 => Uinv ‖z 0 - z 1‖ * (orb f (pI e) (z 0) * orb f (pJ e) (z 1) * (orb f (pI e') (z 0) * orb f (pJ e') (z 1)))) (pG e e') := by
  have ap {a} (ha : a < pP) := bA_pos hB (bN_lt hB (h.2.2.2.1.2 a ha).1)
  --> ap : ∀ {a : ℕ}, a < pP → 0 < bA (pB a)
  have pr {a b} (ha : a < pP) (hb : b < pP) (x) : orb f a x * orb f b x = Real.exp (-(bA (pB a) * bA (pB b) / (bA (pB a) + bA (pB b))) * bD (pB a) (pB b)) *
      gau (bA (pB a) + bA (pB b)) !₂[pMid a b 0, pMid a b 1, pMid a b 2] x := by
    simp only [orb, pLen, pU, pSt, ha, hb, if_true, sum_range_one, one_mul, add_zero]
    --> ⊢ bas (pB a) x * bas (pB b) x = …
    rw [bas, bas, gau_mul (add_pos (ap ha) (ap hb)), bD_eq]
    --> ⊢ Real.exp (… * ‖bpos (pB a) - bpos (pB b)‖ ^ 2) * gau (bA (pB a) + bA (pB b)) (mid (bA (pB a)) (bpos (pB a)) (bA (pB b)) (bpos (pB b))) x = Real.exp (-(bA (pB a) * bA (pB b) / (bA (pB a) + bA (pB b))) * ‖bpos (pB a) - bpos (pB b)‖ ^ 2) * …
    congr 2; ext k; /-> k : Fin 3  ⊢ ….ofLp k = ….ofLp k -/ fin_cases k <;> rfl
  simp only [mul_mul_mul_comm (orb f (pI e) _) (orb f (pJ e) _), pr a c, pr b d, Uinv, sum_mul, pG, ← dist3]
  rw [mul_sum]
  refine HasInt.sum fun s hs => ?_
  --> s : ℕ;  hs : s ∈ range (pN + 1)  ⊢ (long)
  have big {a} (ha : a < pP) := (h.2.2.2.1.2 a ha).2 s (mem_range.1 hs)
  --> big : ∀ {a : ℕ}, a < pP → 0 < bA (pB a) + pA s  ⊢ (long)
  have p0 := add_pos (ap a) (ap c)
  --> p0 : 0 < bA (pB (pI e)) + bA (pB (pI e'))  ⊢ (long)
  have q0 := add_pos (ap b) (ap d)
  --> q0 : 0 < bA (pB (pJ e)) + bA (pB (pJ e'))  ⊢ (long)
  have p1 : 0 < bA (pB (pI e)) + bA (pB (pI e')) + 2 * pA s := by linarith [big a, big c]
  have q1 : 0 < bA (pB (pJ e)) + bA (pB (pJ e')) + 2 * pA s := by linarith [big b, big d]
  simp only [bS, ovl, pInv]
  generalize Real.exp (_ * bD (pB (pI e)) _) = K
  --> K : ℝ  ⊢ (long)
  generalize Real.exp (_ * bD (pB (pJ e)) _) = L
  --> L : ℝ  ⊢ (long)
  generalize bA (pB (pI e)) + bA (pB (pI e')) = p at *
  --> p : ℝ;  p0 : 0 < p;  p1 : 0 < p + 2 * pA s  ⊢ (long)
  generalize bA (pB (pJ e)) + bA (pB (pJ e')) = q at *
  --> q : ℝ;  q0 : 0 < q;  q1 : 0 < q + 2 * pA s  ⊢ (long)
  generalize pA s = γ at *
  --> γ : ℝ;  big : ∀ {a : ℕ}, a < pP → 0 < bA (pB a) + γ;  p1 : 0 < p + 2 * γ;  q1 : 0 < q + 2 * γ
  --> ⊢ (long)
  have g1 : 0 < γ + q := by linarith
  have y0 : 0 < 1 + γ * (1 / p + 1 / q) := by
    rw [show 1 + γ * (1 / p + 1 / q) = (p + 2 * γ) / (2 * p) + (q + 2 * γ) / (2 * q) by field_simp; ring]; /-> ⊢ 0 < (p + 2 * γ) / (2 * p) + (q + 2 * γ) / (2 * q) -/ positivity
  have ey : p + γ * q / (γ + q) = p * q * (1 + γ * (1 / p + 1 / q)) / (γ + q) := by field_simp; /-> ⊢ p * (γ + q) + γ * q = p * q + γ * (q + p) -/ ring
  generalize 1 + γ * (1 / p + 1 / q) = y at *
  --> y : ℝ;  y0 : 0 < y;  ey : p + γ * q / (γ + q) = p * q * y / (γ + q)  ⊢ (long)
  generalize (!₂[pMid (pI e) _ 0, _, _] : Space) = P
  --> P : WithLp 2 (Fin 3 → ℝ)
  --> ⊢ HasInt (fun z => pC s * Real.exp (-γ * ‖z 0 - z 1‖ ^ 2) * (K * gau p P (z 0) * (L * gau q !₂[pMid (pJ e) (pJ e') 0, pMid (pJ e) (pJ e') 1, pMid (pJ e) (pJ e') 2] (z 1)))) (√(Real.pi / p) ^ 3 * K * (√(Real.pi / q) ^ 3 * L) * (pC s * pMean γ y (‖P - !₂[pMid (pJ e) (pJ e') 0, pMid (pJ e) (pJ e') 1, pMid (pJ e) (pJ e') 2]‖ ^ 2)))
  generalize (!₂[pMid (pJ e) _ 0, _, _] : Space) = Q
  --> Q : WithLp 2 (Fin 3 → ℝ)
  --> ⊢ HasInt (fun z => … * (K * gau p P (z 0) * (L * gau q Q (z 1)))) (… * (pC s * pMean γ y (‖P - Q‖ ^ 2)))
  refine ((gau_pair (a := p) (A := P) (B := Q) g1 (by rw [ey]; positivity)).mul (pC s * K * L)).congr (fun z => by ring) ?_
  --> ⊢ … * (pC s * pMean γ y (‖P - Q‖ ^ 2)) = pC s * K * L * (√(Real.pi / (γ + q)) ^ 3 * ovl p (γ * q / (γ + q)) (‖P - Q‖ ^ 2))
  rw [ovl, ey, pMean, show p * (γ * q / (γ + q)) / (p * q * y / (γ + q)) = γ / y by field_simp]
  --> ⊢ … * (pC s * (Real.exp (-(γ / y) * ‖P - Q‖ ^ 2) / √y ^ 3)) = pC s * K * L * (√(Real.pi / (γ + q)) ^ 3 * (√(Real.pi / (p * q * y / (γ + q))) ^ 3 * Real.exp (-(γ / y) * ‖P - Q‖ ^ 2)))
  generalize Real.exp _ = E
  --> E : ℝ  ⊢ … * (pC s * (E / √y ^ 3)) = pC s * K * L * (√(Real.pi / (γ + q)) ^ 3 * (… * E))
  simp only [Real.sqrt_div Real.pi_pos.le, Real.sqrt_div' _ g1.le, Real.sqrt_mul' _ y0.le, Real.sqrt_mul p0.le]
  --> ⊢ (√Real.pi / √p) ^ 3 * K * ((√Real.pi / √q) ^ 3 * L) * (pC s * (E / √y ^ 3)) = pC s * K * L * ((√Real.pi / √(γ + q)) ^ 3 * ((√Real.pi / (√p * √q * √y / √(γ + q))) ^ 3 * E))
  field_simp

theorem pq_two (hn : Nuc.Facts) {f s : ℕ} (hf : f < fK) (hs : s < 2) :
    (prs hB h f).Two (fun z => vs ‖z 0 - z 1‖) (pR f s) (fun k e => pT f k (pO e.1 + e.2)) fun e => pD f s (pO e.1 + e.2) := by
  have ⟨_, _, _, ⟨le, _⟩, ix, fa, gr, _⟩ := h
  --> left✝² : ∀ i < 80000, 1 ≤ pLow (↑i / 10000) (↑(i + 1) / 10000) * (1 / (↑(i + 1) / 10000) - erf (sMu * (↑(i + 1) / 10000)) / (↑(i + 1) / 10000))
  --> left✝¹ : sMu ≤ pNu ∧ pA pN + pNu ^ 2 ≤ 0 ∧ ∀ s < pN, pA pN ≤ pA s
  --> left✝ : 1 ≤ (pC pN + ∑ s ∈ range pN, min 0 (pC s) * Real.exp (-(pA s - pA pN) * 64)) * (2 / √Real.pi * (pNu - sMu) * Real.exp (-(pA pN + pNu ^ 2) * 64))
  --> le : pP ≤ pF;  right✝¹ : ∀ a < pP, pB a < bN ∧ ∀ s < pN + 1, 0 < bA (pB a) + pA s
  --> ix : ∀ a < pF, ∀ l < pK a, pI (pO a + l) = a ∧ pJ (pO a + l) < pF ∧ (pP ≤ a ∨ pJ (pO a + l) < pP) ∧ pBar (pO a + l) < pK (pJ (pO a + l)) ∧ pJ (pO (pJ (pO a + l)) + pBar (pO a + l)) = a ∧ pBar (pO (pJ (pO a + l)) + pBar (pO a + l)) = l
  --> fa : ∀ f < fK, pR f 1 ≤ pR f 0 ∧ (∀ a < pF, 0 ≤ pZ f a) ∧ ∀ a < pF, ∀ l < pK a, (∀ s < 2, 0 ≤ pD f s (pO a + l)) ∧ ∀ k < pR f 0, pT f k (pO (pJ (pO a + l)) + pBar (pO a + l)) = (if k < pR f 1 then -1 else 1) * pT f k (pO a + l)
  --> gr : ∀ f < fK, ∀ s < 2, (∀ a < pF - pP, ∀ l < pK (pP + a), 0 < pEps f s (pO (pP + a) + l)) ∧ psd (pR f s) fun i k => (if i = k then 1 else 0) - (∑ a ∈ range pP, ∑ l ∈ range (pK a), pT f i (pO a + l) * pGT f k (pO a + l) + ∑ a ∈ range (pF - pP), ∑ l ∈ range (pK (pP + a)), pT f i (pO (pP + a) + l) / pEps f s (pO (pP + a) + l) * pT f k (pO (pP + a) + l))
  --> right✝ : True
  --> ⊢ (prs hB ⋯ f).Two (fun z => vs ‖z 0 - z 1‖) (pR f s) … fun e => pD f s (pO e.fst + e.snd)
  obtain ⟨r1, -, fa⟩ := fa f hf
  --> r1 : pR f 1 ≤ pR f 0
  --> fa : ∀ a < pF, ∀ l < pK a, (∀ s < 2, 0 ≤ pD f s (pO a + l)) ∧ ∀ k < pR f 0, pT f k (pO (pJ (pO a + l)) + pBar (pO a + l)) = (if k < pR f 1 then -1 else 1) * pT f k (pO a + l)
  obtain ⟨g1, g2⟩ := gr f hf s hs
  --> g1 : ∀ a < pF - pP, ∀ l < pK (pP + a), 0 < pEps f s (pO (pP + a) + l)
  --> g2 : psd (pR f s) fun i k => (if i = k then 1 else 0) - (∑ a ∈ range pP, ∑ l ∈ range (pK a), pT f i (pO a + l) * pGT f k (pO a + l) + ∑ a ∈ range (pF - pP), ∑ l ∈ range (pK (pP + a)), pT f i (pO (pP + a) + l) / pEps f s (pO (pP + a) + l) * pT f k (pO (pP + a) + l))
  refine Pairs.two_of_gram _ (U := fun z => Uinv ‖z 0 - z 1‖) (A := (range pP).sigma fun a => range (pK a)) (B := (Ico pP pF).sigma fun a => range (pK a))
    (G := fun e e' => pG (pO e.1 + e.2) (pO e'.1 + e'.2)) (fun F => ?_) (sigma_mono (range_subset_range.2 le) fun _ => subset_rfl)
    (weight_vs hn (by fun_prop) (by fun_prop)) ?_ (fun e he => ?_) (fun e he => ?_) (fun e he e' he' => ?_) (psd_congr g2 fun i _ k hk => ?_)
  --> F : (_ : ℕ) × ℕ → ℝ
  --> ⊢ ∑ e ∈ (prs hB ⋯ f).E, F e = ∑ e ∈ (range pP).sigma fun a => range (pK a), F e + ∑ e ∈ (Ico pP pF).sigma fun a => range (pK a), F e
  · simp only [prs, sum_sigma, sum_range_add_sum_Ico _ le]
  --> ⊢ ∀ᵐ (z : Config 2), 0 < Uinv ‖z 0 - z 1‖ ∧ 1 ≤ Uinv ‖z 0 - z 1‖ * vs ‖z 0 - z 1‖
  · filter_upwards [ae_distinct] with z hz
    --> z : Config 2;  hz : ∀ (i j : Fin 2), i ≠ j → z i ≠ z j
    exact Uinv_vs hn h (norm_pos_iff.2 (sub_ne_zero.2 (hz 0 1 zero_ne_one)))
  --> e : (_ : ℕ) × ℕ;  he : e ∈ (prs hB ⋯ f).E  ⊢ 0 ≤ pD f s (pO e.fst + e.snd)
  · simp only [prs, mem_sigma, mem_range] at he
    --> he : e.fst < pF ∧ e.snd < pK e.fst
    exact (fa _ he.1 _ he.2).1 s hs
  --> e : (_ : ℕ) × ℕ;  he : e ∈ (Ico pP pF).sigma fun a => range (pK a)
  --> ⊢ 0 < pD f s (pO e.fst + e.snd) + pD f s (pO ((prs hB ⋯ f).bar e).fst + ((prs hB ⋯ f).bar e).snd)
  · simp only [mem_sigma, mem_range, mem_Ico] at he
    --> he : (pP ≤ e.fst ∧ e.fst < pF) ∧ e.snd < pK e.fst
    have := g1 (e.1 - pP) (by omega) e.2
    --> this : e.snd < pK (pP + (e.fst - pP)) → 0 < pEps f s (pO (pP + (e.fst - pP)) + e.snd)
    rw [Nat.add_sub_cancel' he.1.1] at this
    --> this : e.snd < pK e.fst → 0 < pEps f s (pO e.fst + e.snd)
    exact this he.2
  --> e : (_ : ℕ) × ℕ;  he : e ∈ (range pP).sigma fun a => range (pK a);  e' : (_ : ℕ) × ℕ
  --> he' : e' ∈ (range pP).sigma fun a => range (pK a)
  --> ⊢ HasInt (fun z => Uinv ‖z 0 - z 1‖ * ((prs hB ⋯ f).fn e z * (prs hB ⋯ f).fn e' z)) (pG (pO e.fst + e.snd) (pO e'.fst + e'.snd))
  · simp only [mem_sigma, mem_range] at he he'
    --> he : e.fst < pP ∧ e.snd < pK e.fst;  he' : e'.fst < pP ∧ e'.snd < pK e'.fst
    obtain ⟨a, -, b, -⟩ := ix e.1 (by omega) _ he.2
    --> a : pI (pO e.fst + e.snd) = e.fst;  b : pP ≤ e.fst ∨ pJ (pO e.fst + e.snd) < pP
    obtain ⟨c, -, d, -⟩ := ix e'.1 (by omega) _ he'.2
    --> c : pI (pO e'.fst + e'.snd) = e'.fst;  d : pP ≤ e'.fst ∨ pJ (pO e'.fst + e'.snd) < pP
    have := pG_int hB h f (e := pO e.1 + e.2) (e' := pO e'.1 + e'.2) (by omega) (by omega) (by omega) (by omega)
    --> this : HasInt (fun z => Uinv ‖z 0 - z 1‖ * (orb f (pI (pO e.fst + e.snd)) (z 0) * orb f (pJ (pO e.fst + e.snd)) (z 1) * (orb f (pI (pO e'.fst + e'.snd)) (z 0) * orb f (pJ (pO e'.fst + e'.snd)) (z 1)))) (pG (pO e.fst + e.snd) (pO e'.fst + e'.snd))
    rwa [a, c] at this
  --> i : ℕ;  x✝ : i < pR f s;  k : ℕ;  hk : k < pR f s  ⊢ (long)
  · have : k < pR f 0 := by interval_cases s <;> omega
    simp only [sum_sigma, sum_Ico_eq_sum_range, pGT, this, if_true, mul_sum, mul_assoc]
    rfl

theorem pq_bound (hn : Nuc.Facts) {f N up : ℕ} (hf : f < fK) {ψ : Config N → ℝ} (hP : Pauli up ψ) (hψ : Test ψ) :
    ∑ s ∈ range 2, ∑ a ∈ range pF, ∑ b ∈ range pF, pM f a b * spinRdm₁ up ψ s (orb f a) (orb f b) - pConst f * ∫ x, ψ x ^ 2 ≤
      ∑ i, ∑ j ∈ Iio i, ∫ x, vs ‖x i - x j‖ * ψ x ^ 2 := by
  obtain ⟨r1, z0, fa⟩ := h.2.2.2.2.2.1 f hf
  --> r1 : pR f 1 ≤ pR f 0;  z0 : ∀ a < pF, 0 ≤ pZ f a
  --> fa : ∀ a < pF, ∀ l < pK a, (∀ s < 2, 0 ≤ pD f s (pO a + l)) ∧ ∀ k < pR f 0, pT f k (pO (pJ (pO a + l)) + pBar (pO a + l)) = (if k < pR f 1 then -1 else 1) * pT f k (pO a + l)
  have fa' (e) (he : e ∈ (prs hB h f).E) := fa e.1 (mem_range.1 (mem_sigma.1 he).1) e.2 (mem_range.1 (mem_sigma.1 he).2)
  --> fa' : ∀ e ∈ (prs hB h f).E, (∀ s < 2, 0 ≤ pD f s (pO e.fst + e.snd)) ∧ ∀ k < pR f 0, pT f k (pO (pJ (pO e.fst + e.snd)) + pBar (pO e.fst + e.snd)) = (if k < pR f 1 then -1 else 1) * pT f k (pO e.fst + e.snd)
  refine le_trans ?_ ((prs hB h f).total r1 (pq_two hB h hn hf (by omega)) (pq_two hB h hn hf (by omega)) (weight_vs hn (by fun_prop) (by fun_prop))
    (fun e he => (fa' e he).1 0 (by omega)) (fun e he => (fa' e he).1 1 (by omega)) (fun k hk e he => (fa' e he).2 k hk) hP hψ)
  have sy (a b) : pLowM f (max a b) (min a b) = ∑ k ∈ range (pR f 0), (if k < pR f 1 then 3 else 1) *
      ∑ l ∈ range (pK a), pT f k (pO a + l) * ∑ m ∈ range (pK b), pT f k (pO b + m) * pFF f (pJ (pO a + l)) (pJ (pO b + m)) := by
    rw [pLowM, if_neg (by omega)]
    --> ⊢ ∑ k ∈ range (pR f 0), (if k < pR f 1 then 3 else 1) * ∑ l ∈ range (pK (max a b)), pT f k (pO (max a b) + l) * ∑ m ∈ range (pK (min a b)), pT f k (pO (min a b) + m) * pFF f (pJ (pO (max a b) + l)) (pJ (pO (min a b) + m)) = …
    rcases le_total b a with l | l
    --> l : b ≤ a
    · rw [max_eq_left l, min_eq_right l]
    --> l : a ≤ b
    rw [max_eq_right l, min_eq_left l]
    --> ⊢ ∑ k ∈ range (pR f 0), (if k < pR f 1 then 3 else 1) * ∑ l ∈ range (pK b), pT f k (pO b + l) * ∑ m ∈ range (pK a), pT f k (pO a + m) * pFF f (pJ (pO b + l)) (pJ (pO a + m)) = …
    refine sum_congr rfl fun k _ => congrArg _ ?_
    --> k : ℕ;  x✝ : k ∈ range (pR f 0)
    --> ⊢ ∑ l ∈ range (pK b), pT f k (pO b + l) * ∑ m ∈ range (pK a), pT f k (pO a + m) * pFF f (pJ (pO b + l)) (pJ (pO a + m)) = ∑ l ∈ range (pK a), pT f k (pO a + l) * ∑ m ∈ range (pK b), pT f k (pO b + m) * pFF f (pJ (pO a + l)) (pJ (pO b + m))
    simp only [mul_sum]
    --> ⊢ ∑ x ∈ range (pK b), ∑ i ∈ range (pK a), pT f k (pO b + x) * (pT f k (pO a + i) * pFF f (pJ (pO b + x)) (pJ (pO a + i))) = ∑ x ∈ range (pK a), ∑ i ∈ range (pK b), pT f k (pO a + x) * (pT f k (pO b + i) * pFF f (pJ (pO a + x)) (pJ (pO b + i)))
    rw [sum_comm]
    --> ⊢ ∑ y ∈ range (pK a), ∑ x ∈ range (pK b), pT f k (pO b + x) * (pT f k (pO a + y) * pFF f (pJ (pO b + x)) (pJ (pO a + y))) = …
    exact sum_congr rfl fun _ _ => sum_congr rfl fun _ _ => by rw [← pFF_eq hB h, ov_comm, pFF_eq hB h, mul_left_comm]
  have eM (B : (Space → ℝ) → (Space → ℝ) → ℝ) : ∑ k ∈ range (pR f 0), (if k < pR f 1 then 3 else 1) * (prs hB h f).M (fun e => pT f k (pO e.1 + e.2)) B =
      ∑ a ∈ range pF, ∑ b ∈ range pF, pLowM f (max a b) (min a b) * B (orb f a) (orb f b) := by
    simp only [sy, Pairs.M, prs, sum_sigma, pFF_eq hB h, mul_sum, sum_mul, mul_assoc]
    rw [sum_comm]
    refine sum_congr rfl fun a _ => ?_
    --> a : ℕ;  x✝ : a ∈ range pF  ⊢ (long)
    rw [sum_comm (s := range pF)]
    exact sum_congr rfl fun k _ => sum_comm
  have eD (s) (B : (Space → ℝ) → (Space → ℝ) → ℝ) : (prs hB h f).Dg (fun e => pD f s (pO e.1 + e.2)) B =
      ∑ a ∈ range pF, (∑ l ∈ range (pK a), pD f s (pO a + l) * pFF f (pJ (pO a + l)) (pJ (pO a + l))) * B (orb f a) (orb f a) := by
    simp only [Pairs.Dg, prs, sum_sigma, pFF_eq hB h, sum_mul, mul_assoc]
  have eT (B : ℕ → ℕ → ℝ) : ∑ a ∈ range pF, ∑ b ∈ range pF, pM f a b * B a b = ∑ a ∈ range pF, (∑ b ∈ range pF, pLowM f (max a b) (min a b) * B a b +
      (pZ f a - ∑ s ∈ range 2, ∑ l ∈ range (pK a), pD f s (pO a + l) * pFF f (pJ (pO a + l)) (pJ (pO a + l))) * B a a) :=
    sum_congr rfl fun a ha => by simp only [pM, add_mul, sum_add_distrib, ite_mul, zero_mul, sum_ite_eq, ha, if_true]
  have z (s) := sum_le_sum (s := range pF) fun a ha => mul_le_mul_of_nonneg_left (spinRdm₁_le s hP hψ.rapid (nice_orb hB h f a).rapid) (z0 a (mem_range.1 ha))
  --> z : ∀ (s : ℕ), ∑ i ∈ range pF, pZ f i * spinRdm₁ up ψ s (orb f i) (orb f i) ≤ ∑ i ∈ range pF, pZ f i * ((∫ (y : Space), orb f i y ^ 2) * ∫ (x : Config N), ψ x ^ 2)
  --> ⊢ (long)
  have n (a) : ∫ y, orb f a y ^ 2 = pFF f a a := by simp only [sq]; /-> ⊢ ∫ (y : Space), orb f a y * orb f a y = pFF f a a -/ exact pFF_eq hB h f a a
  simp only [n, ← mul_assoc, ← sum_mul] at z
  --> z : ∀ (s : ℕ), … ≤ (∑ i ∈ range pF, pZ f i * pFF f i i) * ∫ (x : Config N), ψ x ^ 2  ⊢ (long)
  simp only [eM, eD, eT, pFF_eq hB h, pConst]
  simp only [sum_range_succ _ 1, sum_range_one, sub_mul, add_mul, sum_add_distrib, sum_sub_distrib]
  linarith [z 0, z 1]
end

end CV
end
end

-- Module One
def One.Facts : Prop :=
  (∀ «h» : ℕ, «h» < (Numerics.«oH») → (∀ «i» : ℕ, «i» < (Numerics.«oK» «h») → ((((Numerics.«oM» «h» «i») = (0 : ℕ)) ∧ ((Numerics.«oP» «h» «i») < (Numerics.«bM»))) ∨ (((Numerics.«oM» «h» «i») = (1 : ℕ)) ∧ ((Numerics.«oP» «h» «i») < (Numerics.«bN»)))))) ∧
  (((Numerics.«oB») ≤ … (the rest restates the numerics in Lean)
section
/-! The inequality for one electron. -/
noncomputable section
open MeasureTheory QM Finset Numerics
namespace CV

def tfun (m p : ℕ) (x : Space) : ℝ := if m = 0 then bas p x else lap (bas p) x
def ufun (h : ℕ) (x : Space) : ℝ := ∑ i ∈ range (oK h), oC h i * tfun (oM h i) (oP h i) x
def efun (j : ℕ) (x : Space) : ℝ := ∑ g ∈ range (oLen j), oL j g * ufun (oSt j + g) x

theorem HasInt.left {n : ℕ} {w g : Space → ℝ} {f : ℕ → Space → ℝ} {I : ℕ → ℝ} (c : ℕ → ℝ) (h : ∀ i < n, HasInt (fun x => w x * (f i x * g x)) (I i)) :
    HasInt (fun x => w x * ((∑ i ∈ range n, c i * f i x) * g x)) (∑ i ∈ range n, c i * I i) :=
  (HasInt.sum fun i hi => (h i (mem_range.1 hi)).mul (c i)).congr (fun x => by rw [sum_mul, mul_sum]; exact sum_congr rfl fun _ _ => by ring) rfl

theorem HasInt.right {n : ℕ} {w g : Space → ℝ} {f : ℕ → Space → ℝ} {I : ℕ → ℝ} (c : ℕ → ℝ) (h : ∀ i < n, HasInt (fun x => w x * (g x * f i x)) (I i)) :
    HasInt (fun x => w x * (g x * ∑ i ∈ range n, c i * f i x)) (∑ i ∈ range n, c i * I i) := by
  simp only [mul_comm (g _)] at h ⊢; /-> h : ∀ i < n, HasInt (fun x => w x * (f i x * g x)) (I i)  ⊢ HasInt (fun x => w x * ((∑ i ∈ range n, c i * f i x) * g x)) (∑ i ∈ range n, c i * I i) -/ exact .left c h

theorem quad_split (n m : ℕ) (A : ℕ → ℕ → ℝ) (x : ℕ → ℝ) : quad (n + m) A x = quad n A x +
    ∑ p ∈ range n, ∑ q ∈ range m, x p * (A p (n + q) + A (n + q) p) * x (n + q) + quad m (fun p q => A (n + p) (n + q)) fun p => x (n + p) := by
  simp only [quad, sum_range_add, sum_add_distrib, mul_add, add_mul]
  rw [sum_comm (s := range m) (t := range n)]
  simp only [show ∀ p q, x (n + q) * A (n + q) p * x p = x p * A (n + q) p * x (n + q) from fun _ _ => by ring]
  ring

variable (h : Setup) (hq : Pq2.Facts) (ho : One.Facts)
include h ho

theorem o_ok {g i : ℕ} (hg : g < oH) (hi : i < oK g) : oM g i ≤ 1 ∧ oP g i < bM := by
  have := ho.1 g hg i hi
  --> this : oM g i = 0 ∧ oP g i < bM ∨ oM g i = 1 ∧ oP g i < bN
  have := h.bas.1.1
  --> this : bN ≤ bM
  omega

omit h in
theorem o_lt {j g : ℕ} (hj : j < oN) (hg : g < oLen j) : oSt j + g < oH := by have := ho.2.1.2 j hj; /-> this : oSt j + oLen j ≤ oH -/ omega

theorem efun_gram {i j : ℕ} (hi : i < oN) (hj : j < oN) : HasInt (fun x => wgt x * (efun i x * efun j x)) (∑ g ∈ range (oLen i), oL i g * oGL j (oSt i + g)) :=
  .left _ fun _ hg => .right _ fun _ hg' => .right _ fun _ hk => .left _ fun _ hl =>
    h.mG_int (o_ok h ho (o_lt ho hi hg) hl).1 (o_ok h ho (o_lt ho hj hg') hk).1 (o_ok h ho (o_lt ho hi hg) hl).2 (o_ok h ho (o_lt ho hj hg') hk).2

theorem efun_V (f) {j p : ℕ} (hj : j < oN) (hp : p < bN) : HasInt (fun x => wgt x * (efun j x * (Vf f x * bas p x))) (oX f p j) := by
  rw [oX, if_pos hp]
  --> ⊢ HasInt (fun x => wgt x * (efun j x * (Vf f x * bas p x))) (∑ g ∈ range (oLen j), oL j g * oV f p (oSt j + g))
  refine .left _ fun g hg => .left _ fun i hi => ?_
  --> g : ℕ;  hg : g < oLen j;  i : ℕ;  hi : i < oK (oSt j + g)
  --> ⊢ HasInt (fun x => wgt x * (tfun (oM (oSt j + g) i) (oP (oSt j + g) i) x * (Vf f x * bas p x))) (oV0 f (oM (oSt j + g) i) (oP (oSt j + g) i) p)
  have := (o_ok h ho (o_lt ho hj hg) hi).2
  --> this : oP (oSt j + g) i < bM
  unfold tfun oV0
  --> ⊢ HasInt (fun x => wgt x * ((if oM (oSt j + g) i = 0 then bas (oP (oSt j + g) i) x else lap (bas (oP (oSt j + g) i)) x) * (Vf f x * bas p x))) (if oM (oSt j + g) i = 0 then mV f 1 0 (oP (oSt j + g) i) p else mVLap f (oP (oSt j + g) i) p)
  split_ifs
  --> h✝ : oM (oSt j + g) i = 0
  --> ⊢ HasInt (fun x => wgt x * (bas (oP (oSt j + g) i) x * (Vf f x * bas p x))) (mV f 1 0 (oP (oSt j + g) i) p)
  exacts [h.mVw_int f this (bN_lt h.bas hp), h.mVLap_int f this (bN_lt h.bas hp)]

theorem efun_r {r : Space → ℝ} (hr : Nice r) (o : ∀ p < bN, form₁ (fun _ => bKap) (bas p) r = 0) {j : ℕ} (hj : j < oN) :
    HasInt (fun x => 1 * (efun j x * r x)) (∑ p ∈ range bM, oE p j * ∫ x, bas p x * r x) := by
  have sw (n : ℕ) (c : ℕ → ℝ) (A : ℕ → ℕ → ℝ) (m : ℕ → ℝ) : ∑ p ∈ range bM, (∑ g ∈ range n, c g * A p g) * m p = ∑ g ∈ range n, c g * ∑ p ∈ range bM, A p g * m p := by
    simp only [sum_mul, mul_sum, mul_assoc]; /-> ⊢ ∑ x ∈ range bM, ∑ x_1 ∈ range n, c x_1 * (A x x_1 * m x) = ∑ x ∈ range n, ∑ i ∈ range bM, c x * (A i x * m i) -/ exact sum_comm
  simp only [oE, oE0, sw]
  --> ⊢ HasInt (fun x => 1 * (efun j x * r x)) (∑ x ∈ range (oLen j), oL j x * ∑ g ∈ range (oK (oSt j + x)), oC (oSt j + x) g * ∑ p ∈ range bM, (if oP (oSt j + x) g = p then if oM (oSt j + x) g = 0 then 1 else 2 * bKap else 0) * ∫ (x : Space), bas p x * r x)
  refine .left _ fun g hg => .left _ fun i hi => ?_
  --> g : ℕ;  hg : g < oLen j;  i : ℕ;  hi : i < oK (oSt j + g)
  --> ⊢ HasInt (fun x => 1 * (tfun (oM (oSt j + g) i) (oP (oSt j + g) i) x * r x)) (∑ p ∈ range bM, (if oP (oSt j + g) i = p then if oM (oSt j + g) i = 0 then 1 else 2 * bKap else 0) * ∫ (x : Space), bas p x * r x)
  simp only [one_mul]
  --> ⊢ HasInt (fun x => … * r x) …
  rcases ho.1 _ (o_lt ho hj hg) i hi with ⟨a, b⟩ | ⟨a, b⟩
  --> a : oM (oSt j + g) i = 0;  b : oP (oSt j + g) i < bM
  · simpa [tfun, a, b] using hasInt (rr_int (nice_bas h.bas b).rapid hr.rapid)
  --> a : oM (oSt j + g) i = 1;  b : oP (oSt j + g) i < bN
  · have n := nice_bas h.bas (bN_lt h.bas b)
    --> n : Nice (bas (oP (oSt j + g) i))
    have e := o _ b
    --> e : form₁ (fun x => bKap) (bas (oP (oSt j + g) i)) r = 0
    rw [form_const n.trial hr.trial, kin_lap n hr.trial] at e
    --> e : (∫ (x : Space), -lap (bas (oP (oSt j + g) i)) x / 2 * r x) + bKap * ∫ (x : Space), bas (oP (oSt j + g) i) x * r x = 0
    simp only [div_mul_eq_mul_div, neg_mul, integral_div, integral_neg] at e
    --> e : (-∫ (a : Space), lap (bas (oP (oSt j + g) i)) a * r a) / 2 + … = 0
    refine (hasInt (rr_int n.rapid_lap hr.rapid)).congr (by simp [tfun, a]) ?_
    --> ⊢ ∑ p ∈ range bM, … = ∫ (x : Space), lap (bas (oP (oSt j + g) i)) x * r x
    simp [a, bN_lt h.bas b]
    --> ⊢ 2 * bKap * ∫ (x : Space), bas (oP (oSt j + g) i) x * r x = ∫ (x : Space), lap (bas (oP (oSt j + g) i)) x * r x
    linarith

include hq in
theorem one_body {f : ℕ} (hf : f < fK) {u : Space → ℝ} (hu : Nice u) :
    ∫ x, tail (fun _ => 1) x * u x ^ 2 ≤ kKin * kin u u + (∫ x, Vf f x * u x ^ 2) + quad pF (pM f) fun a => ∫ x, orb f a x * u x := by
  have lt {p} (hp : p ∈ range bN) := bN_lt h.bas (mem_range.1 hp)
  --> lt : ∀ {p : ℕ}, p ∈ range bN → p < bM
  have nb (p) (hp : p ∈ range bN) := nice_bas h.bas (lt hp)
  --> nb : ∀ p ∈ range bN, Nice (bas p)
  obtain ⟨c, r, hr, eu, o⟩ := exists_proj h.bas.1.2.1 bN (fun p hp => nb p (mem_range.2 hp)) hu
  --> c : ℕ → ℝ;  r : Space → ℝ;  hr : Nice r
  --> eu : ∀ (x : Space), u x = ∑ p ∈ range bN, c p * bas p x + r x
  --> o : ∀ p < bN, form₁ (fun x => bKap) (bas p) r = 0
  let m p := ∫ x, bas p x * r x
  let z i := if i < bN then c i else m (i - bN)
  have zs (F : ℕ → ℝ) : ∑ i ∈ range (bN + bM), F i * z i = ∑ p ∈ range bN, F p * c p + ∑ p ∈ range bM, F (bN + p) * m p := by
    rw [sum_range_add]
    --> ⊢ ∑ x ∈ range bN, F x * z x + ∑ x ∈ range bM, F (bN + x) * z (bN + x) = …
    congr 1
    --> ⊢ ∑ x ∈ range bN, F x * z x = ∑ p ∈ range bN, F p * c p
    exacts [sum_rcongr fun p hp => by simp [z, hp], by simp [z]]
  let y j := ∑ i ∈ range (bN + bM), oX f i j * z i
  have nv := nice_sum (range bN) c nb
  -- The matrix's potential part.
  --> nv : Nice fun x => ∑ i ∈ range bN, c i * bas i x
  let W x := Vf f x - tail (fun i => 1 + 1 / rZ i) x - (Setup.V2 f x + sRest f) * wgt x
  have iW {p q} (hp : p < bM) (l : q ≤ p) : HasInt (fun x => W x * (bas p x * bas q x)) (mV f 0 0 p q - mTail p q - mV2 f p q - sRest f * oG0 0 0 p q) :=
    have hq := l.trans_lt hp
    ((((h.mV_int f hp hq).add ((h.mTail_int hp l).mul (-1))).add ((h.mV2_int f hp hq).mul (-1))).add
      ((h.mG_int (m := 0) (n := 0) (by omega) (by omega) hp hq).mul (-sRest f))).congr (fun x => by simp only [W, if_true]; ring) (by rw [oG0]; /-> p q : ℕ;  hp : p < bM;  l : q ≤ p;  hq : q < bM  ⊢ mV f 0 0 p q - mTail p q - mV2 f p q - sRest f * mG 0 0 p q = mV f 0 0 p q + -1 * mTail p q + -1 * mV2 f p q + -sRest f * mG 0 0 p q -/ ring)
  have iW' (p) (hp : p ∈ range bN) (q) (hq : q ∈ range bN) : HasInt (fun x => W x * (bas p x * bas q x)) (oBlock f (max p q) (min p q) - kKin * kin (bas p) (bas q)) := by
    wlog l : q ≤ p generalizing p q
    --> this : ∀ p ∈ range bN, ∀ q ∈ range bN, q ≤ p → HasInt (fun x => W x * (bas p x * bas q x)) (oBlock f (max p q) (min p q) - kKin * kin (bas p) (bas q))
    --> l : ¬q ≤ p
    · exact (this q hq p hp (by omega)).congr (fun x => by ring) (by rw [max_comm, min_comm, kin, form₁_comm])
    --> l : q ≤ p
    refine (iW (lt hp) l).congr (fun _ => rfl) ?_
    --> ⊢ oBlock f (max p q) (min p q) - kKin * kin (bas p) (bas q) = mV f 0 0 p q - mTail p q - mV2 f p q - sRest f * oG0 0 0 p q
    rw [max_eq_left l, min_eq_right l, oBlock, if_pos (mem_range.1 hp), oHam, if_neg (not_lt.2 l), bas, bas, gau_kin (bA_pos h.bas (lt hp)) (bA_pos h.bas (lt hq)), bS, bD_eq]
    --> ⊢ kKin * (ovl (bA p) (bA q) (‖bpos p - bpos q‖ ^ 2) * kinr (bA p) (bA q) (‖bpos p - bpos q‖ ^ 2)) + (… - sRest f * oG0 0 0 p q) - kKin * (ovl (bA p) (bA q) (‖bpos p - bpos q‖ ^ 2) * kinr (bA p) (bA q) (‖bpos p - bpos q‖ ^ 2)) = mV f 0 0 p q - mTail p q - mV2 f p q - sRest f * oG0 0 0 p q
    ring
  -- The finite inequality.
  have fin : psd (bN + bM) fun i k => ∑ j ∈ range oN, oX f i j * oX f k j + ∑ a ∈ range pF, ∑ b ∈ range pF, oF f i a * pM f a b * oF f k b + oBlock f (max i k) (min i k) := by
    refine psd_low (ho.2.2.2.2.1 f hf) (fun i hi k l => ?_) fun i _ k _ => ?_
    --> i : ℕ;  hi : i < bN + bM;  k : ℕ;  l : k ≤ i
    --> ⊢ ∑ j ∈ range (if i < bN then oN else oB), oX f i j * oX f k j + ∑ a ∈ range pF, oF f i a * oMF f k a + oBlock f i k = …
    · simp only [max_eq_left l, min_eq_right l, oMF, mul_sum, mul_assoc]
      --> ⊢ … + ∑ a ∈ range pF, ∑ i_1 ∈ range pF, oF f i a * (pM f a i_1 * oF f k i_1) + oBlock f i k = ∑ j ∈ range oN, oX f i j * oX f k j + ∑ x ∈ range pF, ∑ x_1 ∈ range pF, oF f i x * (pM f x x_1 * oF f k x_1) + oBlock f i k
      congr 2
      --> ⊢ ∑ j ∈ range (if i < bN then oN else oB), oX f i j * oX f k j = ∑ j ∈ range oN, oX f i j * oX f k j
      split_ifs with n
      --> n : i < bN  ⊢ ∑ x ∈ range oN, oX f i x * oX f k x = ∑ x ∈ range oN, oX f i x * oX f k x
      · rfl
      --> n : ¬i < bN  ⊢ ∑ x ∈ range oB, oX f i x * oX f k x = ∑ x ∈ range oN, oX f i x * oX f k x
      refine sum_subset (range_subset_range.2 ho.2.1.1) fun j a b => ?_
      --> j : ℕ;  a : j ∈ range oN;  b : j ∉ range oB  ⊢ oX f i j * oX f k j = 0
      rw [mem_range] at a b
      --> a : j < oN;  b : ¬j < oB
      rw [oX, if_neg n, (ho.2.2.2.1 (i - bN) (by omega) j a).resolve_left b, zero_mul]
    --> i : ℕ;  x✝¹ : i < bN + bM;  k : ℕ;  x✝ : k < bN + bM
    --> ⊢ … = ∑ j ∈ range oN, oX f k j * oX f i j + ∑ a ∈ range pF, ∑ b ∈ range pF, oF f k a * pM f a b * oF f i b + oBlock f (max k i) (min k i)
    · rw [max_comm, min_comm, sum_comm]
      --> ⊢ ∑ j ∈ range oN, oX f i j * oX f k j + ∑ y ∈ range pF, ∑ x ∈ range pF, oF f i x * pM f x y * oF f k y + oBlock f (max k i) (min k i) = …
      congr 2
      --> ⊢ ∑ j ∈ range oN, oX f i j * oX f k j = ∑ j ∈ range oN, oX f k j * oX f i j
      · simp only [mul_comm]
      --> ⊢ ∑ y ∈ range pF, ∑ x ∈ range pF, oF f i x * pM f x y * oF f k y = ∑ a ∈ range pF, ∑ b ∈ range pF, oF f k a * pM f a b * oF f i b
      refine sum_congr rfl fun a _ => sum_congr rfl fun b _ => ?_
      --> a : ℕ;  x✝¹ : a ∈ range pF;  b : ℕ;  x✝ : b ∈ range pF
      --> ⊢ oF f i b * pM f b a * oF f k a = oF f k a * pM f a b * oF f i b
      have : pM f a b = pM f b a := by
        by_cases e : a = b
        --> e : a = b
        · rw [e]
        --> e : ¬a = b
        · rw [pM, pM, if_neg e, if_neg (Ne.symm e), max_comm, min_comm]
      rw [this]; /-> ⊢ oF f i b * pM f b a * oF f k a = oF f k a * pM f b a * oF f i b -/ ring
  have q0 := quad_nonneg fin z
  --> q0 : 0 ≤ quad (bN + bM) (fun i k => ∑ j ∈ range oN, oX f i j * oX f k j + ∑ a ∈ range pF, ∑ b ∈ range pF, oF f i a * pM f a b * oF f k b + oBlock f (max i k) (min i k)) z
  have eF (a) : ∑ i ∈ range (bN + bM), z i * oF f i a = ∫ x, orb f a x * u x := by
    have no := nice_orb h.bas hq f a
    --> no : Nice (orb f a)
    simp only [mul_comm (z _), eu, mul_add]
    --> ⊢ ∑ x ∈ range (bN + bM), oF f x a * z x = ∫ (x : Space), orb f a x * ∑ p ∈ range bN, c p * bas p x + orb f a x * r x
    rw [zs, integral_add (rr_int no.rapid nv.rapid) (rr_int no.rapid hr.rapid), bil_ov.comm no nv, int_sum_mul _ _ (fun p hp => (nb p hp).rapid) no.rapid.slow,
      orb_int h.bas hq _ _ hr.rapid.slow]
    --> ⊢ ∑ p ∈ range bN, oF f p a * c p + ∑ p ∈ range bM, oF f (bN + p) a * m p = (∑ i ∈ range bN, c i * ∫ (x : Space), bas i x * orb f a x) + ∑ g ∈ range (pLen a), pU f a g * ∫ (x : Space), bas (pSt a + g) x * r x
    congr 1
    --> ⊢ ∑ p ∈ range bN, oF f p a * c p = ∑ i ∈ range bN, c i * ∫ (x : Space), bas i x * orb f a x
    · exact sum_congr rfl fun p hp => by rw [oF, if_pos (mem_range.1 hp), pFS_eq h.bas hq f a (lt hp), mul_comm]
    --> ⊢ ∑ p ∈ range bM, oF f (bN + p) a * m p = ∑ g ∈ range (pLen a), pU f a g * ∫ (x : Space), bas (pSt a + g) x * r x
    simp only [oF, show ∀ p, ¬bN + p < bN from fun _ => by omega, if_false, Nat.add_sub_cancel_left, sum_mul]
    --> ⊢ ∑ x ∈ range bM, ∑ i ∈ range (pLen a), (if pSt a + i = x then pU f a i else 0) * m x = …
    rw [sum_comm]
    --> ⊢ ∑ y ∈ range (pLen a), ∑ x ∈ range bM, (if pSt a + y = x then pU f a y else 0) * m x = …
    exact sum_congr rfl fun g hg => by simp [bN_lt h.bas (pSt_lt hq a g hg), m]
  have eB : quad (bN + bM) (fun i k => oBlock f (max i k) (min i k)) z = quad bN (fun i k => oBlock f (max i k) (min i k)) c +
      -2 * kKin * bKap * ∑ p ∈ range bN, c p * m p + quad bM Pi' m := by
    rw [quad_split]
    --> ⊢ (quad bN … z + ∑ p ∈ range bN, ∑ q ∈ range bM, z p * (oBlock f (max p (bN + q)) (min p (bN + q)) + oBlock f (max (bN + q) p) (min (bN + q) p)) * z (bN + q) + quad bM (fun p q => oBlock f (max (bN + p) (bN + q)) (min (bN + p) (bN + q))) fun p => z (bN + p)) = …
    congr 1
    --> ⊢ quad bN (fun i k => oBlock f (max i k) (min i k)) z + ∑ p ∈ range bN, ∑ q ∈ range bM, z p * (oBlock f (max p (bN + q)) (min p (bN + q)) + oBlock f (max (bN + q) p) (min (bN + q) p)) * z (bN + q) = quad bN (fun i k => oBlock f (max i k) (min i k)) c + -2 * kKin * bKap * ∑ p ∈ range bN, c p * m p
    congr 1
    --> ⊢ quad bN (fun i k => oBlock f (max i k) (min i k)) z = quad bN (fun i k => oBlock f (max i k) (min i k)) c
    · exact sum_rcongr fun p hp => sum_rcongr fun q hq => by simp only [z, hp, hq, if_true]
    --> ⊢ ∑ p ∈ range bN, ∑ q ∈ range bM, z p * (oBlock f (max p (bN + q)) (min p (bN + q)) + oBlock f (max (bN + q) p) (min (bN + q) p)) * z (bN + q) = -2 * kKin * bKap * ∑ p ∈ range bN, c p * m p
    · rw [mul_sum]
      --> ⊢ … = ∑ i ∈ range bN, -2 * kKin * bKap * (c i * m i)
      refine sum_rcongr fun p hp => ?_
      --> p : ℕ;  hp : p < bN  ⊢ … = -2 * kKin * bKap * (c p * m p)
      have l (q) : p ≤ bN + q := by omega
      simp [z, l, hp, oBlock, ← two_mul, bN_lt h.bas hp]
      --> ⊢ c p * (2 * (kKin * bKap)) * m p = 2 * kKin * bKap * (c p * m p)
      ring
    --> ⊢ (quad bM … fun p => z (bN + p)) = quad bM Pi' m
    · refine sum_congr rfl fun p _ => sum_congr rfl fun q _ => ?_
      --> p : ℕ;  x✝¹ : p ∈ range bM;  q : ℕ;  x✝ : q ∈ range bM
      --> ⊢ (fun p => z (bN + p)) p * … p q * (fun p => z (bN + p)) q = m p * Pi' p q * m q
      rcases le_total q p with l | l <;> simp only [z, l, oBlock, kPi, Pi', not_lt.2 l, Nat.add_max_add_left, Nat.add_min_add_left, max_eq_left, max_eq_right, min_eq_left, min_eq_right,
        show ∀ p, ¬bN + p < bN from fun _ => by omega, if_false, Nat.add_sub_cancel_left, mul_comm (kRf _ q _)]
  rw [quad_add, quad_add, eB, quad_sum, quad, ← quad_conj] at q0
  --> q0 : 0 ≤ (∑ a ∈ range oN, quad (bN + bM) (fun i k => oX f i a * oX f k a) z + quad pF (pM f) fun i => ∑ a ∈ range (bN + bM), z a * oF f a i) + (quad bN (fun i k => oBlock f (max i k) (min i k)) c + -2 * kKin * bKap * ∑ p ∈ range bN, c p * m p + quad bM Pi' m)
  simp only [quad_outer, eF, ← sq] at q0
  --> q0 : 0 ≤ (∑ x ∈ range oN, (∑ i ∈ range (bN + bM), oX f i x * z i) ^ 2 + quad pF (pM f) fun i => ∫ (x : Space), orb f i x * u x) + …
  change 0 ≤ ∑ j ∈ range oN, y j ^ 2 + _ + _ at q0
  -- Bessel's inequality.
  --> q0 : 0 ≤ (∑ j ∈ range oN, y j ^ 2 + …) + …
  have gr : psd oN fun i j => (if i = j then 1 else 0) - ∫ x, wgt x * (efun i x * efun j x) :=
    psd_low ho.2.2.1 (fun i hi j l => by rw [(efun_gram h ho hi (l.trans_lt hi)).2]) fun i _ j _ => by simp only [eq_comm (a := i), mul_comm (efun i _)]
  have g0 := quad_le gr y
  --> g0 : quad oN (fun i j => ∫ (x : Space), wgt x * (efun i x * efun j x)) y ≤ quad oN (fun i j => if i = j then 1 else 0) y
  rw [quad_diagonal fun _ => 1] at g0
  --> g0 : quad oN (fun i j => ∫ (x : Space), wgt x * (efun i x * efun j x)) y ≤ ∑ i ∈ range oN, 1 * y i ^ 2
  have i1 := HasInt.bil (fun i hi j hj => hasInt (efun_gram h ho (mem_range.1 hi) (mem_range.1 hj)).1) y y
  --> i1 : HasInt (fun x => wgt x * ((∑ i ∈ range oN, y i * efun i x) * ∑ j ∈ range oN, y j * efun j x)) (∑ i ∈ range oN, ∑ j ∈ range oN, (y i * ∫ (x : Space), wgt x * (efun i x * efun j x)) * y j)
  have i2 := HasInt.left (n := oN) y fun j hj => HasInt.right (n := bN) c fun p hp => efun_V h ho f hj hp
  --> i2 : HasInt (fun x => wgt x * ((∑ i ∈ range oN, y i * efun i x) * ∑ i ∈ range bN, c i * (Vf f x * bas i x))) (∑ i ∈ range oN, y i * ∑ i_1 ∈ range bN, c i_1 * oX f i_1 i)
  have i3 := HasInt.left (n := oN) y fun j hj => efun_r h ho hr o hj
  --> i3 : HasInt (fun x => 1 * ((∑ i ∈ range oN, y i * efun i x) * r x)) (∑ i ∈ range oN, y i * ∑ p ∈ range bM, oE p i * ∫ (x : Space), bas p x * r x)
  have ey : ∑ j ∈ range oN, y j * ∑ p ∈ range bN, c p * oX f p j + ∑ j ∈ range oN, y j * ∑ p ∈ range bM, oE p j * ∫ x, bas p x * r x = ∑ j ∈ range oN, y j ^ 2 := by
    rw [← sum_add_distrib]
    --> ⊢ ∑ x ∈ range oN, (y x * ∑ p ∈ range bN, c p * oX f p x + y x * ∑ p ∈ range bM, oE p x * ∫ (x : Space), bas p x * r x) = ∑ j ∈ range oN, y j ^ 2
    refine sum_congr rfl fun j _ => ?_
    --> j : ℕ;  x✝ : j ∈ range oN
    --> ⊢ y j * ∑ p ∈ range bN, c p * oX f p j + y j * ∑ p ∈ range bM, oE p j * ∫ (x : Space), bas p x * r x = y j ^ 2
    rw [← mul_add, sq]
    --> ⊢ y j * (∑ p ∈ range bN, c p * oX f p j + ∑ p ∈ range bM, oE p j * ∫ (x : Space), bas p x * r x) = y j * y j
    congr 1
    --> ⊢ ∑ p ∈ range bN, c p * oX f p j + ∑ p ∈ range bM, oE p j * ∫ (x : Space), bas p x * r x = y j
    simp only [y, zs, mul_comm (c _)]
    --> ⊢ ∑ x ∈ range bN, oX f x j * c x + … = ∑ p ∈ range bN, oX f p j * c p + ∑ p ∈ range bM, oX f (bN + p) j * m p
    congr 1
    --> ⊢ ∑ p ∈ range bM, oE p j * ∫ (x : Space), bas p x * r x = ∑ p ∈ range bM, oX f (bN + p) j * m p
    simp [oX, m]
  have nt (c) := (nice_tail h.pv h.cnt c).rapid.slow
  --> nt : ∀ (c : ℕ → ℝ), Slow (tail c)
  have pt := (((HasInt.bil iW' c c).add ((i2.add i3).mul 2)).add ((sq_int (slow_Vf h.fld f) hr.rapid).add (sq_int (nt fun _ => 1) hu.rapid))).le
    (((sq_int (slow_Vf h.fld f) hu.rapid).add i1).add ((sq_int (nice_Lam h.pv).rapid.slow hr.rapid).add (sq_int (nt fun i => 1 + rZ i) hr.rapid))) fun x => by
    --> x : Space  ⊢ (long)
    simp only [eu, W, mul_left_comm (c _) (Vf f x), ← mul_sum]
    generalize ∑ p ∈ range bN, c p * bas p x = v
    --> v : ℝ
    --> ⊢ (Vf f x - tail (fun i => 1 + 1 / rZ i) x - (Setup.V2 f x + sRest f) * wgt x) * (v * v) + 2 * (wgt x * ((∑ i ∈ range oN, y i * efun i x) * (Vf f x * v)) + 1 * ((∑ i ∈ range oN, y i * efun i x) * r x)) + (Vf f x * r x ^ 2 + tail (fun x => 1) x * (v + r x) ^ 2) ≤ Vf f x * (v + r x) ^ 2 + wgt x * ((∑ i ∈ range oN, y i * efun i x) * ∑ i ∈ range oN, y i * efun i x) + (Lam x * r x ^ 2 + tail (fun i => 1 + rZ i) x * r x ^ 2)
    generalize ∑ j ∈ range oN, y j * efun j x = e
    --> e : ℝ
    --> ⊢ … + 2 * (wgt x * (e * (Vf f x * v)) + 1 * (e * r x)) + … ≤ Vf f x * (v + r x) ^ 2 + wgt x * (e * e) + …
    have t : tail (fun _ => 1) x * (v + r x) ^ 2 ≤ tail (fun i => 1 + 1 / rZ i) x * v ^ 2 + tail (fun i => 1 + rZ i) x * r x ^ 2 := by
      simp only [tail, sum_mul, ← sum_add_distrib]
      --> ⊢ ∑ i ∈ range (2 * rTail), 1 * rV (i / 2) * theta i x * (v + r x) ^ 2 ≤ ∑ x_1 ∈ range (2 * rTail), ((1 + 1 / rZ (x_1 / 2)) * rV (x_1 / 2) * theta x_1 x * v ^ 2 + (1 + rZ (x_1 / 2)) * rV (x_1 / 2) * theta x_1 x * r x ^ 2)
      refine sum_le_sum fun i hi => ?_
      --> i : ℕ;  hi : i ∈ range (2 * rTail)
      --> ⊢ … ≤ (1 + 1 / rZ (i / 2)) * rV (i / 2) * theta i x * v ^ 2 + (1 + rZ (i / 2)) * rV (i / 2) * theta i x * r x ^ 2
      obtain ⟨a, b⟩ := h.cnt.1.2.2 (i / 2) (by rw [mem_range] at hi; /-> hi : i < 2 * rTail  ⊢ i / 2 < rTail -/ omega)
      --> a : 0 < rZ (i / 2);  b : 0 ≤ rV (i / 2)
      have t0 : 0 < theta i x := Real.exp_pos _
      refine le_of_sub_nonneg (le_of_le_of_eq (b := rV (i / 2) * theta i x * (v - rZ (i / 2) * r x) ^ 2 / rZ (i / 2)) (by positivity) ?_)
      --> ⊢ rV (i / 2) * theta i x * (v - rZ (i / 2) * r x) ^ 2 / rZ (i / 2) = … - 1 * rV (i / 2) * theta i x * (v + r x) ^ 2
      field_simp; /-> ⊢ rV (i / 2) * (v - rZ (i / 2) * r x) ^ 2 = rV (i / 2) * (v ^ 2 * (rZ (i / 2) + 1) + rZ (i / 2) * r x ^ 2 * (1 + rZ (i / 2)) - rZ (i / 2) * (v + r x) ^ 2) -/ ring
    --> t : tail (fun x => 1) x * (v + r x) ^ 2 ≤ tail (fun i => 1 + 1 / rZ i) x * v ^ 2 + tail (fun i => 1 + rZ i) x * r x ^ 2
    have w := (wgt_pos x).le
    --> w : 0 ≤ wgt x
    have s1 := mul_le_mul_of_nonneg_right (h.sq_le f x) (mul_nonneg w (sq_nonneg v))
    --> s1 : Vf f x ^ 2 * (wgt x * v ^ 2) ≤ (Setup.V2 f x + sRest f) * (wgt x * v ^ 2)
    have s2 := mul_nonneg w (sq_nonneg (Lam x * r x + Vf f x * v - e))
    --> s2 : 0 ≤ wgt x * (Lam x * r x + Vf f x * v - e) ^ 2
    have s3 := congrArg (· * (Lam x * r x ^ 2 + 2 * r x * (Vf f x * v - e))) (wgt_Lam x)
    --> s3 : wgt x * Lam x * (Lam x * r x ^ 2 + 2 * r x * (Vf f x * v - e)) = 1 * (Lam x * r x ^ 2 + 2 * r x * (Vf f x * v - e))
    linarith
  rw [ey, ← quad, ← quad, quad_sub, quad_mul] at pt
  --> pt : quad bN (fun i j => oBlock f (max i j) (min i j)) c - kKin * quad bN (fun i j => kin (bas i) (bas j)) c + 2 * ∑ j ∈ range oN, y j ^ 2 + ((∫ (x : Space), Vf f x * r x ^ 2) + ∫ (x : Space), tail (fun x => 1) x * u x ^ 2) ≤ (∫ (x : Space), Vf f x * u x ^ 2) + quad oN (fun i j => ∫ (x : Space), wgt x * (efun i x * efun j x)) y + ((∫ (x : Space), Lam x * r x ^ 2) + ∫ (x : Space), tail (fun i => 1 + rZ i) x * r x ^ 2)
  have ek : kin u u = quad bN (fun p q => kin (bas p) (bas q)) c + -2 * bKap * ∑ p ∈ range bN, c p * m p + kin r r := by
    rw [show u = fun x => ∑ p ∈ range bN, c p * bas p x + 1 * r x by funext x; rw [eu, one_mul], kin_add nv.trial hr.trial, one_pow, one_mul, mul_one]
    --> ⊢ (kin (fun x => ∑ i ∈ range bN, c i * bas i x) fun x => ∑ i ∈ range bN, c i * bas i x) + 2 * kin (fun x => ∑ i ∈ range bN, c i * bas i x) r + kin r r = …
    congr 2
    --> ⊢ (kin (fun x => ∑ i ∈ range bN, c i * bas i x) fun x => ∑ i ∈ range bN, c i * bas i x) = quad bN (fun p q => kin (bas p) (bas q)) c
    · exact form₁_sum_sum w0 _ _ _ _ (fun p hp => (nb p hp).trial) fun p hp => (nb p hp).trial
    --> ⊢ 2 * kin (fun x => ∑ i ∈ range bN, c i * bas i x) r = -2 * bKap * ∑ p ∈ range bN, c p * m p
    rw [kin, form₁_sum w0 _ _ (fun p hp => (nb p hp).trial) hr.trial, mul_sum, mul_sum]
    --> ⊢ ∑ i ∈ range bN, 2 * (c i * form₁ (fun x => 0) (bas i) r) = ∑ i ∈ range bN, -2 * bKap * (c i * m i)
    refine sum_congr rfl fun p hp => ?_
    --> p : ℕ;  hp : p ∈ range bN  ⊢ 2 * (c p * form₁ (fun x => 0) (bas p) r) = -2 * bKap * (c p * m p)
    have := o p (mem_range.1 hp)
    --> this : form₁ (fun x => bKap) (bas p) r = 0
    rw [form_const (nb p hp).trial hr.trial] at this
    --> this : kin (bas p) r + bKap * ∫ (x : Space), bas p x * r x = 0
    linear_combination 2 * c p * this
  have co := complement h.pv h.bas h.cnt h.box h.fld hf hr o
  --> co : (((∫ (x : Space), Lam x * r x ^ 2) + ∫ (x : Space), tail (fun i => 1 + rZ i) x * r x ^ 2) + quad bM Pi' fun p => ∫ (x : Space), bas p x * r x) ≤ kKin * kin r r + ∫ (x : Space), Vf f x * r x ^ 2
  simp only [one_mul] at g0
  --> g0 : quad oN (fun i j => ∫ (x : Space), wgt x * (efun i x * efun j x)) y ≤ ∑ x ∈ range oN, y x ^ 2
  rw [ek]
  --> ⊢ … ≤ (kKin * (quad bN (fun p q => kin (bas p) (bas q)) c + -2 * bKap * ∑ p ∈ range bN, c p * m p + kin r r) + ∫ (x : Space), Vf f x * u x ^ 2) + …
  linarith

end CV
end
end

-- Module HF
def HF.Facts : Prop :=
  (∀ «p» : ℕ, «p» < (Numerics.«hN») → ((0 : ℝ) < (Numerics.«hA» «p»))) ∧
  (∀ «i» : ℕ, «i» < (17 : ℕ) → ((0 : ℝ) < (Numerics.«hW» «i» «i»))) ∧
  (∀ «p» : ℕ, «p» < (Numerics.«hN») → (∀ «q» : ℕ, «q» < (Numerics.«hN») → ((0.00001 : ℝ) ≤ (Numerics.«hV» «p» «q»)))) ∧
  (((Numerics.«Enuc» + (∑ «p» ∈ Finset.range (Numerics.«hN»), (∑ «q» ∈ Finset.range («p» + (1 : ℕ)), ((Numerics.«two» «p» «q») * (Numerics.«hE» «p» «q»)))))) ≤ (Numerics.«Eup»)) ∧
  True
section
/-! An upper bound on the molecule's energy. -/
noncomputable section
open MeasureTheory QM Finset Numerics
namespace CV

def hpos (p : ℕ) : Space := !₂[hX p 0, hX p 1, hX p 2]
def hfb (p : ℕ) : Space → ℝ := gau (hA p) (hpos p)
def hmid (p q : ℕ) : Space := !₂[hM p q 0, hM p q 1, hM p q 2]

theorem sum_half {ι : Type*} (s : Finset ι) (k : ι → ℕ) (F : ι → ι → ℝ) (h : ∀ i j, F i j = F j i) :
    ∑ i ∈ s, ∑ j ∈ s, F i j = ∑ i ∈ s, ∑ j ∈ s, if k i < k j then 0 else two (k i) (k j) * F i j := by
  refine mul_left_cancel₀ two_ne_zero ?_
  --> ⊢ 2 * ∑ i ∈ s, ∑ j ∈ s, F i j = 2 * ∑ i ∈ s, ∑ j ∈ s, if k i < k j then 0 else two (k i) (k j) * F i j
  rw [two_mul, two_mul]
  --> ⊢ ∑ i ∈ s, ∑ j ∈ s, F i j + ∑ i ∈ s, ∑ j ∈ s, F i j = (∑ i ∈ s, …) + ∑ i ∈ s, ∑ j ∈ s, if k i < k j then 0 else two (k i) (k j) * F i j
  nth_rw 4 [sum_comm]
  --> ⊢ … = … + ∑ y ∈ s, ∑ x ∈ s, if k x < k y then 0 else two (k x) (k y) * F x y
  simp only [← sum_add_distrib]
  --> ⊢ ∑ x ∈ s, ∑ x_1 ∈ s, (F x x_1 + F x x_1) = ∑ x ∈ s, ∑ x_1 ∈ s, ((if k x < k x_1 then 0 else two (k x) (k x_1) * F x x_1) + if k x_1 < k x then 0 else two (k x_1) (k x) * F x_1 x)
  refine sum_congr rfl fun i _ => sum_congr rfl fun j _ => ?_
  --> i : ι;  x✝¹ : i ∈ s;  j : ι;  x✝ : j ∈ s
  --> ⊢ F i j + F i j = (if k i < k j then 0 else two (k i) (k j) * F i j) + if k j < k i then 0 else two (k j) (k i) * F j i
  rw [h j i]
  --> ⊢ F i j + F i j = … + if k j < k i then 0 else two (k j) (k i) * F i j
  unfold two
  --> ⊢ F i j + F i j = (if k i < k j then 0 else (if k i = k j then 1 else 2) * F i j) + if k j < k i then 0 else (if k j = k i then 1 else 2) * F i j
  split_ifs <;> first | omega | ring

theorem hf_upper (h : HF.Facts) : mol.groundEnergy ≤ Eup := by
  obtain ⟨ha, hw, hv, he, -⟩ := h
  --> ha : ∀ p < hN, 0 < hA p;  hw : ∀ i < 17, 0 < hW i i;  hv : ∀ p < hN, ∀ q < hN, 1e-5 ≤ hV p q
  --> he : Enuc + ∑ p ∈ range hN, ∑ q ∈ range (p + 1), two p q * hE p q ≤ Eup
  have nb (p) (hp : p < hN) : Nice (hfb p) := nice_gau (ha p hp)
  have tb (p) (hp : p < hN) := (nb p hp).trial
  --> tb : ∀ p < hN, Trial (hfb p)
  have eD (p q) : hD p q = ‖hpos p - hpos q‖ ^ 2 := (dist3 _ _).symm
  have o := orbitals_of_gramSchmidt (n := 17) (U := hU) tb hS hC hW
    (fun p hp q hq => by rw [hS, eD]; /-> p : ℕ;  hp : p < hN;  q : ℕ;  hq : q < hN  ⊢ ∫ (y : Space), hfb p y * hfb q y = ovl (hA p) (hA q) (‖hpos p - hpos q‖ ^ 2) -/ exact (gau_ovl (add_pos (ha p hp) (ha q hq))).2)
    (fun j _ i _ => by rw [hW]) (fun i p => by rw [hU]) hw
  --> o : Orbitals 17 (combine hN hfb hU)
  obtain ⟨t, pa, n1⟩ := occupy_spec (N := 34) o o rfl
  --> t : Trial (occupy 34 17 (combine hN hfb hU) (combine hN hfb hU))
  --> pa : Pauli 17 (occupy 34 17 (combine hN hfb hU) (combine hN hfb hU))
  --> n1 : ∫ (x : Config 34), occupy 34 17 (combine hN hfb hU) (combine hN hfb hU) x ^ 2 = 1
  refine (regular_molecule 34 17 nuclei).groundEnergy_le ((smoothable_pauli 17).admits t pa) (by rw [n1]; norm_num) ?_
  --> ⊢ (molecule 34 17 nuclei).energy (occupy 34 17 (combine hN hfb hU) (combine hN hfb hU)) ≤ Eup * ∫ (x : Config 34), occupy 34 17 (combine hN hfb hU) (combine hN hfb hU) x ^ 2
  rw [n1, mul_one, ← form_self, (elements_molecule 34 17 nuclei).density (P := hP) (Q := hP) tb o o rfl (fun _ _ => rfl) fun _ _ => rfl, Enuc_eq, add_assoc]
  --> ⊢ Enuc + (∑ p ∈ range hN, ∑ q ∈ range hN, (hP p q + hP p q) * form₁ (fun y => -(List.map (fun n => n.1 / ‖y - n.2‖) nuclei).sum) (hfb p) (hfb q) + (∑ p ∈ range hN, ∑ q ∈ range hN, ∑ r ∈ range hN, ∑ s ∈ range hN, ((hP p q + hP p q) * (hP r s + hP r s) - hP p s * hP q r - hP p s * hP q r) * ∫ (y : Space) (z : Space), (hfb p * hfb q) y * (hfb r * hfb s) z / ‖y - z‖) / 2) ≤ Eup
  refine le_trans (add_le_add le_rfl ?_) he
  --> ⊢ … + … ≤ ∑ p ∈ range hN, ∑ q ∈ range (p + 1), two p q * hE p q
  have pr (p) (hp : p < hN) (q) (hq : q < hN) (x) : hfb p x * hfb q x = Real.exp (-(hA p * hA q / (hA p + hA q)) * hD p q) * gau (hA p + hA q) (hmid p q) x := by
    rw [hfb, hfb, gau_mul (add_pos (ha p hp) (ha q hq)), eD]
    --> ⊢ Real.exp (-(hA p * hA q / (hA p + hA q)) * ‖hpos p - hpos q‖ ^ 2) * gau (hA p + hA q) (mid (hA p) (hpos p) (hA q) (hpos q)) x = Real.exp (-(hA p * hA q / (hA p + hA q)) * ‖hpos p - hpos q‖ ^ 2) * gau (hA p + hA q) (hmid p q) x
    congr 2; ext k; /-> k : Fin 3  ⊢ (mid (hA p) (hpos p) (hA q) (hpos q)).ofLp k = (hmid p q).ofLp k -/ fin_cases k <;> rfl
  have sD (p q) : hD p q = hD q p := by rw [eD, eD, norm_sub_rev]
  have sS (p q) : hS p q = hS q p := by rw [hS, hS, sD p, ovl, ovl, add_comm, mul_comm (hA p)]
  have sP (p q) : hP p q = hP q p := sum_congr rfl fun _ _ => mul_comm _ _
  have sV (p q) : hV p q = hV q p := by rw [hV, hV, add_comm]
  have sM (p q) : hM p q = hM q p := by funext k; /-> k : ℕ  ⊢ hM p q k = hM q p k -/ rw [hM, hM, add_comm, add_comm (hA p)]
  let one (p q : ℕ) := 2 * hP p q * (hS p q * (kinr (hA p) (hA q) (hD p q) - ∑ a ∈ range 12, nZ a * soft (hV p q) (∑ k ∈ range 3, (hM p q k - nX a k) ^ 2)))
  let sf (p q r s : ℕ) := soft (hV p q + hV r s) (∑ k ∈ range 3, (hM p q k - hM r s k) ^ 2)
  let co (p q r s : ℕ) := (2 * hP p q * hP r s - (hP p s * hP q r + hP p r * hP q s) / 2) * (hS p q * hS r s)
  have e1 (p) (hp : p < hN) (q) (hq : q < hN) : (hP p q + hP p q) * form₁ (fun y => -(nuclei.map fun n => n.1 / ‖y - n.2‖).sum) (hfb p) (hfb q) = one p q := by
    have pq := add_pos (ha p hp) (ha q hq)
    --> pq : 0 < hA p + hA q
    simp only [sum_nuclei]
    --> ⊢ (hP p q + hP p q) * form₁ (fun y => -∑ a ∈ range 12, ↑(nZ a) / ‖y - pos a‖) (hfb p) (hfb q) = one p q
    have i := HasInt.sum (s := range 12) fun a _ => (HasInt.mk ((by fun_prop : Weight fun x : Space => 1 / ‖x - pos a‖).mul_rapid
      (nice_gau pq).rapid).integrable (gau_coulomb pq (hmid p q) (pos a))).mul (nZ a)
    --> i : HasInt (fun x => ∑ i ∈ range 12, ↑(nZ i) * (1 / ‖x - pos i‖ * gau (hA p + hA q) (hmid p q) x)) (∑ i ∈ range 12, ↑(nZ i) * (√(Real.pi / (hA p + hA q)) ^ 3 * soft (1 / (hA p + hA q)) (‖hmid p q - pos i‖ ^ 2)))
    rw [form₁_eq (by fun_prop) (tb p hp) (tb q hq), ← kin_eq (tb p hp) (tb q hq),
      ((i.mul (-Real.exp (-(hA p * hA q / (hA p + hA q)) * hD p q))).congr (fun x => by
        --> x : Space
        --> ⊢ (-∑ a ∈ range 12, ↑(nZ a) / ‖x - pos a‖) * (hfb p x * hfb q x) = -Real.exp (-(hA p * hA q / (hA p + hA q)) * hD p q) * ∑ i ∈ range 12, ↑(nZ i) * (1 / ‖x - pos i‖ * gau (hA p + hA q) (hmid p q) x)
        simp only [pr p hp q hq, ← mul_assoc (nZ _ : ℝ), ← sum_mul, mul_one_div]; ring) rfl : HasInt (fun x => (-∑ a ∈ range 12, nZ a / ‖x - pos a‖) * (hfb p x * hfb q x)) _).2,
      hfb, hfb, gau_kin (ha p hp) (ha q hq), ← eD]
    --> ⊢ (hP p q + hP p q) * (ovl (hA p) (hA q) (hD p q) * kinr (hA p) (hA q) (hD p q) + -Real.exp (-(hA p * hA q / (hA p + hA q)) * hD p q) * ∑ i ∈ range 12, ↑(nZ i) * (√(Real.pi / (hA p + hA q)) ^ 3 * soft (1 / (hA p + hA q)) (‖hmid p q - pos i‖ ^ 2))) = one p q
    simp only [one, hS, ovl, hV, hmid, pos, dist3, mul_left_comm (nZ _ : ℝ), ← mul_sum]
    ring
  have e2 (p) (hp : p < hN) (q) (hq : q < hN) (r) (hr : r < hN) (s) (hs : s < hN) :
      ∫ y, ∫ z, (hfb p * hfb q) y * (hfb r * hfb s) z / ‖y - z‖ = hS p q * hS r s * sf p q r s := by
    simp only [Pi.mul_apply, pr p hp q hq, pr r hr s hs, mul_mul_mul_comm (Real.exp _) (gau _ _ _), mul_div_assoc (Real.exp _ * Real.exp _), integral_const_mul]
    --> ⊢ Real.exp (-(hA p * hA q / (hA p + hA q)) * hD p q) * Real.exp (-(hA r * hA s / (hA r + hA s)) * hD r s) * ∫ (a : Space) (a_1 : Space), gau (hA p + hA q) (hmid p q) a * gau (hA r + hA s) (hmid r s) a_1 / ‖a - a_1‖ = hS p q * hS r s * sf p q r s
    rw [gau_repulsion (add_pos (ha p hp) (ha q hq)) (add_pos (ha r hr) (ha s hs))]
    --> ⊢ … * (√(Real.pi / (hA p + hA q)) ^ 3 * √(Real.pi / (hA r + hA s)) ^ 3 * soft (1 / (hA p + hA q) + 1 / (hA r + hA s)) (‖hmid p q - hmid r s‖ ^ 2)) = hS p q * hS r s * sf p q r s
    simp only [sf, hS, ovl, hV, hmid, dist3]
    --> ⊢ … * (… * soft … (∑ k ∈ range 3, (hM p q k - hM r s k) ^ 2)) = √(Real.pi / (hA p + hA q)) ^ 3 * Real.exp (-(hA p * hA q / (hA p + hA q)) * hD p q) * (√(Real.pi / (hA r + hA s)) ^ 3 * Real.exp (-(hA r * hA s / (hA r + hA s)) * hD r s)) * soft (1 / (hA p + hA q) + 1 / (hA r + hA s)) (∑ k ∈ range 3, (hM p q k - hM r s k) ^ 2)
    ring
  have s1 (p q r s) : sf p q r s = sf r s p q := by simp only [sf, add_comm (hV p q), sub_sq_comm (hM p q _)]
  have s2 (p q r s) : sf p q r s = sf p q s r := by simp only [sf, sV r s, sM r s]
  have c1 (p q r s) : co p q r s = co r s p q := by simp only [co, sP r q, sP s p, sP r p, sP s q]; /-> ⊢ (2 * hP p q * hP r s - (hP p s * hP q r + hP p r * hP q s) / 2) * (hS p q * hS r s) = (2 * hP r s * hP p q - (hP q r * hP p s + hP p r * hP q s) / 2) * (hS r s * hS p q) -/ ring
  have c2 (p q r s) : co p q r s = co p q s r := by simp only [co, sP r s, sS r s]; /-> ⊢ (2 * hP p q * hP s r - (hP p s * hP q r + hP p r * hP q s) / 2) * (hS p q * hS s r) = (2 * hP p q * hP s r - (hP p r * hP q s + hP p s * hP q r) / 2) * (hS p q * hS s r) -/ ring
  have e3 (p) (hp : p < hN) (q) (hq : q < hN) : ∑ r ∈ range hN, ∑ s ∈ range hN,
      ((hP p q + hP p q) * (hP r s + hP r s) - hP p s * hP q r - hP p s * hP q r) * (∫ y, ∫ z, (hfb p * hfb q) y * (hfb r * hfb s) z / ‖y - z‖) =
      2 * ∑ r ∈ range hN, ∑ s ∈ range (r + 1), two r s * (co p q r s * sf p q r s) := by
    rw [← sum_tri (F := fun r s => co p q r s * sf p q r s) fun r _ s _ => by rw [c2, s2], sum_rcongr fun r hr => sum_rcongr fun s hs => by rw [e2 p hp q hq r hr s hs]]
    --> ⊢ ∑ i ∈ range hN, ∑ i_1 ∈ range hN, ((hP p q + hP p q) * (hP i i_1 + hP i i_1) - hP p i_1 * hP q i - hP p i_1 * hP q i) * (hS p q * hS i i_1 * sf p q i i_1) = 2 * ∑ i ∈ range hN, ∑ j ∈ range hN, co p q i j * sf p q i j
    refine mul_left_cancel₀ two_ne_zero ?_
    --> ⊢ 2 * … = 2 * (2 * …)
    rw [two_mul]
    --> ⊢ … + ∑ i ∈ range hN, ∑ i_1 ∈ range hN, ((hP p q + hP p q) * (hP i i_1 + hP i i_1) - hP p i_1 * hP q i - hP p i_1 * hP q i) * (hS p q * hS i i_1 * sf p q i i_1) = …
    nth_rw 2 [sum_comm]
    --> ⊢ … + ∑ y ∈ range hN, ∑ x ∈ range hN, ((hP p q + hP p q) * (hP x y + hP x y) - hP p y * hP q x - hP p y * hP q x) * (hS p q * hS x y * sf p q x y) = …
    simp only [mul_sum, ← sum_add_distrib]
    --> ⊢ ∑ x ∈ range hN, ∑ x_1 ∈ range hN, (((hP p q + hP p q) * (hP x x_1 + hP x x_1) - hP p x_1 * hP q x - hP p x_1 * hP q x) * (hS p q * hS x x_1 * sf p q x x_1) + ((hP p q + hP p q) * (hP x_1 x + hP x_1 x) - hP p x * hP q x_1 - hP p x * hP q x_1) * (hS p q * hS x_1 x * sf p q x_1 x)) = ∑ x ∈ range hN, ∑ i ∈ range hN, 2 * (2 * (co p q x i * sf p q x i))
    refine sum_congr rfl fun r _ => sum_congr rfl fun s _ => ?_
    --> r : ℕ;  x✝¹ : r ∈ range hN;  s : ℕ;  x✝ : s ∈ range hN
    --> ⊢ ((hP p q + hP p q) * (hP r s + hP r s) - hP p s * hP q r - hP p s * hP q r) * (hS p q * hS r s * sf p q r s) + ((hP p q + hP p q) * (hP s r + hP s r) - hP p r * hP q s - hP p r * hP q s) * (hS p q * hS s r * sf p q s r) = 2 * (2 * (co p q r s * sf p q r s))
    rw [s2 p q s r, sS s r, sP s r]
    --> ⊢ … + ((hP p q + hP p q) * (hP r s + hP r s) - hP p r * hP q s - hP p r * hP q s) * (hS p q * hS r s * sf p q r s) = 2 * (2 * (co p q r s * sf p q r s))
    simp only [co]; /-> ⊢ … = 2 * (2 * ((2 * hP p q * hP r s - (hP p s * hP q r + hP p r * hP q s) / 2) * (hS p q * hS r s) * sf p q r s)) -/ ring
  rw [sum_rcongr fun p hp => sum_rcongr (e1 p hp), sum_rcongr fun p hp => sum_rcongr (e3 p hp)]
  --> ⊢ ∑ i ∈ range hN, ∑ i_1 ∈ range hN, one i i_1 + (∑ i ∈ range hN, ∑ i_1 ∈ range hN, 2 * ∑ r ∈ range hN, ∑ s ∈ range (r + 1), two r s * (co i i_1 r s * sf i i_1 r s)) / 2 ≤ …
  simp only [← mul_sum]
  --> ⊢ … + (2 * ∑ i ∈ range hN, ∑ i_1 ∈ range hN, …) / 2 ≤ …
  rw [mul_div_cancel_left₀ _ two_ne_zero, sum_tri (F := one) fun p _ q _ => by
      --> p : ℕ;  x✝¹ : p < hN;  q : ℕ;  x✝ : q < hN  ⊢ one p q = one q p
      simp only [one, sP p q, sS p q, sD p q, sV p q, sM p q, kinr, add_comm (hA p), mul_comm (hA p) (hA q)],
    sum_tri (F := fun p q => ∑ r ∈ range hN, ∑ s ∈ range (r + 1), two r s * (co p q r s * sf p q r s)) fun p _ q _ =>
      sum_congr rfl fun r _ => sum_congr rfl fun s _ => by rw [c1, c2, c1, s1, s2, s1]]
  --> ⊢ ∑ i ∈ range hN, ∑ j ∈ range (i + 1), two i j * one i j + ∑ i ∈ range hN, ∑ j ∈ range (i + 1), two i j * ∑ r ∈ range hN, ∑ s ∈ range (r + 1), two r s * (co i j r s * sf i j r s) ≤ …
  have half := sum_half ((range hN).sigma fun p => range (p + 1)) (fun e => e.1 * 1000 + e.2)
    (fun e f => two e.1 e.2 * (two f.1 f.2 * (co e.1 e.2 f.1 f.2 * sf e.1 e.2 f.1 f.2))) fun e f => by rw [c1, s1]; /-> e f : (_ : ℕ) × ℕ  ⊢ two e.fst e.snd * (two f.fst f.snd * (co f.fst f.snd e.fst e.snd * sf f.fst f.snd e.fst e.snd)) = two f.fst f.snd * (two e.fst e.snd * (co f.fst f.snd e.fst e.snd * sf f.fst f.snd e.fst e.snd)) -/ ring
  simp only [sum_sigma] at half
  --> half : ∑ x ∈ range hN, ∑ x_1 ∈ range (x + 1), ∑ x_2 ∈ range hN, ∑ x_3 ∈ range (x_2 + 1), two x x_1 * (two x_2 x_3 * (co x x_1 x_2 x_3 * sf x x_1 x_2 x_3)) = ∑ x ∈ range hN, ∑ x_1 ∈ range (x + 1), ∑ x_2 ∈ range hN, ∑ x_3 ∈ range (x_2 + 1), if x * 1000 + x_1 < x_2 * 1000 + x_3 then 0 else two (x * 1000 + x_1) (x_2 * 1000 + x_3) * (two x x_1 * (two x_2 x_3 * (co x x_1 x_2 x_3 * sf x x_1 x_2 x_3)))
  simp only [mul_sum]
  --> ⊢ … + ∑ x ∈ range hN, ∑ x_1 ∈ range (x + 1), ∑ x_2 ∈ range hN, ∑ i ∈ range (x_2 + 1), two x x_1 * (two x_2 i * (co x x_1 x_2 i * sf x x_1 x_2 i)) ≤ …
  rw [half]
  --> ⊢ (… + ∑ x ∈ range hN, ∑ x_1 ∈ range (x + 1), ∑ x_2 ∈ range hN, ∑ x_3 ∈ range (x_2 + 1), if x * 1000 + x_1 < x_2 * 1000 + x_3 then 0 else two (x * 1000 + x_1) (x_2 * 1000 + x_3) * (two x x_1 * (two x_2 x_3 * (co x x_1 x_2 x_3 * sf x x_1 x_2 x_3)))) ≤ …
  simp only [← sum_add_distrib]
  --> ⊢ ∑ x ∈ range hN, ∑ x_1 ∈ range (x + 1), (two x x_1 * one x x_1 + …) ≤ …
  have tw (i j) : 0 ≤ two i j := by unfold two; /-> ⊢ 0 ≤ if i = j then 1 else 2 -/ positivity
  refine sum_le_sum fun p hp => sum_le_sum fun q hq => ?_
  --> p : ℕ;  hp : p ∈ range hN;  q : ℕ;  hq : q ∈ range (p + 1)
  --> ⊢ (two p q * one p q + ∑ x ∈ range hN, ∑ x_1 ∈ range (x + 1), if p * 1000 + q < x * 1000 + x_1 then 0 else two (p * 1000 + q) (x * 1000 + x_1) * (two p q * (two x x_1 * (co p q x x_1 * sf p q x x_1)))) ≤ two p q * hE p q
  rw [mem_range] at hp hq
  --> hp : p < hN;  hq : q < p + 1
  rw [hE, if_neg (by omega), mul_add]
  --> ⊢ … ≤ two p q * (2 * hP p q * (hS p q * (kinr (hA p) (hA q) (hD p q) - ∑ a ∈ range 12, ↑(nZ a) * soft (hV p q) (∑ k ∈ range 3, (hM p q k - nX a k) ^ 2)))) + two p q * ∑ r ∈ range hN, ∑ s ∈ range (r + 1), two r s * if p * 1000 + q < r * 1000 + s then 0 else two (p * 1000 + q) (r * 1000 + s) * hUp ((2 * hP p q * hP r s - (hP p s * hP q r + hP p r * hP q s) / 2) * (hS p q * hS r s)) p q r s
  refine add_le_add le_rfl ?_
  --> ⊢ (∑ x ∈ range hN, …) ≤ …
  simp only [mul_sum]
  --> ⊢ … ≤ ∑ x ∈ range hN, ∑ i ∈ range (x + 1), two p q * (two x i * if p * 1000 + q < x * 1000 + i then 0 else two (p * 1000 + q) (x * 1000 + i) * hUp ((2 * hP p q * hP x i - (hP p i * hP q x + hP p x * hP q i) / 2) * (hS p q * hS x i)) p q x i)
  refine sum_le_sum fun r hr => sum_le_sum fun s hs => ?_
  --> r : ℕ;  hr : r ∈ range hN;  s : ℕ;  hs : s ∈ range (r + 1)
  --> ⊢ (if p * 1000 + q < r * 1000 + s then 0 else two (p * 1000 + q) (r * 1000 + s) * (two p q * (two r s * (co p q r s * sf p q r s)))) ≤ two p q * (two r s * if p * 1000 + q < r * 1000 + s then 0 else two (p * 1000 + q) (r * 1000 + s) * hUp ((2 * hP p q * hP r s - (hP p s * hP q r + hP p r * hP q s) / 2) * (hS p q * hS r s)) p q r s)
  rw [mem_range] at hr hs
  --> hr : r < hN;  hs : s < r + 1
  split_ifs
  --> h✝ : p * 1000 + q < r * 1000 + s  ⊢ 0 ≤ two p q * (two r s * 0)
  · simp
  --> h✝ : ¬p * 1000 + q < r * 1000 + s
  --> ⊢ … ≤ two p q * (two r s * (two (p * 1000 + q) (r * 1000 + s) * …))
  have up : co p q r s * sf p q r s ≤ hUp (co p q r s) p q r s := by
    unfold hUp
    --> ⊢ co p q r s * sf p q r s ≤ if |co p q r s| < 1234e-16 then 400 * |co p q r s| else co p q r s * soft (hV p q + hV r s) (∑ k ∈ range 3, (hM p q k - hM r s k) ^ 2)
    split_ifs
    --> h✝ : |co p q r s| < 1234e-16  ⊢ co p q r s * sf p q r s ≤ 400 * |co p q r s|
    · have v1 := hv p hp q (by omega)
      --> v1 : 1e-5 ≤ hV p q
      have v2 := hv r hr s (by omega)
      --> v2 : 1e-5 ≤ hV r s
      have v0 : 0 < hV p q + hV r s := by linarith
      have : |sf p q r s| ≤ 400 := by
        simp only [sf, ← dist3]
        --> ⊢ |soft (hV p q + hV r s) (‖!₂[hM p q 0, hM p q 1, hM p q 2] - !₂[hM r s 0, hM r s 1, hM r s 2]‖ ^ 2)| ≤ 400
        rw [soft_eq v0 (norm_nonneg _)]
        --> ⊢ |softCoulomb (1 / √(hV p q + hV r s)) …| ≤ 400
        refine (abs_softCoulomb_le (by positivity) _).trans ?_
        --> ⊢ 2 * (1 / √(hV p q + hV r s)) / √Real.pi ≤ 400
        have a : 0.004 ≤ √(hV p q + hV r s) := Real.le_sqrt_of_sq_le (by linarith)
        have b : 1.5 ≤ √Real.pi := Real.le_sqrt_of_sq_le (by linarith [Real.pi_gt_three])
        calc _ ≤ (2 * (1 / 0.004) / 1.5 : ℝ) := by gcongr
          _ ≤ _ := by norm_num
      refine (le_abs_self _).trans ?_
      --> ⊢ |co p q r s * sf p q r s| ≤ 400 * |co p q r s|
      rw [abs_mul, mul_comm]; /-> ⊢ |sf p q r s| * |co p q r s| ≤ 400 * |co p q r s| -/ gcongr
    --> h✝ : ¬|co p q r s| < 1234e-16
    --> ⊢ co p q r s * sf p q r s ≤ co p q r s * soft (hV p q + hV r s) (∑ k ∈ range 3, (hM p q k - hM r s k) ^ 2)
    · exact le_rfl
  have := mul_le_mul_of_nonneg_left up (mul_nonneg (tw p q) (mul_nonneg (tw r s) (tw (p * 1000 + q) (r * 1000 + s))))
  --> this : two p q * (two r s * two (p * 1000 + q) (r * 1000 + s)) * (co p q r s * sf p q r s) ≤ two p q * (two r s * two (p * 1000 + q) (r * 1000 + s)) * hUp (co p q r s) p q r s
  linarith

end CV
end
end

-- Module Cav
section
/-! The cavity's energy, between that of the molecule and a mean over the molecule's states. -/
noncomputable section
open MeasureTheory QM Finset
namespace CV
variable {N up : ℕ} {nuc : List (ℝ × Space)} {ω lam : ℝ}

abbrev cav (N up : ℕ) (nuc : List (ℝ × Space)) (ω lam : ℝ) := (molecule N up nuc).inCavity ω ![0, 0, lam]

theorem snoc_swap (x : Config N) (q : Space) (i j : Fin N) :
    (Fin.snoc (α := fun _ => Space) x q) ∘ Equiv.swap i.castSucc j.castSucc =
      Fin.snoc (α := fun _ => Space) (x ∘ Equiv.swap i j) q := by
  funext k
  --> k : Fin (N + 1)
  --> ⊢ (Fin.snoc x q ∘ ⇑(Equiv.swap i.castSucc j.castSucc)) k = Fin.snoc (x ∘ ⇑(Equiv.swap i j)) q k
  induction k using Fin.lastCases with
  --> ⊢ … (Fin.last N) = Fin.snoc (x ∘ ⇑(Equiv.swap i j)) q (Fin.last N)
  | last => simp [Equiv.swap_apply_of_ne_of_ne (Fin.castSucc_ne_last i).symm (Fin.castSucc_ne_last j).symm]
  --> k : Fin N  ⊢ … k.castSucc = Fin.snoc (x ∘ ⇑(Equiv.swap i j)) q k.castSucc
  | cast k => simp [(Fin.castSucc_injective N).swap_apply]

def lab (N up : ℕ) : Fin (N + 1) → ℕ := Fin.snoc (α := fun _ => ℕ) (fun i : Fin N => if i.val < up then 0 else 1) 2

theorem cav_allowed : (cav N up nuc ω lam).Allowed = fun ψ : Config (N + 1) → ℝ => ∀ i j, i ≠ j → lab N up i = lab N up j →
      ∀ x, ψ (x ∘ Equiv.swap i j) = if lab N up i ∈ ([] : List ℕ) then ψ x else -ψ x := by
  funext ψ
  --> ψ : (Fin (N + 1) → Space) → ℝ  ⊢ (cav N up nuc ω lam).Allowed ψ = …
  simp only [List.not_mem_nil, if_false, eq_iff_iff]
  --> ⊢ (cav N up nuc ω lam).Allowed ψ ↔ ∀ (i j : Fin (N + 1)), i ≠ j → lab N up i = lab N up j → ∀ (x : Fin (N + 1) → Space), ψ (x ∘ ⇑(Equiv.swap i j)) = -ψ x
  constructor
  --> ⊢ (cav N up nuc ω lam).Allowed ψ → …
  · intro h i j hij hl x
    --> h : (cav N up nuc ω lam).Allowed ψ;  i j : Fin (N + 1);  hij : i ≠ j;  hl : lab N up i = lab N up j
    --> x : Fin (N + 1) → Space
    induction i using Fin.lastCases with
    | last =>
      --> hij : Fin.last N ≠ j;  hl : lab N up (Fin.last N) = lab N up j
      --> ⊢ ψ (x ∘ ⇑(Equiv.swap (Fin.last N) j)) = -ψ x
      induction j using Fin.lastCases with
      --> hij : Fin.last N ≠ Fin.last N;  hl : lab N up (Fin.last N) = lab N up (Fin.last N)
      --> ⊢ ψ (x ∘ ⇑(Equiv.swap (Fin.last N) (Fin.last N))) = -ψ x
      | last => exact absurd rfl hij
      --> j : Fin N;  hij : Fin.last N ≠ j.castSucc;  hl : lab N up (Fin.last N) = lab N up j.castSucc
      --> ⊢ ψ (x ∘ ⇑(Equiv.swap (Fin.last N) j.castSucc)) = -ψ x
      | cast j => simp only [lab, Fin.snoc_last, Fin.snoc_castSucc] at hl; split_ifs at hl; /-> h✝ : ¬↑j < up;  hl : 2 = 1 -/ omega
    | cast i =>
      --> i : Fin N;  hij : i.castSucc ≠ j;  hl : lab N up i.castSucc = lab N up j
      --> ⊢ ψ (x ∘ ⇑(Equiv.swap i.castSucc j)) = -ψ x
      induction j using Fin.lastCases with
      --> hij : i.castSucc ≠ Fin.last N;  hl : lab N up i.castSucc = lab N up (Fin.last N)
      --> ⊢ ψ (x ∘ ⇑(Equiv.swap i.castSucc (Fin.last N))) = -ψ x
      | last => simp only [lab, Fin.snoc_last, Fin.snoc_castSucc] at hl; split_ifs at hl; /-> h✝ : ¬↑i < up;  hl : 1 = 2 -/ omega
      | cast j =>
        --> j : Fin N;  hij : i.castSucc ≠ j.castSucc;  hl : lab N up i.castSucc = lab N up j.castSucc
        --> ⊢ ψ (x ∘ ⇑(Equiv.swap i.castSucc j.castSucc)) = -ψ x
        rw [← Fin.snoc_init_self x, snoc_swap]
        --> ⊢ ψ (Fin.snoc (Fin.init x ∘ ⇑(Equiv.swap i j)) (x (Fin.last N))) = -ψ (Fin.snoc (Fin.init x) (x (Fin.last N)))
        refine h _ i j (by simpa using hij) ?_ _
        --> ⊢ ↑i < up ↔ ↑j < up
        simp only [lab, Fin.snoc_castSucc] at hl
        --> hl : (if ↑i < up then 0 else 1) = if ↑j < up then 0 else 1
        split_ifs at hl <;> omega
  --> ⊢ (∀ (i j : Fin (N + 1)), …) → (cav N up nuc ω lam).Allowed ψ
  · intro h q i j hij hl x
    --> h : ∀ (i j : Fin (N + 1)), i ≠ j → lab N up i = lab N up j → ∀ (x : Fin (N + 1) → Space), ψ (x ∘ ⇑(Equiv.swap i j)) = -ψ x
    --> q : Space;  i j : Fin N;  hij : i ≠ j;  hl : ↑i < up ↔ ↑j < up;  x : Fin N → Space
    --> ⊢ (fun x => ψ (Fin.snoc x q)) (x ∘ ⇑(Equiv.swap i j)) = -(fun x => ψ (Fin.snoc x q)) x
    simp only [← snoc_swap]
    --> ⊢ ψ (Fin.snoc x q ∘ ⇑(Equiv.swap i.castSucc j.castSucc)) = -ψ (Fin.snoc x q)
    exact h _ _ (by simpa using hij) (by simp only [lab, Fin.snoc_castSucc, hl]) _

def els (N : ℕ) : Slice (Config N) (Config (N + 1)) := Slice.several Fin.castSucc (Fin.castSucc_injective N)

theorem els_get (x : Config (N + 1)) : (els N).get x = Fin.init x := rfl

theorem els_embed (y : Config N) : (els N).embed y = Fin.snoc (α := fun _ => Space) y 0 := by
  funext k
  --> k : Fin (N + 1)  ⊢ (els N).embed y k = Fin.snoc y 0 k
  induction k using Fin.lastCases with
  --> ⊢ (els N).embed y (Fin.last N) = Fin.snoc y 0 (Fin.last N)
  | last => simp [els, Slice.several, Slice.one, (Fin.castSucc_ne_last _).symm]
  --> k : Fin N  ⊢ (els N).embed y k.castSucc = Fin.snoc y 0 k.castSucc
  | cast k => simp [els, Slice.several, Slice.one, Pi.single_apply]

theorem els_put (x : Config (N + 1)) (y : Config N) :
    (els N).put x y = Fin.snoc (α := fun _ => Space) y (x (Fin.last N)) := by
  funext k
  --> k : Fin (N + 1)  ⊢ (els N).put x y k = Fin.snoc y (x (Fin.last N)) k
  rw [Slice.put, els_embed, els_get]
  --> ⊢ (x + Fin.snoc (y - Fin.init x) 0) k = Fin.snoc y (x (Fin.last N)) k
  induction k using Fin.lastCases <;> simp [Fin.init]

theorem unitOf_cast (i : Fin N) (k : Fin 3) : unitOf i.castSucc k = Fin.snoc (α := fun _ => Space) (unitOf i k) 0 := by
  funext j
  --> j : Fin (N + 1)  ⊢ unitOf i.castSucc k j = Fin.snoc (unitOf i k) 0 j
  induction j using Fin.lastCases <;> simp [unitOf, Pi.single_apply, (Fin.castSucc_ne_last _).symm]

theorem unitOf_last (k : Fin 3) : unitOf (Fin.last N) k = Fin.snoc (α := fun _ => Space) (0 : Config N) (unit k) := by
  funext j
  --> j : Fin (N + 1)  ⊢ unitOf (Fin.last N) k j = Fin.snoc 0 (unit k) j
  induction j using Fin.lastCases <;> simp [unitOf]

theorem weight_init : Weight fun x : Config (N + 1) => (molecule N up nuc).potential (Fin.init x) := by
  have h : Onto (fun x : Config (N + 1) => (Fin.init x : Config N)) := (els N).onto
  have h2 : Weight (molecule N up nuc).potential := (regular_molecule N up nuc).weight
  exact h2.comp h

theorem weight_cav : Weight (cav N up nuc ω lam).potential :=
  weight_init.add (Tempered.weight (by fun_prop))

theorem cav_mass (i) : (cav N up nuc ω lam).mass i = 1 := by
  induction i using Fin.lastCases <;> simp [cav, Particles.inCavity, molecule]

theorem osc_nonneg {E : Type*} [NormedAddCommGroup E] [NormedSpace ℝ E] [MeasureSpace E] [BorelSpace E]
    [FiniteDimensional ℝ E] [(volume : Measure E).IsAddHaarMeasure] {f ψ : E → ℝ} (v : E) (hf : Tempered f)
    (hψ : Test ψ) (h : ∀ x, pd v f x = ω) : 0 ≤ ∫ x, (pd v ψ x ^ 2 + (f x ^ 2 - ω) * ψ x ^ 2) := by
  have h1 := by_parts hf (hψ.trial.mul_tempered hψ.tempered) v
  --> h1 : ∫ (x : E), f x * pd v (fun x => ψ x * ψ x) x = -∫ (x : E), pd v f x * (ψ x * ψ x)
  simp only [h, pd_mul hψ.differentiableAt hψ.differentiableAt] at h1
  --> h1 : ∫ (x : E), f x * (pd v ψ x * ψ x + ψ x * pd v ψ x) = -∫ (x : E), ω * (ψ x * ψ x)
  have e : ∀ x, pd v ψ x ^ 2 + (f x ^ 2 - ω) * ψ x ^ 2 = (pd v ψ x + f x * ψ x) ^ 2 -
      (f x * (pd v ψ x * ψ x + ψ x * pd v ψ x) + ω * (ψ x * ψ x)) := fun x => by ring
  simp only [e]
  --> ⊢ 0 ≤ ∫ (x : E), (pd v ψ x + f x * ψ x) ^ 2 - (f x * (pd v ψ x * ψ x + ψ x * pd v ψ x) + ω * (ψ x * ψ x))
  rw [integral_sub (by fun_prop) (by fun_prop), integral_add (by fun_prop) (by fun_prop), h1]
  --> ⊢ 0 ≤ (∫ (a : E), (pd v ψ a + f a * ψ a) ^ 2) - ((-∫ (x : E), ω * (ψ x * ψ x)) + ∫ (a : E), ω * (ψ a * ψ a))
  simp only [neg_add_cancel, sub_zero]
  --> ⊢ 0 ≤ ∫ (a : E), (pd v ψ a + f a * ψ a) ^ 2
  positivity

theorem cav_atLeast {E : ℝ} (h : AtLeast (molecule N up nuc) E) : AtLeast (cav N up nuc ω lam) E := by
  intro ψ hψ hA
  --> ψ : (Fin (N + 1) → Space) → ℝ;  hψ : Test ψ;  hA : (cav N up nuc ω lam).Allowed ψ
  --> ⊢ E * ∫ (x : Fin (N + 1) → Space), ψ x ^ 2 ≤ (cav N up nuc ω lam).energy ψ
  have hW := (regular_molecule N up nuc).weight
  --> hW : Weight (molecule N up nuc).potential
  have hW' := weight_init (N := N) (up := up) (nuc := nuc)
  --> hW' : Weight fun x => (molecule N up nuc).potential (Fin.init x)
  have h1 : ∫ x, E * ψ x ^ 2 ≤ ∫ x, (∑ i : Fin N, ∑ k, pd (unitOf i.castSucc k) ψ x ^ 2 / 2 +
      (molecule N up nuc).potential (Fin.init x) * ψ x ^ 2) := by
    refine (els N).integral_le (by fun_prop) (Integrable.add (by fun_prop) (hW'.mul_rapid (by fun_prop)).integrable) fun x => ?_
    --> x : Config (N + 1)
    --> ⊢ ∫ (y : Config N), E * ψ ((els N).put x y) ^ 2 ≤ ∫ (y : Config N), ∑ i, ∑ k, pd (unitOf i.castSucc k) ψ ((els N).put x y) ^ 2 / 2 + (molecule N up nuc).potential (Fin.init ((els N).put x y)) * ψ ((els N).put x y) ^ 2
    rw [integral_const_mul]
    --> ⊢ E * ∫ (a : Config N), ψ ((els N).put x a) ^ 2 ≤ …
    refine (h _ ((els N).test hψ x) (by simp only [els_put]; exact hA _)).trans (le_of_eq ?_)
    --> ⊢ ((molecule N up nuc).energy fun y => ψ ((els N).put x y)) = …
    unfold Particles.energy
    --> ⊢ ∫ (x_1 : Fin N → Space), kinetic (molecule N up nuc).mass (fun y => ψ ((els N).put x y)) x_1 + (molecule N up nuc).potential x_1 * (fun y => ψ ((els N).put x y)) x_1 ^ 2 = …
    congr 1; funext y
    --> y : Fin N → Space
    --> ⊢ kinetic (molecule N up nuc).mass (fun y => ψ ((els N).put x y)) y + (molecule N up nuc).potential y * (fun y => ψ ((els N).put x y)) y ^ 2 = …
    rw [← els_get, Slice.get_put]
    --> ⊢ … = … + (molecule N up nuc).potential y * ψ ((els N).put x y) ^ 2
    congr 1
    --> ⊢ kinetic (molecule N up nuc).mass (fun y => ψ ((els N).put x y)) y = ∑ i, ∑ k, pd (unitOf i.castSucc k) ψ ((els N).put x y) ^ 2 / 2
    refine sum_congr rfl fun i _ => sum_congr rfl fun k _ => ?_
    --> i : Fin N;  x✝¹ : i ∈ univ;  k : Fin 3;  x✝ : k ∈ univ
    --> ⊢ (fderiv ℝ (fun y => ψ ((els N).put x y)) y) (Pi.single i (EuclideanSpace.single k 1)) ^ 2 / (2 * (molecule N up nuc).mass i) = …
    rw [unitOf_cast, ← els_embed, ← (els N).pd_put hψ.differentiable]
    --> ⊢ … = pd (unitOf i k) (fun y => ψ ((els N).put x y)) y ^ 2 / 2
    simp [molecule, pd, unitOf, unit]
  let f (k : Fin 3) (x : Config (N + 1)) : ℝ := ω * x (Fin.last N) k - ![0, 0, lam] k * ∑ i : Fin N, x i.castSucc k
  have hf (k) : Tempered (f k) := by unfold f; /-> ⊢ Tempered fun x => ω * (x (Fin.last N)).ofLp k - ![0, 0, lam] k * ∑ i, (x i.castSucc).ofLp k -/ fun_prop
  have h2 (k : Fin 3) := osc_nonneg (ω := ω) (unitOf (Fin.last N) k) (hf k) hψ fun x => by
    --> k : Fin 3;  x : Config (N + 1)  ⊢ pd (unitOf (Fin.last N) k) (f k) x = ω
    simp (disch := fun_prop) [f, pd_sub, pd_const_mul, pd_sum, pd_coordOf]
  --> h2 : ∀ (k : Fin 3), 0 ≤ ∫ (x : Config (N + 1)), pd (unitOf (Fin.last N) k) ψ x ^ 2 + (f k x ^ 2 - ω) * ψ x ^ 2
  have e : (cav N up nuc ω lam).energy ψ = (∫ x, (∑ i : Fin N, ∑ k, pd (unitOf i.castSucc k) ψ x ^ 2 / 2 +
      (molecule N up nuc).potential (Fin.init x) * ψ x ^ 2)) +
      (∑ k, ∫ x, (pd (unitOf (Fin.last N) k) ψ x ^ 2 + (f k x ^ 2 - ω) * ψ x ^ 2)) / 2 := by
    rw [← integral_finsetSum _ (fun k _ => by fun_prop), ← integral_div, ← integral_add (f := fun x => _ + _)
      (Integrable.add (by fun_prop) (hW'.mul_rapid (by fun_prop)).integrable) (by fun_prop)]
    --> ⊢ (cav N up nuc ω lam).energy ψ = ∫ (a : Config (N + 1)), ∑ i, ∑ k, pd (unitOf i.castSucc k) ψ a ^ 2 / 2 + (molecule N up nuc).potential (Fin.init a) * ψ a ^ 2 + (∑ i, (pd (unitOf (Fin.last N) i) ψ a ^ 2 + (f i a ^ 2 - ω) * ψ a ^ 2)) / 2
    unfold Particles.energy
    --> ⊢ ∫ (x : Fin (N + 1) → Space), kinetic (cav N up nuc ω lam).mass ψ x + (cav N up nuc ω lam).potential x * ψ x ^ 2 = …
    congr 1; funext x
    --> x : Fin (N + 1) → Space
    --> ⊢ … = ∑ i, ∑ k, pd (unitOf i.castSucc k) ψ x ^ 2 / 2 + (molecule N up nuc).potential (Fin.init x) * ψ x ^ 2 + (∑ i, (pd (unitOf (Fin.last N) i) ψ x ^ 2 + (f i x ^ 2 - ω) * ψ x ^ 2)) / 2
    rw [kinetic_eq, Fin.sum_univ_castSucc]
    --> ⊢ ∑ i, gradSqOf i.castSucc ψ x / (2 * (cav N up nuc ω lam).mass i.castSucc) + gradSqOf (Fin.last N) ψ x / (2 * (cav N up nuc ω lam).mass (Fin.last N)) + … = …
    simp only [cav_mass, gradSqOf, ← sum_div]
    --> ⊢ (∑ i, ∑ k, pd (unitOf i.castSucc k) ψ x ^ 2) / (2 * 1) + (∑ k, pd (unitOf (Fin.last N) k) ψ x ^ 2) / (2 * 1) + … = (∑ i, ∑ i_1, pd (unitOf i.castSucc i_1) ψ x ^ 2) / 2 + … + …
    simp only [cav, Particles.inCavity, f, Fin.sum_univ_three]
    ring
  rw [integral_const_mul] at h1
  --> h1 : E * ∫ (a : Fin (N + 1) → Space), ψ a ^ 2 ≤ …
  rw [e]
  --> ⊢ … ≤ (∫ (x : Config (N + 1)), ∑ i, ∑ k, pd (unitOf i.castSucc k) ψ x ^ 2 / 2 + (molecule N up nuc).potential (Fin.init x) * ψ x ^ 2) + (∑ k, ∫ (x : Config (N + 1)), pd (unitOf (Fin.last N) k) ψ x ^ 2 + (f k x ^ 2 - ω) * ψ x ^ 2) / 2
  linarith [sum_nonneg (s := univ) fun k _ => h2 k]

theorem regular_cav : Regular (cav N up nuc ω lam) where
  weight := weight_cav
  sector := by rw [cav_allowed]; /-> ⊢ Sector fun ψ => ∀ (i j : Fin (N + 1)), i ≠ j → lab N up i = lab N up j → ∀ (x : Fin (N + 1) → Space), ψ (x ∘ ⇑(Equiv.swap i j)) = if lab N up i ∈ [] then ψ x else -ψ x -/ exact sector_labels _ _
  bounded := (regular_molecule N up nuc).bounded.imp fun _ h => cav_atLeast h

theorem mol_atLeast : AtLeast (molecule N up nuc) (molecule N up nuc).groundEnergy :=
  (regular_molecule N up nuc).le_groundEnergy_iff.1 le_rfl

theorem cav_lower : (molecule N up nuc).groundEnergy ≤ (cav N up nuc ω lam).groundEnergy :=
  regular_cav.le_groundEnergy_iff.2 (cav_atLeast mol_atLeast)

theorem mean_int {U ψ : Config N → ℝ} (hU : Weight U) (hψ : Trial ψ) : Integrable fun x => U x * ψ x ^ 2 :=
  (hU.mul_rapid (by simpa only [sq] using hψ.rapid.mul_slow hψ.slow)).integrable

/-- The state of the light. -/
def chi (a : Fin 3 → ℝ) (q : Space) : ℝ := Real.exp (-(∑ k, a k * q k ^ 2) / 2)

theorem chi_trial {a : Fin 3 → ℝ} (hω : 0 < ω) (ha : ∀ k, ω ≤ a k) : Trial (chi a) := by
  refine Trial.exp_of_sq (a := ω / 2) (by fun_prop) (by positivity) 0 fun x => ?_
  --> x : Space  ⊢ (-∑ k, a k * x.ofLp k ^ 2) / 2 ≤ 0 - ω / 2 * ‖x‖ ^ 2
  simp only [EuclideanSpace.real_norm_sq_eq, Fin.sum_univ_three]
  --> ⊢ -(a 0 * x.ofLp 0 ^ 2 + a 1 * x.ofLp 1 ^ 2 + a 2 * x.ofLp 2 ^ 2) / 2 ≤ 0 - ω / 2 * (x.ofLp 0 ^ 2 + x.ofLp 1 ^ 2 + x.ofLp 2 ^ 2)
  nlinarith [mul_le_mul_of_nonneg_right (ha 0) (sq_nonneg (x 0)), mul_le_mul_of_nonneg_right (ha 1) (sq_nonneg (x 1)),
    mul_le_mul_of_nonneg_right (ha 2) (sq_nonneg (x 2))]

@[fun_prop] theorem chi_diff (a : Fin 3 → ℝ) : Differentiable ℝ (chi a) := by unfold chi; /-> ⊢ Differentiable ℝ fun q => Real.exp ((-∑ k, a k * q.ofLp k ^ 2) / 2) -/ fun_prop

theorem pd_chi (a : Fin 3 → ℝ) (k : Fin 3) (q : Space) : pd (unit k) (chi a) q = -(a k * q k) * chi a q := by
  unfold chi
  --> ⊢ pd (unit k) (fun q => Real.exp ((-∑ k, a k * q.ofLp k ^ 2) / 2)) q = -(a k * q.ofLp k) * Real.exp ((-∑ k, a k * q.ofLp k ^ 2) / 2)
  simp (disch := fun_prop) only [pd_exp, pd_div_const, pd_neg, pd_sum, pd_const_mul, pd_pow, pd_coord]
  --> ⊢ Real.exp ((-∑ x, a x * q.ofLp x ^ 2) / 2) * ((-∑ x, a x * (↑2 * q.ofLp x ^ (2 - 1) * if x = k then 1 else 0)) / 2) = -(a k * q.ofLp k) * Real.exp ((-∑ x, a x * q.ofLp x ^ 2) / 2)
  simp
  --> ⊢ … * (-(a k * (2 * q.ofLp k)) / 2) = -(a k * q.ofLp k * …)
  ring

theorem chi_moment {a : Fin 3 → ℝ} (h : Trial (chi a)) (k : Fin 3) (b c : ℝ) :
    ∫ q : Space, (2 * a k * q k * (b + c * q k) - c) * chi a q ^ 2 = 0 := by
  have h1 := by_parts (f := fun q : Space => b + c * q k) (by fun_prop) (h.mul_tempered h.tempered) (unit k)
  --> h1 : ∫ (x : Space), (b + c * x.ofLp k) * pd (unit k) (fun x => chi a x * chi a x) x = -∫ (x : Space), pd (unit k) (fun q => b + c * q.ofLp k) x * (chi a x * chi a x)
  simp (disch := fun_prop) only [pd_add, pd_const, pd_const_mul, pd_coord, pd_mul (chi_diff a _) (chi_diff a _), pd_chi, if_true] at h1
  --> h1 : ∫ (x : Space), (b + c * x.ofLp k) * (-(a k * x.ofLp k) * chi a x * chi a x + chi a x * (-(a k * x.ofLp k) * chi a x)) = -∫ (x : Space), (0 + c * 1) * (chi a x * chi a x)
  rw [eq_neg_iff_add_eq_zero, ← integral_add (by fun_prop) (by fun_prop), ← neg_eq_zero, ← integral_neg] at h1
  --> h1 : ∫ (a_1 : Space), -((b + c * a_1.ofLp k) * (-(a k * a_1.ofLp k) * chi a a_1 * chi a a_1 + chi a a_1 * (-(a k * a_1.ofLp k) * chi a a_1)) + (0 + c * 1) * (chi a a_1 * chi a a_1)) = 0
  refine Eq.trans ?_ h1
  --> ⊢ … = ∫ (a_1 : Space), -((b + c * a_1.ofLp k) * (-(a k * a_1.ofLp k) * chi a a_1 * chi a a_1 + chi a a_1 * (-(a k * a_1.ofLp k) * chi a a_1)) + (0 + c * 1) * (chi a a_1 * chi a a_1))
  congr 1; funext q; /-> q : Space  ⊢ … = -((b + c * q.ofLp k) * (-(a k * q.ofLp k) * chi a q * chi a q + chi a q * (-(a k * q.ofLp k) * chi a q)) + (0 + c * 1) * (chi a q * chi a q)) -/ ring

theorem cav_trial {Ω : ℝ} (Ω0 : 0 < Ω) (hΩ : Ω ≤ ω) {G ψ : Config N → ℝ} (hG : Tempered G) (dG : Differentiable ℝ G)
    (bG : ∃ C, ∀ x, |G x| ≤ C * (1 + ‖x‖)) (sG : ∀ x (σ : Equiv.Perm (Fin N)), G (x ∘ σ) = G x)
    (hψ : Test ψ) (hP : Pauli up ψ) (h1 : ∫ x, ψ x ^ 2 = 1) :
    (cav N up nuc ω lam).groundEnergy ≤ (molecule N up nuc).energy ψ +
      ∫ x, (Ω / 4 + ω ^ 2 / (4 * Ω) - ω / 2 + Ω / 4 * (∑ i, ∑ k, pd (unitOf i k) G x ^ 2) +
        (ω * G x - lam * ∑ i, x i 2) ^ 2 / 2) * ψ x ^ 2 := by
  let a : Fin 3 → ℝ := ![ω, ω, Ω]
  have hχ : Trial (chi a) := chi_trial Ω0 fun k => by fin_cases k <;> simp [a, hΩ]
  let Ψ (x : Config (N + 1)) : ℝ := ψ (Fin.init x) * chi a (x (Fin.last N) - G (Fin.init x) • unit 2)
  have ti : Tempered fun x : Config (N + 1) => (Fin.init x : Config N) := Tempered.clm (els N).get
  have hΨ : Trial Ψ := by
    refine (hψ.trial.tensor hχ).comp (A := fun x : Config (N + 1) => ((Fin.init x : Config N), x (Fin.last N) - G (Fin.init x) • unit 2))
      ⟨ti.prodMk (Tempered.sub (by fun_prop) ((hG.comp ti).smul (Tempered.const _))), ?_⟩
    --> ⊢ ∃ C, ∀ (x : Config (N + 1)), ‖x‖ ≤ C * (1 + ‖(Fin.init x, x (Fin.last N) - G (Fin.init x) • unit 2)‖)
    obtain ⟨C, hC⟩ := bG
    --> C : ℝ;  hC : ∀ (x : Config N), |G x| ≤ C * (1 + ‖x‖)
    have C0 : 0 ≤ C := by simpa using (abs_nonneg _).trans (hC 0)
    refine ⟨1 + C, fun x => (pi_norm_le_iff_of_nonneg (by positivity)).2 fun i => ?_⟩
    --> x : Config (N + 1);  i : Fin (N + 1)
    --> ⊢ ‖x i‖ ≤ (1 + C) * (1 + ‖(Fin.init x, x (Fin.last N) - G (Fin.init x) • unit 2)‖)
    set p := ((Fin.init x : Config N), x (Fin.last N) - G (Fin.init x) • unit 2)
    --> ⊢ ‖x i‖ ≤ (1 + C) * (1 + ‖p‖)
    have n1 := norm_fst_le p
    --> n1 : ‖p.1‖ ≤ ‖p‖
    have n2 := norm_snd_le p
    --> n2 : ‖p.2‖ ≤ ‖p‖
    induction i using Fin.lastCases with
    | last =>
      --> ⊢ ‖x (Fin.last N)‖ ≤ (1 + C) * (1 + ‖p‖)
      have : ‖x (Fin.last N)‖ ≤ ‖p.2‖ + |G p.1| := by
        simpa [p, norm_smul, unit] using norm_add_le p.2 (G p.1 • unit 2)
      nlinarith [hC p.1]
    | cast i =>
      --> i : Fin N  ⊢ ‖x i.castSucc‖ ≤ (1 + C) * (1 + ‖p‖)
      have : ‖x i.castSucc‖ ≤ ‖p.1‖ := norm_le_pi_norm p.1 i
      nlinarith [norm_nonneg p]
  have hA : Admits (cav N up nuc ω lam).Allowed Ψ := by
    refine Smoothable.admits (by rw [cav_allowed]; exact smoothable_labels _ _) hΨ fun q i j hij hl x => ?_
    --> q : Space;  i j : Fin N;  hij : i ≠ j;  hl : ↑i < up ↔ ↑j < up;  x : Fin N → Space
    --> ⊢ (fun x => Ψ (Fin.snoc x q)) (x ∘ ⇑(Equiv.swap i j)) = -(fun x => Ψ (Fin.snoc x q)) x
    simp only [Ψ, Fin.init_snoc, Fin.snoc_last, sG, hP i j hij hl, neg_mul]
  have split {F : Config (N + 1) → ℝ} (hF : Integrable F) :
      ∫ x, F x = ∫ z : Config N, ∫ y : Space, F (Fin.snoc (α := fun _ => Space) z (y + G z • unit 2)) := by
    rw [integral_insertNth hF (Fin.last N)]
    --> ⊢ ∫ (z : Config N) (y : Space), F ((Fin.last N).insertNth y z) = …
    congr 1; funext z
    --> z : Config N
    --> ⊢ ∫ (y : Space), F ((Fin.last N).insertNth y z) = ∫ (y : Space), F (Fin.snoc z (y + G z • unit 2))
    simp only [Fin.insertNth_last']
    --> ⊢ ∫ (y : Space), F (Fin.snoc z y) = ∫ (y : Space), F (Fin.snoc z (y + G z • unit 2))
    exact (integral_add_right_eq_self (fun y => F (Fin.snoc (α := fun _ => Space) z y)) _).symm
  have val (z y) : Ψ (Fin.snoc (α := fun _ => Space) z (y + G z • unit 2)) = ψ z * chi a y := by simp [Ψ]
  have der (z y v w) : pd (Fin.snoc (α := fun _ => Space) v w) Ψ (Fin.snoc (α := fun _ => Space) z (y + G z • unit 2)) =
      pd v ψ z * chi a y + ψ z * (pd w (chi a) y - pd v G z * pd (unit 2) (chi a) y) := by
    set x := Fin.snoc (α := fun _ => Space) z (y + G z • unit 2)
    --> ⊢ pd (Fin.snoc v w) Ψ x = pd v ψ z * chi a y + ψ z * (pd w (chi a) y - pd v G z * pd (unit 2) (chi a) y)
    have d0 : HasFDerivAt (fun x : Config (N + 1) => (Fin.init x : Config N)) (els N).get x := (els N).get.hasFDerivAt
    have d1 := (hψ.differentiable _).hasFDerivAt.comp x d0
    --> d1 : HasFDerivAt (ψ ∘ fun x => Fin.init x) (fderiv ℝ ψ (Fin.init x) ∘SL (els N).get) x
    have d2 := (chi_diff a _).hasFDerivAt.comp x ((hasFDerivAt_apply (𝕜 := ℝ) (Fin.last N) x).sub
      (((dG _).hasFDerivAt.comp x d0).smul_const (unit 2)))
    --> d2 : HasFDerivAt (chi a ∘ ((fun f => f (Fin.last N)) - fun y => (G ∘ fun x => Fin.init x) y • unit 2)) (fderiv ℝ (chi a) (((fun f => f (Fin.last N)) - fun y => (G ∘ fun x => Fin.init x) y • unit 2) x) ∘SL (ContinuousLinearMap.proj (Fin.last N) - (fderiv ℝ G (Fin.init x) ∘SL (els N).get).smulRight (unit 2))) x
    rw [pd_of_hasFDerivAt (f := Ψ) (d1.mul d2)]
    --> ⊢ ((ψ ∘ fun x => Fin.init x) x • fderiv ℝ (chi a) (((fun f => f (Fin.last N)) - fun y => (G ∘ fun x => Fin.init x) y • unit 2) x) ∘SL (ContinuousLinearMap.proj (Fin.last N) - (fderiv ℝ G (Fin.init x) ∘SL (els N).get).smulRight (unit 2)) + chi a (x (Fin.last N) - G (Fin.init x) • unit 2) • fderiv ℝ ψ (Fin.init x) ∘SL (els N).get) (Fin.snoc v w) = …
    simp [x, els_get, pd]
    --> ⊢ ψ z * ((fderiv ℝ (chi a) y) w - (fderiv ℝ G z) v * (fderiv ℝ (chi a) y) (unit 2)) + chi a y * (fderiv ℝ ψ z) v = (fderiv ℝ ψ z) v * chi a y + ψ z * ((fderiv ℝ (chi a) y) w - (fderiv ℝ G z) v * (fderiv ℝ (chi a) y) (unit 2))
    ring
  have I0 : 0 < ∫ y, chi a y ^ 2 := by
    simp only [chi, ← Real.exp_nat_mul]
    --> ⊢ 0 < ∫ (y : Space), Real.exp (↑2 * ((-∑ x, a x * y.ofLp x ^ 2) / 2))
    refine integral_exp_pos ?_
    --> ⊢ Integrable (fun x => Real.exp (↑2 * ((-∑ x_1, a x_1 * x.ofLp x_1 ^ 2) / 2))) volume
    simp only [Real.exp_nat_mul]
    --> ⊢ Integrable (fun x => Real.exp ((-∑ x_1, a x_1 * x.ofLp x_1 ^ 2) / 2) ^ 2) volume
    exact (by fun_prop : Integrable fun y => chi a y ^ 2)
  have nrm : ∫ x, Ψ x ^ 2 = ∫ y, chi a y ^ 2 := by
    rw [split (hΨ.rapid.mul_slow hΨ.slow |>.integrable |>.congr (by simp [sq]))]
    --> ⊢ ∫ (z : Config N) (y : Space), Ψ (Fin.snoc z (y + G z • unit 2)) ^ 2 = ∫ (y : Space), chi a y ^ 2
    simp only [val, mul_pow, integral_const_mul, integral_mul_const, h1, one_mul]
  refine regular_cav.groundEnergy_le hA (nrm ▸ I0) (le_of_eq ?_)
  --> ⊢ (cav N up nuc ω lam).energy Ψ = ((molecule N up nuc).energy ψ + …) * ∫ (x : Config (N + 1)), Ψ x ^ 2
  have hW := (regular_molecule N up nuc).weight
  --> hW : Weight (molecule N up nuc).potential
  have hW2 := weight_cav (N := N) (up := up) (nuc := nuc) (ω := ω) (lam := lam)
  --> hW2 : Weight (cav N up nuc ω lam).potential
  unfold Particles.energy
  --> ⊢ ∫ (x : Fin (N + 1) → Space), kinetic (cav N up nuc ω lam).mass Ψ x + (cav N up nuc ω lam).potential x * Ψ x ^ 2 = ((∫ (x : Fin N → Space), kinetic (molecule N up nuc).mass ψ x + (molecule N up nuc).potential x * ψ x ^ 2) + …) * ∫ (x : Config (N + 1)), Ψ x ^ 2
  rw [nrm, ← integral_add (f := fun x => _ + _) (Integrable.add (by fun_prop) (mean_int hW hψ.trial)) (mean_int (Slow.weight (((Slow.const _).add
    ((Slow.sum _ fun _ _ => Slow.sum _ fun _ _ => (Slow.pd hG _).pow 2).const_mul _)).add (Tempered.slow (by fun_prop)))) hψ.trial), ← integral_mul_const, split (F := fun x => _ + _) (Integrable.add (by clear_value Ψ; fun_prop) (mean_int hW2 hΨ))]
  congr 1; funext z
  --> z : Config N  ⊢ (long)
  set A := ∑ i, ∑ k, pd (unitOf i k) G z ^ 2 with hA
  --> ⊢ ∫ (y : Space), kinetic (cav N up nuc ω lam).mass Ψ (Fin.snoc z (y + G z • unit 2)) + (cav N up nuc ω lam).potential (Fin.snoc z (y + G z • unit 2)) * Ψ (Fin.snoc z (y + G z • unit 2)) ^ 2 = (kinetic (molecule N up nuc).mass ψ z + (molecule N up nuc).potential z * ψ z ^ 2 + (Ω / 4 + ω ^ 2 / (4 * Ω) - ω / 2 + Ω / 4 * A + (ω * G z - lam * ∑ i, (z i).ofLp 2) ^ 2 / 2) * ψ z ^ 2) * ∫ (y : Space), chi a y ^ 2
  set B := ∑ i, ∑ k, pd (unitOf i k) G z * pd (unitOf i k) ψ z with hB
  have m := chi_moment hχ
  --> m : ∀ (k : Fin 3) (b c : ℝ), ∫ (q : Space), (2 * a k * q.ofLp k * (b + c * q.ofLp k) - c) * chi a q ^ 2 = 0
  have m0 := m 0 0 (ω / 2 * ψ z ^ 2)
  --> m0 : ∫ (q : Space), (2 * a 0 * q.ofLp 0 * (0 + ω / 2 * ψ z ^ 2 * q.ofLp 0) - ω / 2 * ψ z ^ 2) * chi a q ^ 2 = 0
  have m1 := m 1 0 (ω / 2 * ψ z ^ 2)
  --> m1 : ∫ (q : Space), (2 * a 1 * q.ofLp 1 * (0 + ω / 2 * ψ z ^ 2 * q.ofLp 1) - ω / 2 * ψ z ^ 2) * chi a q ^ 2 = 0
  have m2 := m 2 (B * ψ z / 2 + ω * (ω * G z - lam * ∑ i, z i 2) * ψ z ^ 2 / (2 * Ω)) ((Ω / 4 + ω ^ 2 / (4 * Ω) + Ω / 4 * A) * ψ z ^ 2)
  --> m2 : ∫ (q : Space), (2 * a 2 * q.ofLp 2 * (B * ψ z / 2 + ω * (ω * G z - lam * ∑ i, (z i).ofLp 2) * ψ z ^ 2 / (2 * Ω) + (Ω / 4 + ω ^ 2 / (4 * Ω) + Ω / 4 * A) * ψ z ^ 2 * q.ofLp 2) - (Ω / 4 + ω ^ 2 / (4 * Ω) + Ω / 4 * A) * ψ z ^ 2) * chi a q ^ 2 = 0
  have m3 := congrArg₂ (· + ·) (congrArg₂ (· + ·) m0 m1) m2
  simp only [add_zero] at m3
  rw [← integral_add (by fun_prop) (by fun_prop), ← integral_add (by fun_prop) (by fun_prop)] at m3
  rw [← integral_const_mul]
  --> ⊢ … = ∫ (a_1 : Space), … * chi a a_1 ^ 2
  conv_rhs => rw [← add_zero (∫ _, _), ← m3]
  rw [← integral_add (by fun_prop) (by fun_prop)]
  congr 1; funext y
  --> y : Space  ⊢ (long)
  have k1 : ∑ i : Fin N, gradSqOf i.castSucc Ψ (Fin.snoc (α := fun _ => Space) z (y + G z • unit 2)) =
      (∑ i, gradSqOf i ψ z) * chi a y ^ 2 + B * (2 * ψ z * Ω * y 2 * chi a y ^ 2) + A * (ψ z * Ω * y 2 * chi a y) ^ 2 := by
    simp only [hA, hB, gradSqOf, sum_mul, ← sum_add_distrib, unitOf_cast, der, pd_chi]
    --> ⊢ ∑ i, ∑ x, (pd (unitOf i x) ψ z * chi a y + ψ z * (pd 0 (chi a) y - pd (unitOf i x) G z * (-(a 2 * y.ofLp 2) * chi a y))) ^ 2 = ∑ x, ∑ x_1, (pd (unitOf x x_1) ψ z ^ 2 * chi a y ^ 2 + pd (unitOf x x_1) G z * pd (unitOf x x_1) ψ z * … + pd (unitOf x x_1) G z ^ 2 * (ψ z * Ω * y.ofLp 2 * chi a y) ^ 2)
    refine sum_congr rfl fun i _ => sum_congr rfl fun k _ => ?_
    --> i : Fin N;  x✝¹ : i ∈ univ;  k : Fin 3;  x✝ : k ∈ univ
    --> ⊢ (pd (unitOf i k) ψ z * chi a y + ψ z * (pd 0 (chi a) y - pd (unitOf i k) G z * (-(a 2 * y.ofLp 2) * chi a y))) ^ 2 = pd (unitOf i k) ψ z ^ 2 * chi a y ^ 2 + pd (unitOf i k) G z * pd (unitOf i k) ψ z * … + pd (unitOf i k) G z ^ 2 * (ψ z * Ω * y.ofLp 2 * chi a y) ^ 2
    rw [show pd 0 (chi a) y = 0 by simp [pd], show a 2 = Ω from rfl]
    --> ⊢ (pd (unitOf i k) ψ z * chi a y + ψ z * (0 - pd (unitOf i k) G z * (-(Ω * y.ofLp 2) * chi a y))) ^ 2 = …
    ring
  rw [kinetic_eq, kinetic_eq, Fin.sum_univ_castSucc]
  simp only [cav_mass, show ∀ i, (molecule N up nuc).mass i = 1 from fun _ => rfl, ← sum_div, k1, val]
  rw [gradSqOf]
  simp only [unitOf_last, der, pd_chi, show pd 0 ψ z = 0 by simp [pd], show pd 0 G z = 0 by simp [pd]]
  simp only [cav, Particles.inCavity, Fin.init_snoc, Fin.snoc_last, Fin.snoc_castSucc]
  rw [Fin.sum_univ_three, Fin.sum_univ_three, show a 0 = ω from rfl, show a 1 = ω from rfl, show a 2 = Ω from rfl]
  simp [unit]
  field_simp
  ring

/-- `U ≤ H - E₀`. -/
def Below (S : Particles N) (U : Config N → ℝ) : Prop :=
  ∀ ψ, Test ψ → S.Allowed ψ → ∫ x, U x * ψ x ^ 2 ≤ S.energy ψ - S.groundEnergy * ∫ x, ψ x ^ 2

variable {U W ψ : Config N → ℝ} {S : Particles N}

theorem Below.trial (h : Below (molecule N up nuc) U) (hU : Weight U) (hψ : Trial ψ) (hP : Pauli up ψ) :
    ∫ x, U x * ψ x ^ 2 ≤ (molecule N up nuc).energy ψ - (molecule N up nuc).groundEnergy * ∫ x, ψ x ^ 2 := by
  have hW := (regular_molecule N up nuc).weight
  --> hW : Weight (molecule N up nuc).potential
  have e {φ} (hφ : Trial φ) := energy_perturb hW hU.neg hφ
  --> e : ∀ {φ : Config N → ℝ}, Trial φ → ((molecule N up nuc).perturb fun x => -U x).energy φ = (molecule N up nuc).energy φ + mean (fun x => -U x) φ
  simp only [mean, neg_mul, integral_neg] at e
  --> e : ∀ {φ : Config N → ℝ}, Trial φ → … = (molecule N up nuc).energy φ + -∫ (a : Fin N → Space), U a * φ a ^ 2
  have a : AtLeast ((molecule N up nuc).perturb fun x => -U x) (molecule N up nuc).groundEnergy := fun φ hφ p => by
    --> φ : (Fin N → Space) → ℝ;  hφ : Test φ;  p : ((molecule N up nuc).perturb fun x => -U x).Allowed φ
    --> ⊢ (molecule N up nuc).groundEnergy * ∫ (x : Fin N → Space), φ x ^ 2 ≤ ((molecule N up nuc).perturb fun x => -U x).energy φ
    linarith [e hφ.trial, h φ hφ p]
  linarith [a.admits (hW.add hU.neg) ((smoothable_pauli up).admits hψ hP), e hψ]

/-- The mean of `U` is at most 0 in the ground state. -/
structure Negative (S : Particles N) (U : Config N → ℝ) : Prop where
  slow : Slow U
  le : ∀ δ > 0, ∃ L ≥ 0, ∀ ψ, Test ψ → S.Allowed ψ → ∫ x, ψ x ^ 2 = 1 → ∫ x, U x * ψ x ^ 2 ≤ δ + L * (S.energy ψ - S.groundEnergy)

theorem Negative.add (h : Negative S U) (h' : Negative S W) : Negative S fun x => U x + W x := by
  refine ⟨h.1.add h'.1, fun δ hδ => ?_⟩
  --> δ : ℝ;  hδ : δ > 0
  --> ⊢ ∃ L ≥ 0, ∀ (ψ : (Fin N → Space) → ℝ), Test ψ → S.Allowed ψ → ∫ (x : Fin N → Space), ψ x ^ 2 = 1 → ∫ (x : Config N), (U x + W x) * ψ x ^ 2 ≤ δ + L * (S.energy ψ - S.groundEnergy)
  obtain ⟨L, l, a⟩ := h.2 _ (half_pos hδ)
  --> L : ℝ;  l : L ≥ 0
  --> a : ∀ (ψ : (Fin N → Space) → ℝ), Test ψ → S.Allowed ψ → ∫ (x : Fin N → Space), ψ x ^ 2 = 1 → ∫ (x : Config N), U x * ψ x ^ 2 ≤ δ / 2 + L * (S.energy ψ - S.groundEnergy)
  obtain ⟨M, m, b⟩ := h'.2 _ (half_pos hδ)
  --> M : ℝ;  m : M ≥ 0
  --> b : ∀ (ψ : (Fin N → Space) → ℝ), Test ψ → S.Allowed ψ → ∫ (x : Fin N → Space), ψ x ^ 2 = 1 → ∫ (x : Config N), W x * ψ x ^ 2 ≤ δ / 2 + M * (S.energy ψ - S.groundEnergy)
  refine ⟨L + M, add_nonneg l m, fun ψ t p n => ?_⟩
  --> ψ : (Fin N → Space) → ℝ;  t : Test ψ;  p : S.Allowed ψ;  n : ∫ (x : Fin N → Space), ψ x ^ 2 = 1
  --> ⊢ ∫ (x : Config N), (U x + W x) * ψ x ^ 2 ≤ δ + (L + M) * (S.energy ψ - S.groundEnergy)
  simp only [add_mul]
  --> ⊢ ∫ (x : Config N), U x * ψ x ^ 2 + W x * ψ x ^ 2 ≤ δ + (L * (S.energy ψ - S.groundEnergy) + M * (S.energy ψ - S.groundEnergy))
  rw [integral_add (mean_int h.1.weight t.trial) (mean_int h'.1.weight t.trial)]
  --> ⊢ (∫ (a : Config N), U a * ψ a ^ 2) + ∫ (a : Config N), W a * ψ a ^ 2 ≤ …
  linarith [a ψ t p n, b ψ t p n]

theorem Negative.sum {n : ℕ} {U : ℕ → Config N → ℝ} (h : ∀ k < n, Negative S (U k)) : Negative S fun x => ∑ k ∈ range n, U k x := by
  induction n with
  --> h : ∀ k < 0, Negative S (U k)  ⊢ Negative S fun x => ∑ k ∈ range 0, U k x
  | zero => exact ⟨Slow.const 0, fun δ hδ => ⟨0, le_rfl, by simp [hδ.le]⟩⟩
  --> ih : (∀ k < n, Negative S (U k)) → Negative S fun x => ∑ k ∈ range n, U k x
  --> h : ∀ k < n + 1, Negative S (U k)  ⊢ Negative S fun x => ∑ k ∈ range (n + 1), U k x
  | succ n ih => simp only [sum_range_succ]; /-> ⊢ Negative S fun x => ∑ k ∈ range n, U k x + U n x -/ exact (ih fun k hk => h k (by omega)).add (h n (by omega))

def grad2 (θ : Config N → ℝ) (x : Config N) : ℝ := ∑ i, ∑ k, pd (unitOf i k) θ x ^ 2

theorem slow_grad2 {θ : Config N → ℝ} (h : Tempered θ) : Slow (grad2 θ) := Slow.sum _ fun _ _ => Slow.sum _ fun _ _ => (Slow.pd h _).pow 2

/-- Bounded, symmetric and differentiable. -/
structure Good (θ : Config N → ℝ) : Prop where
  tempered : Tempered θ
  diff : Differentiable ℝ θ
  bound : ∃ C, ∀ x, |θ x| ≤ C
  symm : ∀ x (σ : Equiv.Perm (Fin N)), θ (x ∘ σ) = θ x

theorem Below.localise {φ : Config N → ℝ} (h : Below (molecule N up nuc) U) (hU : Slow U) (bU : ∃ C, ∀ x, |U x| ≤ C) (hφ : Good φ) :
    Negative (molecule N up nuc) fun x => φ x ^ 2 * U x - grad2 φ x / 2 := by
  have sg := slow_grad2 hφ.1
  --> sg : Slow (grad2 φ)
  have sl : Slow fun x => φ x ^ 2 * U x - grad2 φ x / 2 := ((hφ.1.slow.pow 2).mul hU).sub (sg.div_const 2)
  refine ⟨sl, fun δ hδ => ?_⟩
  --> δ : ℝ;  hδ : δ > 0
  --> ⊢ ∃ L ≥ 0, ∀ (ψ : (Fin N → Space) → ℝ), Test ψ → (molecule N up nuc).Allowed ψ → ∫ (x : Fin N → Space), ψ x ^ 2 = 1 → ∫ (x : Config N), (φ x ^ 2 * U x - grad2 φ x / 2) * ψ x ^ 2 ≤ δ + L * ((molecule N up nuc).energy ψ - (molecule N up nuc).groundEnergy)
  obtain ⟨ε, ε0, app⟩ : ∃ ε > 0, ∀ x, ε ^ 2 * (φ x ^ 2 * U x) ≤ Real.sin (ε * φ x) ^ 2 * U x + ε ^ 2 * δ := by
    obtain ⟨A, hA⟩ := hφ.bound
    --> A : ℝ;  hA : ∀ (x : Config N), |φ x| ≤ A
    obtain ⟨C, hC⟩ := bU
    --> C : ℝ;  hC : ∀ (x : Config N), |U x| ≤ C
    have A0 := (abs_nonneg _).trans (hA 0)
    --> A0 : 0 ≤ A
    have C0 := (abs_nonneg _).trans (hC 0)
    --> C0 : 0 ≤ C
    obtain ⟨η, η0, hη⟩ := Metric.continuousAt_iff.1 (Real.continuous_sinc.pow 2 |>.continuousAt (x := 0)) (δ / (A ^ 2 * C + 1)) (by positivity)
    --> η : ℝ;  η0 : η > 0
    --> hη : ∀ ⦃x : ℝ⦄, dist x 0 < η → dist ((Real.sinc ^ 2) x) ((Real.sinc ^ 2) 0) < δ / (A ^ 2 * C + 1)
    refine ⟨η / (A + 1), by positivity, fun x => ?_⟩
    --> x : Config N
    --> ⊢ (η / (A + 1)) ^ 2 * (φ x ^ 2 * U x) ≤ Real.sin (η / (A + 1) * φ x) ^ 2 * U x + (η / (A + 1)) ^ 2 * δ
    have b := @hη (η / (A + 1) * φ x) (by
      --> ⊢ dist (η / (A + 1) * φ x) 0 < η
      rw [dist_zero_right, Real.norm_eq_abs, abs_mul, abs_of_pos (by positivity), div_mul_eq_mul_div, div_lt_iff₀ (by positivity)]
      --> ⊢ η * |φ x| < η * (A + 1)
      gcongr; /-> ⊢ |φ x| < A + 1 -/ linarith [hA x])
    --> b : dist ((Real.sinc ^ 2) (η / (A + 1) * φ x)) ((Real.sinc ^ 2) 0) < δ / (A ^ 2 * C + 1)
    generalize η / (A + 1) = ε at *
    --> ε : ℝ;  b : dist ((Real.sinc ^ 2) (ε * φ x)) ((Real.sinc ^ 2) 0) < δ / (A ^ 2 * C + 1)
    --> ⊢ ε ^ 2 * (φ x ^ 2 * U x) ≤ Real.sin (ε * φ x) ^ 2 * U x + ε ^ 2 * δ
    simp only [Real.dist_eq, Pi.pow_apply, Real.sinc_zero, one_pow] at b
    --> b : |Real.sinc (ε * φ x) ^ 2 - 1| < δ / (A ^ 2 * C + 1)
    rw [lt_div_iff₀ (by positivity)] at b
    --> b : |Real.sinc (ε * φ x) ^ 2 - 1| * (A ^ 2 * C + 1) < δ
    have c : |φ x ^ 2 * U x| ≤ A ^ 2 * C + 1 := by
      rw [abs_mul, abs_pow]; refine le_add_of_le_of_nonneg ?_ zero_le_one; gcongr; /-> ⊢ |φ x| ≤ A -/ exacts [hA x, hC x]
    have d := (mul_le_mul_of_nonneg_left c (abs_nonneg _)).trans b.le
    --> d : |Real.sinc (ε * φ x) ^ 2 - 1| * |φ x ^ 2 * U x| ≤ δ
    rw [← abs_mul] at d
    --> d : |(Real.sinc (ε * φ x) ^ 2 - 1) * (φ x ^ 2 * U x)| ≤ δ
    rw [show Real.sin (ε * φ x) = ε * φ x * Real.sinc (ε * φ x) by
      generalize ε * φ x = t; /-> t : ℝ  ⊢ Real.sin t = t * Real.sinc t -/ by_cases z : t = 0 <;> simp [Real.sinc, z, mul_div_cancel₀]]
    --> ⊢ ε ^ 2 * (φ x ^ 2 * U x) ≤ (ε * φ x * Real.sinc (ε * φ x)) ^ 2 * U x + ε ^ 2 * δ
    linarith [mul_le_mul_of_nonneg_left (abs_le.1 d).1 (sq_nonneg ε)]
  refine ⟨1 / ε ^ 2, by positivity, fun ψ hψ hP n1 => ?_⟩
  --> ψ : (Fin N → Space) → ℝ;  hψ : Test ψ;  hP : (molecule N up nuc).Allowed ψ
  --> n1 : ∫ (x : Fin N → Space), ψ x ^ 2 = 1  ⊢ … ≤ δ + 1 / ε ^ 2 * …
  have hW := (regular_molecule N up nuc).weight
  --> hW : Weight (molecule N up nuc).potential
  have tθ : Tempered fun x => ε * φ x := (Tempered.const ε).mul hφ.1
  have t1 : Trial fun x => Real.sin (ε * φ x) * ψ x := hψ.trial.tempered_mul tθ.sin
  have t2 : Trial fun x => Real.cos (ε * φ x) * ψ x := hψ.trial.tempered_mul tθ.cos
  have a1 := h.trial hU.weight t1 fun i j hij hl x => by simp only [hφ.symm, hP i j hij hl, mul_neg]
  --> a1 : ∫ (x : Config N), U x * (Real.sin (ε * φ x) * ψ x) ^ 2 ≤ ((molecule N up nuc).energy fun x => Real.sin (ε * φ x) * ψ x) - (molecule N up nuc).groundEnergy * ∫ (x : Config N), (Real.sin (ε * φ x) * ψ x) ^ 2
  have a2 := (mol_atLeast (N := N) (up := up) (nuc := nuc)).admits hW ((smoothable_pauli up).admits t2 fun i j hij hl x => by simp only [hφ.symm, hP i j hij hl, mul_neg])
  --> a2 : (molecule N up nuc).groundEnergy * ∫ (x : Config N), (Real.cos (ε * φ x) * ψ x) ^ 2 ≤ (molecule N up nuc).energy fun x => Real.cos (ε * φ x) * ψ x
  have ie {φ : Config N → ℝ} (hφ : Trial φ) :
    Integrable fun x => kinetic (molecule N up nuc).mass φ x + (molecule N up nuc).potential x * φ x ^ 2 := Integrable.add (by fun_prop) (mean_int hW hφ)
  have i2 {φ : Config N → ℝ} (hφ : Trial φ) : Integrable fun x => φ x ^ 2 := by simpa using mean_int (Weight.const 1) hφ
  have n : (∫ x, (Real.sin (ε * φ x) * ψ x) ^ 2) + ∫ x, (Real.cos (ε * φ x) * ψ x) ^ 2 = 1 := by
    rw [← integral_add (i2 t1) (i2 t2), ← n1]
    --> ⊢ ∫ (a : Config N), (Real.sin (ε * φ a) * ψ a) ^ 2 + (Real.cos (ε * φ a) * ψ a) ^ 2 = ∫ (x : Fin N → Space), ψ x ^ 2
    congr 1; funext x
    --> x : Config N  ⊢ (Real.sin (ε * φ x) * ψ x) ^ 2 + (Real.cos (ε * φ x) * ψ x) ^ 2 = ψ x ^ 2
    linear_combination ψ x ^ 2 * Real.sin_sq_add_cos_sq (ε * φ x)
  have ig := mean_int sg.weight hψ.trial
  --> ig : Integrable (fun x => grad2 φ x * ψ x ^ 2) volume
  have e : (molecule N up nuc).energy (fun x => Real.sin (ε * φ x) * ψ x) + (molecule N up nuc).energy (fun x => Real.cos (ε * φ x) * ψ x) =
      (molecule N up nuc).energy ψ + ε ^ 2 / 2 * ∫ x, grad2 φ x * ψ x ^ 2 := by
    unfold Particles.energy
    rw [← integral_add (ie t1) (ie t2), ← integral_const_mul, ← integral_add (ie hψ.trial) (ig.const_mul _)]
    congr 1; funext x
    --> x : Fin N → Space
    --> ⊢ kinetic (molecule N up nuc).mass (fun x => Real.sin (ε * φ x) * ψ x) x + (molecule N up nuc).potential x * (Real.sin (ε * φ x) * ψ x) ^ 2 + (kinetic (molecule N up nuc).mass (fun x => Real.cos (ε * φ x) * ψ x) x + (molecule N up nuc).potential x * (Real.cos (ε * φ x) * ψ x) ^ 2) = kinetic (molecule N up nuc).mass ψ x + (molecule N up nuc).potential x * ψ x ^ 2 + ε ^ 2 / 2 * (grad2 φ x * ψ x ^ 2)
    have d := (hφ.diff x).const_mul ε
    --> d : DifferentiableAt ℝ (fun y => ε * φ y) x
    have k : (∑ i, gradSqOf i (fun x => Real.sin (ε * φ x) * ψ x) x) + ∑ i, gradSqOf i (fun x => Real.cos (ε * φ x) * ψ x) x =
        ∑ i, gradSqOf i ψ x + grad2 φ x * (ε * ψ x) ^ 2 := by
      simp only [gradSqOf, grad2, sum_mul, ← sum_add_distrib]
      --> ⊢ ∑ x_1, ∑ x_2, (pd (unitOf x_1 x_2) (fun x => Real.sin (ε * φ x) * ψ x) x ^ 2 + pd (unitOf x_1 x_2) (fun x => Real.cos (ε * φ x) * ψ x) x ^ 2) = ∑ x_1, ∑ x_2, (pd (unitOf x_1 x_2) ψ x ^ 2 + pd (unitOf x_1 x_2) φ x ^ 2 * (ε * ψ x) ^ 2)
      refine sum_congr rfl fun i _ => sum_congr rfl fun k _ => ?_
      --> i : Fin N;  x✝¹ : i ∈ univ;  k : Fin 3;  x✝ : k ∈ univ
      --> ⊢ pd (unitOf i k) (fun x => Real.sin (ε * φ x) * ψ x) x ^ 2 + pd (unitOf i k) (fun x => Real.cos (ε * φ x) * ψ x) x ^ 2 = pd (unitOf i k) ψ x ^ 2 + pd (unitOf i k) φ x ^ 2 * (ε * ψ x) ^ 2
      rw [pd_mul d.sin hψ.differentiableAt, pd_mul d.cos hψ.differentiableAt, pd_comp (Real.hasDerivAt_sin _) d,
        pd_comp (Real.hasDerivAt_cos _) d, pd_const_mul]
      --> ⊢ (Real.cos (ε * φ x) * (ε * pd (unitOf i k) φ x) * ψ x + Real.sin (ε * φ x) * pd (unitOf i k) ψ x) ^ 2 + (-Real.sin (ε * φ x) * (ε * pd (unitOf i k) φ x) * ψ x + Real.cos (ε * φ x) * pd (unitOf i k) ψ x) ^ 2 = …
      linear_combination (pd (unitOf i k) ψ x ^ 2 + pd (unitOf i k) φ x ^ 2 * (ε * ψ x) ^ 2) * Real.sin_sq_add_cos_sq (ε * φ x)
    simp only [kinetic_eq, show ∀ i, (molecule N up nuc).mass i = 1 from fun _ => rfl, ← sum_div]
    --> ⊢ (∑ i, gradSqOf i (fun x => Real.sin (ε * φ x) * ψ x) x) / (2 * 1) + … + ((∑ i, gradSqOf i (fun x => Real.cos (ε * φ x) * ψ x) x) / (2 * 1) + …) = (∑ i, gradSqOf i ψ x) / (2 * 1) + … + ε ^ 2 / 2 * (grad2 φ x * ψ x ^ 2)
    linear_combination k / 2 + (molecule N up nuc).potential x * ψ x ^ 2 * Real.sin_sq_add_cos_sq (ε * φ x)
  have j1 := (mean_int sl.weight hψ.trial).const_mul (ε ^ 2)
  --> j1 : Integrable (fun x => ε ^ 2 * ((φ x ^ 2 * U x - grad2 φ x / 2) * ψ x ^ 2)) volume
  have j2 := ig.const_mul (ε ^ 2 / 2)
  --> j2 : Integrable (fun x => ε ^ 2 / 2 * (grad2 φ x * ψ x ^ 2)) volume
  have j3 := mean_int hU.weight t1
  --> j3 : Integrable (fun x => U x * (Real.sin (ε * φ x) * ψ x) ^ 2) volume
  have j4 := (i2 hψ.trial).const_mul (ε ^ 2 * δ)
  --> j4 : Integrable (fun x => ε ^ 2 * δ * ψ x ^ 2) volume
  have l := integral_mono (j1.add j2) (j3.add j4) fun x => by
    --> x : Config N
    --> ⊢ ((fun x => ε ^ 2 * ((φ x ^ 2 * U x - grad2 φ x / 2) * ψ x ^ 2)) + fun x => ε ^ 2 / 2 * (grad2 φ x * ψ x ^ 2)) x ≤ ((fun x => U x * (Real.sin (ε * φ x) * ψ x) ^ 2) + fun x => ε ^ 2 * δ * ψ x ^ 2) x
    simp only [Pi.add_apply]
    --> ⊢ … + ε ^ 2 / 2 * (grad2 φ x * ψ x ^ 2) ≤ … + ε ^ 2 * δ * ψ x ^ 2
    linarith [mul_le_mul_of_nonneg_right (app x) (sq_nonneg (ψ x))]
  --> l : ∫ (x : Config N), ((fun x => ε ^ 2 * ((φ x ^ 2 * U x - grad2 φ x / 2) * ψ x ^ 2)) + fun x => ε ^ 2 / 2 * (grad2 φ x * ψ x ^ 2)) x ≤ ∫ (x : Config N), ((fun x => U x * (Real.sin (ε * φ x) * ψ x) ^ 2) + fun x => ε ^ 2 * δ * ψ x ^ 2) x
  rw [integral_add' j1 j2, integral_add' j3 j4] at l
  --> l : (∫ (a : Config N), ε ^ 2 * ((φ a ^ 2 * U a - grad2 φ a / 2) * ψ a ^ 2)) + ∫ (a : Config N), ε ^ 2 / 2 * (grad2 φ a * ψ a ^ 2) ≤ (∫ (a : Config N), U a * (Real.sin (ε * φ a) * ψ a) ^ 2) + ∫ (a : Config N), ε ^ 2 * δ * ψ a ^ 2
  simp only [integral_const_mul, n1] at l
  --> l : (ε ^ 2 * ∫ (a : Config N), (φ a ^ 2 * U a - grad2 φ a / 2) * ψ a ^ 2) + ε ^ 2 / 2 * ∫ (a : Config N), grad2 φ a * ψ a ^ 2 ≤ … + ε ^ 2 * δ * 1
  refine le_of_mul_le_mul_left ?_ (pow_pos ε0 2)
  --> ⊢ ε ^ 2 * … ≤ ε ^ 2 * (δ + …)
  rw [mul_add, ← mul_assoc _ (1 / ε ^ 2), mul_one_div_cancel (by positivity)]
  --> ⊢ … ≤ ε ^ 2 * δ + 1 * …
  linarith [congrArg ((molecule N up nuc).groundEnergy * ·) n]

theorem cav_upper {Ω J : ℝ} (hω : 0 < ω) (hΩ : ω ≤ Ω) (hl : lam ≠ 0) {F : Config N → ℝ} (hF : Good F) (hU : Negative (molecule N up nuc) U)
    (h : ∀ x, ∑ i, ∑ k, ((if 2 = k then 1 else 0) - pd (unitOf i k) F x) ^ 2 + 2 * Ω * F x ^ 2 ≤ J + U x) :
    (cav N up nuc ω lam).groundEnergy - (molecule N up nuc).groundEnergy ≤ Ω / 4 + ω ^ 2 / (4 * Ω) - ω / 2 + lam ^ 2 / (4 * Ω) * J := by
  have Ω0 := hω.trans_le hΩ
  --> Ω0 : 0 < Ω
  have c0 : 0 < lam ^ 2 / (4 * Ω) := by positivity
  have tr {ψ} (hψ : Test ψ) (hP : Pauli up ψ) (h1 : ∫ x, ψ x ^ 2 = 1) : (cav N up nuc ω lam).groundEnergy ≤ (molecule N up nuc).energy ψ +
      ((Ω / 4 + ω ^ 2 / (4 * Ω) - ω / 2 + lam ^ 2 / (4 * Ω) * J) * (∫ x, ψ x ^ 2) + lam ^ 2 / (4 * Ω) * ∫ x, U x * ψ x ^ 2) := by
    have tX : Tempered fun x : Config N => ∑ i, x i 2 := by fun_prop
    have dX : Differentiable ℝ fun x : Config N => ∑ i, x i 2 := by fun_prop
    have tG := (Tempered.const (lam / ω)).mul (tX.sub hF.1)
    --> tG : Tempered fun x => lam / ω * (∑ i, (x i).ofLp 2 - F x)
    refine (cav_trial (G := fun x => lam / ω * (∑ i, x i 2 - F x)) (Ω := ω ^ 2 / Ω) (by positivity) (by rw [div_le_iff₀ Ω0]; nlinarith) tG ((dX.sub hF.diff).const_mul _) ?_
      (fun x σ => by rw [hF.symm, ← Equiv.sum_comp σ fun i => x i 2]; rfl) hψ hP h1).trans (add_le_add le_rfl ?_)
    --> ⊢ ∃ C, ∀ (x : Config N), |lam / ω * (∑ i, (x i).ofLp 2 - F x)| ≤ C * (1 + ‖x‖)
    · obtain ⟨C, hC⟩ := hF.bound
      --> C : ℝ;  hC : ∀ (x : Config N), |F x| ≤ C
      have C0 := (abs_nonneg _).trans (hC 0)
      --> C0 : 0 ≤ C
      refine ⟨|lam / ω| * (N + C), fun x => ?_⟩
      --> x : Config N  ⊢ |lam / ω * (∑ i, (x i).ofLp 2 - F x)| ≤ |lam / ω| * (↑N + C) * (1 + ‖x‖)
      rw [abs_mul, mul_assoc]
      --> ⊢ |lam / ω| * |∑ i, (x i).ofLp 2 - F x| ≤ |lam / ω| * ((↑N + C) * (1 + ‖x‖))
      gcongr
      --> ⊢ |∑ i, (x i).ofLp 2 - F x| ≤ (↑N + C) * (1 + ‖x‖)
      have := (abs_sum_le_sum_abs (fun i => x i 2) univ).trans (sum_le_sum fun i _ => (PiLp.norm_apply_le (x i) 2).trans (norm_le_pi_norm x i))
      --> this : |∑ i, (x i).ofLp 2| ≤ ∑ i, ‖x‖
      simp only [sum_const, card_univ, Fintype.card_fin, nsmul_eq_mul] at this
      --> this : |∑ x_1, (x x_1).ofLp 2| ≤ ↑N * ‖x‖
      linarith [abs_sub (∑ i, x i 2) (F x), hC x, mul_nonneg C0 (norm_nonneg x), N.cast_nonneg (α := ℝ)]
    --> ⊢ ∫ (x : Config N), (ω ^ 2 / Ω / 4 + ω ^ 2 / (4 * (ω ^ 2 / Ω)) - ω / 2 + ω ^ 2 / Ω / 4 * ∑ i, ∑ k, pd (unitOf i k) (fun x => lam / ω * (∑ i, (x i).ofLp 2 - F x)) x ^ 2 + (ω * (lam / ω * (∑ i, (x i).ofLp 2 - F x)) - lam * ∑ i, (x i).ofLp 2) ^ 2 / 2) * ψ x ^ 2 ≤ … + …
    have i1 := mean_int (Weight.const (Ω / 4 + ω ^ 2 / (4 * Ω) - ω / 2 + lam ^ 2 / (4 * Ω) * J)) hψ.trial
    --> i1 : Integrable (fun x => (Ω / 4 + ω ^ 2 / (4 * Ω) - ω / 2 + lam ^ 2 / (4 * Ω) * J) * ψ x ^ 2) volume
    have i2 := (mean_int hU.1.weight hψ.trial).const_mul (lam ^ 2 / (4 * Ω))
    --> i2 : Integrable (fun x => lam ^ 2 / (4 * Ω) * (U x * ψ x ^ 2)) volume
    rw [← integral_const_mul, ← integral_const_mul, ← integral_add i1 i2]
    --> ⊢ … ≤ ∫ (a : Config N), … * ψ a ^ 2 + lam ^ 2 / (4 * Ω) * (U a * ψ a ^ 2)
    refine integral_mono (mean_int (((Slow.const _).add ((slow_grad2 tG).const_mul _)).add ((((tG.slow.const_mul _).sub (tX.slow.const_mul _)).pow 2).div_const 2)).weight hψ.trial)
      (i1.add i2) fun x => ?_
    --> x : Config N  ⊢ … ≤ … * ψ x ^ 2 + lam ^ 2 / (4 * Ω) * (U x * ψ x ^ 2)
    have e (i k) : pd (unitOf i k) (fun x : Config N => lam / ω * (∑ i, x i 2 - F x)) x = lam / ω * ((if 2 = k then 1 else 0) - pd (unitOf i k) F x) := by
      rw [pd_const_mul, pd_sub (dX x) (hF.diff x), pd_sum _ fun _ _ => by fun_prop]
      --> ⊢ lam / ω * (∑ i_1, pd (unitOf i k) (fun x => (x i_1).ofLp 2) x - pd (unitOf i k) F x) = …
      simp [pd_coordOf, ite_and]
    simp only [e, mul_pow (lam / ω), ← mul_sum, ← mul_assoc _ (U x), ← add_mul]
    --> ⊢ (… + ω ^ 2 / Ω / 4 * ((lam / ω) ^ 2 * ∑ i, ∑ i_1, ((if 2 = i_1 then 1 else 0) - pd (unitOf i i_1) F x) ^ 2) + (ω * (lam / ω * (∑ x_1, (x x_1).ofLp 2 - F x)) - lam * ∑ x_1, (x x_1).ofLp 2) ^ 2 / 2) * ψ x ^ 2 ≤ (Ω / 4 + ω ^ 2 / (4 * Ω) - ω / 2 + lam ^ 2 / (4 * Ω) * J + lam ^ 2 / (4 * Ω) * U x) * ψ x ^ 2
    refine mul_le_mul_of_nonneg_right ?_ (sq_nonneg _)
    --> ⊢ … + … ≤ … + lam ^ 2 / (4 * Ω) * U x
    refine (le_of_eq ?_).trans ((add_le_add (le_refl (Ω / 4 + ω ^ 2 / (4 * Ω) - ω / 2)) (mul_le_mul_of_nonneg_left (h x) c0.le)).trans_eq (by ring))
    --> ⊢ … = Ω / 4 + ω ^ 2 / (4 * Ω) - ω / 2 + lam ^ 2 / (4 * Ω) * (∑ i, ∑ k, ((if 2 = k then 1 else 0) - pd (unitOf i k) F x) ^ 2 + 2 * Ω * F x ^ 2)
    generalize ∑ i, ∑ k, ((if 2 = k then 1 else 0) - pd (unitOf i k) F x) ^ 2 = C
    --> C : ℝ
    --> ⊢ … + ω ^ 2 / Ω / 4 * ((lam / ω) ^ 2 * C) + … = Ω / 4 + ω ^ 2 / (4 * Ω) - ω / 2 + lam ^ 2 / (4 * Ω) * (C + 2 * Ω * F x ^ 2)
    field_simp; /-> ⊢ (ω ^ 2 + Ω ^ 2) * 2 - ω * Ω * 4 + 2 * lam ^ 2 * C + Ω * 4 * lam ^ 2 * (∑ x_1, (x x_1).ofLp 2 - F x - ∑ x_1, (x x_1).ofLp 2) ^ 2 = 2 * (Ω ^ 2 + ω ^ 2) - ω * Ω * 4 + 2 * lam ^ 2 * (C + Ω * 2 * F x ^ 2) -/ ring
  generalize Ω / 4 + ω ^ 2 / (4 * Ω) - ω / 2 + lam ^ 2 / (4 * Ω) * J = Δ at *
  --> Δ : ℝ
  --> tr : ∀ {ψ : (Fin N → Space) → ℝ}, Test ψ → Pauli up ψ → ∫ (x : Fin N → Space), ψ x ^ 2 = 1 → (cav N up nuc ω lam).groundEnergy ≤ (molecule N up nuc).energy ψ + ((Δ * ∫ (x : Fin N → Space), ψ x ^ 2) + …)
  --> ⊢ (cav N up nuc ω lam).groundEnergy - (molecule N up nuc).groundEnergy ≤ Δ
  generalize lam ^ 2 / (4 * Ω) = c at *
  --> c : ℝ;  c0 : 0 < c
  --> tr : ∀ {ψ : (Fin N → Space) → ℝ}, Test ψ → Pauli up ψ → ∫ (x : Fin N → Space), ψ x ^ 2 = 1 → (cav N up nuc ω lam).groundEnergy ≤ (molecule N up nuc).energy ψ + (… + c * ∫ (x : Config N), U x * ψ x ^ 2)
  refine le_of_forall_pos_le_add fun δ hδ => ?_
  --> δ : ℝ;  hδ : 0 < δ  ⊢ (cav N up nuc ω lam).groundEnergy - (molecule N up nuc).groundEnergy ≤ Δ + δ
  obtain ⟨L, L0, hL⟩ := hU.2 (δ / c) (by positivity)
  --> L : ℝ;  L0 : L ≥ 0
  --> hL : ∀ (ψ : (Fin N → Space) → ℝ), Test ψ → (molecule N up nuc).Allowed ψ → ∫ (x : Fin N → Space), ψ x ^ 2 = 1 → ∫ (x : Config N), U x * ψ x ^ 2 ≤ δ / c + L * ((molecule N up nuc).energy ψ - (molecule N up nuc).groundEnergy)
  set E0 := (molecule N up nuc).groundEnergy
  --> ⊢ (cav N up nuc ω lam).groundEnergy - E0 ≤ Δ + δ
  set E1 := (cav N up nuc ω lam).groundEnergy
  --> ⊢ E1 - E0 ≤ Δ + δ
  have pos : 0 < 1 + c * L := by positivity
  have key : E0 + (E1 - E0 - Δ - δ) / (1 + c * L) ≤ E0 := by
    refine (regular_molecule N up nuc).le_groundEnergy_iff_states.2 fun ψ ⟨a, b, hP, h1⟩ => ?_
    --> ψ : (Fin N → Space) → ℝ;  x✝ : (molecule N up nuc).IsState ψ;  a : ContDiff ℝ (↑⊤) ψ
    --> b : HasCompactSupport ψ;  hP : (molecule N up nuc).Allowed ψ;  h1 : ∫ (x : Fin N → Space), ψ x ^ 2 = 1
    --> ⊢ E0 + (E1 - E0 - Δ - δ) / (1 + c * L) ≤ (molecule N up nuc).energy ψ
    have t := tr ⟨a, b⟩ hP h1
    --> t : E1 ≤ (molecule N up nuc).energy ψ + ((Δ * ∫ (x : Fin N → Space), ψ x ^ 2) + c * ∫ (x : Config N), U x * ψ x ^ 2)
    have m := mul_le_mul_of_nonneg_left (hL ψ ⟨a, b⟩ hP h1) c0.le
    --> m : c * ∫ (x : Config N), U x * ψ x ^ 2 ≤ c * (δ / c + L * ((molecule N up nuc).energy ψ - E0))
    rw [mul_add, mul_div_cancel₀ _ c0.ne'] at m
    --> m : c * ∫ (x : Config N), U x * ψ x ^ 2 ≤ δ + c * (L * ((molecule N up nuc).energy ψ - E0))
    rw [h1] at t
    --> t : E1 ≤ (molecule N up nuc).energy ψ + (Δ * 1 + c * ∫ (x : Config N), U x * ψ x ^ 2)
    rw [← le_sub_iff_add_le', div_le_iff₀ pos]
    --> ⊢ E1 - E0 - Δ - δ ≤ ((molecule N up nuc).energy ψ - E0) * (1 + c * L)
    linarith
  have : (E1 - E0 - Δ - δ) / (1 + c * L) ≤ 0 := by linarith
  rw [div_le_iff₀ pos] at this
  --> this : E1 - E0 - Δ - δ ≤ 0 * (1 + c * L)
  linarith

end CV
end
end

-- Module Many
def Many.Facts : Prop :=
  (∀ «f» : ℕ, «f» < (Numerics.«fK») → (((((((Numerics.«Eup») - Numerics.«Enuc») + (Numerics.«dConst» «f»)) + (Numerics.«pConst» «f»)) + ((34 : ℝ) * (((Numerics.«fV» «f») + ((Numerics.«fT» «f») * ((1 : ℝ) + (Numerics.«fQ» «f»)))) + ((34 : ℝ) * (Numerics.«lC0»)))))) ≤ (Numerics.«fE» «f»))) ∧
  True
section
/-! Each face lies below `H - E₀`. -/
noncomputable section
open MeasureTheory QM Finset Numerics HermiteGaussian
namespace CV

def dterm (j l : ℕ) : Gs := ⟨dcv (uA j), uP j 0, uP j 1, dcv (vC (uZ j l)), vP (uZ j l)⟩
def slots : Finset (Σ _ : ℕ, ℕ) := (range uG).sigma fun j => range (uN j)
def dfun (f : ℕ) (x : Space) : ℝ := ∑ e ∈ slots, cD f e.1 e.2 * (dterm e.1 e.2).f 0 0 0 x

theorem long_range (hF : Fld.Facts) (hn : Nuc.Facts) (f : ℕ) (x : Config 34) :
    ∑ i, (fld uG (cF f) 0 0 0 (x i) + ∑ a ∈ range 12, nZ a * softCoulomb sMu ‖x i - pos a‖) - dConst f ≤ ∑ i, ∑ j ∈ Iio i, softCoulomb sMu ‖x i - x j‖ := by
  have μ0 := hn.1.1
  --> μ0 : 0 < sMu
  have b0 : 0 < 2 * sMu ^ 2 := by positivity
  have dp {a} (ha : 0 < a) : 0 < dcv a := by
    unfold dcv; split_ifs with l
    --> l : a < 2 * sMu ^ 2  ⊢ 0 < 2 * sMu ^ 2 * a / (2 * sMu ^ 2 - a)
    exacts [div_pos (by positivity) (sub_pos.2 l), ha]
  have ps (e) (he : e ∈ slots) : 0 < (dterm e.1 e.2).a ∧ 0 < (dterm e.1 e.2).c := by
    simp only [slots, mem_sigma, mem_range] at he
    --> he : e.fst < uG ∧ e.snd < uN e.fst
    exact (term_pos hF (he.1.trans_le hF.2.1.1) he.2).imp dp dp
  have nt (e) (he : e ∈ slots) := (dterm e.1 e.2).nice (ps e he).1 (ps e he).2 0 0 0
  --> nt : ∀ e ∈ slots, Nice ((dterm e.fst e.snd).f 0 0 0)
  have ek : kin (dfun f) (dfun f) = dKin f := by
    refine (form₁_sum_sum w0 _ _ _ _ (fun e he => (nt e he).trial) fun e he => (nt e he).trial).trans ?_
    --> ⊢ ∑ i ∈ slots, ∑ j ∈ slots, cD f i.fst i.snd * form₁ (fun x => 0) ((dterm i.fst i.snd).f 0 0 0) ((dterm j.fst j.snd).f 0 0 0) * cD f j.fst j.snd = dKin f
    rw [dKin, sum_sigma' (range uG)]
    --> ⊢ … = ∑ x ∈ (range uG).sigma fun i => range (uN i), ∑ j ∈ range uG, ∑ m ∈ range (uN j), cD f x.fst x.snd * ((dXY 1 0 x.fst j * dXY 0 1 x.fst j * dZ 0 (uZ x.fst x.snd) (uZ j m) + dXY 0 0 x.fst j * dXY 1 1 x.fst j * dZ 0 (uZ x.fst x.snd) (uZ j m) + dXY 0 0 x.fst j * dXY 0 1 x.fst j * dZ 1 (uZ x.fst x.snd) (uZ j m)) / 2) * cD f j m
    refine sum_congr rfl fun e he => ?_
    --> e : (_ : ℕ) × ℕ;  he : e ∈ (range uG).sigma fun i => range (uN i)
    --> ⊢ ∑ j ∈ slots, cD f e.fst e.snd * form₁ (fun x => 0) ((dterm e.fst e.snd).f 0 0 0) ((dterm j.fst j.snd).f 0 0 0) * cD f j.fst j.snd = ∑ j ∈ range uG, ∑ m ∈ range (uN j), cD f e.fst e.snd * ((dXY 1 0 e.fst j * dXY 0 1 e.fst j * dZ 0 (uZ e.fst e.snd) (uZ j m) + dXY 0 0 e.fst j * dXY 1 1 e.fst j * dZ 0 (uZ e.fst e.snd) (uZ j m) + dXY 0 0 e.fst j * dXY 0 1 e.fst j * dZ 1 (uZ e.fst e.snd) (uZ j m)) / 2) * cD f j m
    rw [sum_sigma' (range uG)]
    --> ⊢ … = ∑ x ∈ (range uG).sigma fun j => range (uN j), cD f e.fst e.snd * ((dXY 1 0 e.fst x.fst * dXY 0 1 e.fst x.fst * dZ 0 (uZ e.fst e.snd) (uZ x.fst x.snd) + dXY 0 0 e.fst x.fst * dXY 1 1 e.fst x.fst * dZ 0 (uZ e.fst e.snd) (uZ x.fst x.snd) + dXY 0 0 e.fst x.fst * dXY 0 1 e.fst x.fst * dZ 1 (uZ e.fst e.snd) (uZ x.fst x.snd)) / 2) * cD f x.fst x.snd
    refine sum_congr rfl fun g hg => ?_
    --> g : (_ : ℕ) × ℕ;  hg : g ∈ (range uG).sigma fun j => range (uN j)
    --> ⊢ cD f e.fst e.snd * form₁ (fun x => 0) ((dterm e.fst e.snd).f 0 0 0) ((dterm g.fst g.snd).f 0 0 0) * cD f g.fst g.snd = cD f e.fst e.snd * ((dXY 1 0 e.fst g.fst * dXY 0 1 e.fst g.fst * dZ 0 (uZ e.fst e.snd) (uZ g.fst g.snd) + dXY 0 0 e.fst g.fst * dXY 1 1 e.fst g.fst * dZ 0 (uZ e.fst e.snd) (uZ g.fst g.snd) + dXY 0 0 e.fst g.fst * dXY 0 1 e.fst g.fst * dZ 1 (uZ e.fst e.snd) (uZ g.fst g.snd)) / 2) * cD f g.fst g.snd
    have xy (n) (hn : n ≤ 2) (k) : HasInt (fun t => D n (dcv (uA e.1)) (t - uP e.1 k) * D n (dcv (uA g.1)) (t - uP g.1 k)) (dXY n k e.1 g.1) :=
      (j1_spec hn hn (uP e.1 k) (uP g.1 k) 0 0 (c := 0) (add_pos_of_pos_of_nonneg (add_pos (ps e he).1 (ps g hg).1) le_rfl)).congr (by simp [dterm]) rfl
    have z (n) (hn : n ≤ 2) : HasInt (fun t => D n (dcv (vC (uZ e.1 e.2))) (t - vP (uZ e.1 e.2)) * D n (dcv (vC (uZ g.1 g.2))) (t - vP (uZ g.1 g.2))) (dZ n (uZ e.1 e.2) (uZ g.1 g.2)) :=
      (j1_spec hn hn (vP (uZ e.1 e.2)) (vP (uZ g.1 g.2)) 0 0 (c := 0) (add_pos_of_pos_of_nonneg (add_pos (ps e he).2 (ps g hg).2) le_rfl)).congr (by simp [dterm]) rfl
    have s (i j k) (hi : i ≤ 2) (hj : j ≤ 2) (hk : k ≤ 2) : ∫ x, (dterm e.1 e.2).f i j k x * (dterm g.1 g.2).f i j k x = _ :=
      (((xy i hi 0).sep (xy j hj 1) (z k hk)).congr (fun x => by simp only [Gs.f, dterm]; ring) rfl).2
    --> s : ∀ (i j k : ℕ), i ≤ 2 → j ≤ 2 → k ≤ 2 → ∫ (x : Space), (dterm e.fst e.snd).f i j k x * (dterm g.fst g.snd).f i j k x = dXY i 0 e.fst g.fst * dXY j 1 e.fst g.fst * dZ k (uZ e.fst e.snd) (uZ g.fst g.snd)
    rw [← kin, kin_eq (nt e he).trial (nt g hg).trial, ← sum_div]
    --> ⊢ cD f e.fst e.snd * ((∑ i, ∫ (x : Space), pd (unit i) ((dterm e.fst e.snd).f 0 0 0) x * pd (unit i) ((dterm g.fst g.snd).f 0 0 0) x) / 2) * cD f g.fst g.snd = …
    simp [Fin.sum_univ_three, Gs.pd, s]
  have ec (p : Space) : (∫ x, gau (2 * sMu ^ 2) p x * dfun f x) / √(Real.pi / (2 * sMu ^ 2)) ^ 3 = fld uG (cF f) 0 0 0 p := by
    rw [← ov, ov_comm, ov]
    --> ⊢ (∫ (y : Space), dfun f y * gau (2 * sMu ^ 2) p y) / √(Real.pi / (2 * sMu ^ 2)) ^ 3 = fld uG (cF f) 0 0 0 p
    unfold dfun
    --> ⊢ (∫ (y : Space), (∑ e ∈ slots, cD f e.fst e.snd * (dterm e.fst e.snd).f 0 0 0 y) * gau (2 * sMu ^ 2) p y) / √(Real.pi / (2 * sMu ^ 2)) ^ 3 = fld uG (cF f) 0 0 0 p
    rw [int_sum_mul _ _ (fun e he => (nt e he).rapid) (nice_gau b0).rapid.slow, sum_div, fld, sum_sigma' (range uG)]
    --> ⊢ ∑ i ∈ slots, (cD f i.fst i.snd * ∫ (x : Space), (dterm i.fst i.snd).f 0 0 0 x * gau (2 * sMu ^ 2) p x) / √(Real.pi / (2 * sMu ^ 2)) ^ 3 = ∑ x ∈ (range uG).sigma fun j => range (uN j), cF f x.fst x.snd * (term x.fst x.snd).f 0 0 0 p
    refine sum_congr rfl fun e he => ?_
    --> e : (_ : ℕ) × ℕ;  he : e ∈ (range uG).sigma fun j => range (uN j)
    --> ⊢ (cD f e.fst e.snd * ∫ (x : Space), (dterm e.fst e.snd).f 0 0 0 x * gau (2 * sMu ^ 2) p x) / √(Real.pi / (2 * sMu ^ 2)) ^ 3 = cF f e.fst e.snd * (term e.fst e.snd).f 0 0 0 p
    by_cases m : uA e.1 < 2 * sMu ^ 2 ∧ vC (uZ e.1 e.2) < 2 * sMu ^ 2
    swap
    --> m : ¬(uA e.fst < 2 * sMu ^ 2 ∧ vC (uZ e.fst e.snd) < 2 * sMu ^ 2)
    · simp [cD, cF, m]
    --> m : uA e.fst < 2 * sMu ^ 2 ∧ vC (uZ e.fst e.snd) < 2 * sMu ^ 2
    have one {a} (l : a < 2 * sMu ^ 2) (d : 0 < dcv a) (u A : ℝ) : HasInt (fun t => D 0 (2 * sMu ^ 2) (t - u) * D 0 (dcv a) (t - A)) (√(Real.pi / (2 * sMu ^ 2 + dcv a)) * D 0 a (u - A)) := by
      refine (j1_two (n := 0) (m := 0) (by omega) (by omega) u A (add_pos b0 d)).congr (fun _ => rfl) ?_
      --> ⊢ √(Real.pi / (2 * sMu ^ 2 + dcv a)) * D 0 a (u - A) = √(Real.pi / (2 * sMu ^ 2 + dcv a)) * Real.exp (-(2 * sMu ^ 2 * dcv a / (2 * sMu ^ 2 + dcv a)) * (u - A) ^ 2) * mom 0 (2 * sMu ^ 2) ((2 * sMu ^ 2 * u + dcv a * A) / (2 * sMu ^ 2 + dcv a) - u) 0 (dcv a) ((2 * sMu ^ 2 * u + dcv a * A) / (2 * sMu ^ 2 + dcv a) - A) (1 / (2 * (2 * sMu ^ 2 + dcv a)))
      have : 2 * sMu ^ 2 * dcv a / (2 * sMu ^ 2 + dcv a) = a := by
        have := sub_pos.2 l
        --> this : 0 < 2 * sMu ^ 2 - a
        rw [div_eq_iff (add_pos b0 d).ne', dcv, if_pos l]; field_simp; /-> ⊢ 2 * sMu ^ 2 * a = a * (2 * sMu ^ 2 - a + a) -/ ring
      rw [this]; /-> ⊢ … = √(Real.pi / (2 * sMu ^ 2 + dcv a)) * Real.exp (-a * (u - A) ^ 2) * … -/ simp [mom, hp0, D_zero]
    have a0 : 0 < dcv (uA e.1) := (ps e he).1
    have c0 : 0 < dcv (vC (uZ e.1 e.2)) := (ps e he).2
    rw [(((one m.1 a0 (p 0) (uP e.1 0)).sep (one m.1 a0 (p 1) (uP e.1 1)) (one m.2 c0 (p 2) (vP (uZ e.1 e.2)))).congr (fun x => by
      --> x : Space
      --> ⊢ … = D 0 (2 * sMu ^ 2) (x.ofLp 0 - p.ofLp 0) * D 0 (dcv (uA e.fst)) (x.ofLp 0 - uP e.fst 0) * (D 0 (2 * sMu ^ 2) (x.ofLp 1 - p.ofLp 1) * D 0 (dcv (uA e.fst)) (x.ofLp 1 - uP e.fst 1)) * (D 0 (2 * sMu ^ 2) (x.ofLp 2 - p.ofLp 2) * D 0 (dcv (vC (uZ e.fst e.snd))) (x.ofLp 2 - vP (uZ e.fst e.snd)))
      rw [gau_round]; simp only [Gs.f, dterm, round]; ring) rfl : HasInt (fun x => (dterm e.1 e.2).f 0 0 0 x * gau (2 * sMu ^ 2) p x) _).2]
    --> ⊢ cD f e.fst e.snd * (√(Real.pi / (2 * sMu ^ 2 + dcv (uA e.fst))) * D 0 (uA e.fst) (p.ofLp 0 - uP e.fst 0) * (√(Real.pi / (2 * sMu ^ 2 + dcv (uA e.fst))) * D 0 (uA e.fst) (p.ofLp 1 - uP e.fst 1)) * (√(Real.pi / (2 * sMu ^ 2 + dcv (vC (uZ e.fst e.snd)))) * D 0 (vC (uZ e.fst e.snd)) (p.ofLp 2 - vP (uZ e.fst e.snd)))) / √(Real.pi / (2 * sMu ^ 2)) ^ 3 = …
    simp only [cD, dcf, Gs.f, term]
    have s0 := Real.sqrt_pos.2 (div_pos Real.pi_pos b0)
    --> s0 : 0 < √(Real.pi / (2 * sMu ^ 2))  ⊢ (long)
    have s1 := Real.sqrt_pos.2 (div_pos Real.pi_pos (add_pos b0 a0))
    --> s1 : 0 < √(Real.pi / (2 * sMu ^ 2 + dcv (uA e.fst)))  ⊢ (long)
    have s2 := Real.sqrt_pos.2 (div_pos Real.pi_pos (add_pos b0 c0))
    --> s2 : 0 < √(Real.pi / (2 * sMu ^ 2 + dcv (vC (uZ e.fst e.snd))))  ⊢ (long)
    generalize √(Real.pi / (2 * sMu ^ 2)) = A at *
    --> A : ℝ;  s0 : 0 < A  ⊢ (long)
    generalize √(Real.pi / (2 * sMu ^ 2 + dcv (uA e.1))) = B at *
    --> B : ℝ;  s1 : 0 < B
    --> ⊢ cF f e.fst e.snd * ((A / B) ^ 2 * (A / …)) * (B * D 0 (uA e.fst) (p.ofLp 0 - uP e.fst 0) * (B * D 0 (uA e.fst) (p.ofLp 1 - uP e.fst 1)) * (√(Real.pi / (2 * sMu ^ 2 + dcv (vC (uZ e.fst e.snd)))) * …)) / A ^ 3 = cF f e.fst e.snd * (D 0 (uA e.fst) (p.ofLp 0 - uP e.fst 0) * D 0 (uA e.fst) (p.ofLp 1 - uP e.fst 1) * D 0 (vC (uZ e.fst e.snd)) (p.ofLp 2 - vP (uZ e.fst e.snd)))
    generalize √(Real.pi / (2 * sMu ^ 2 + dcv (vC (uZ e.1 e.2)))) = C at *
    --> C : ℝ;  s2 : 0 < C  ⊢ cF f e.fst e.snd * ((A / B) ^ 2 * (A / C)) * (… * (C * …)) / A ^ 3 = …
    field_simp
  have o := onsager_pot (r := dfun f) μ0 ((univ : Finset (Fin 34)).disjSum (range 12)) (Sum.elim (fun _ => 1) fun a => -nZ a) (Sum.elim x pos) (nice_sum _ _ nt)
  simp only [ek, ec, sum_disjSum, Sum.elim_inl, Sum.elim_inr, sum_add_distrib, one_mul, mul_one, neg_mul, mul_neg, neg_neg, sum_neg_distrib, norm_sub_rev (pos _) (x _),
    sum_comm (s := range 12) (t := (univ : Finset (Fin 34)))] at o
  --> o : ∑ x_1, fld uG (cF f) 0 0 0 (x x_1) + -∑ x ∈ range 12, ↑(nZ x) * fld uG (cF f) 0 0 0 (pos x) - dKin f / (4 * Real.pi) ≤ (∑ x_1, ∑ x_2, softCoulomb sMu ‖x x_1 - x x_2‖ + -∑ y, ∑ x_1 ∈ range 12, ↑(nZ x_1) * softCoulomb sMu ‖x y - pos x_1‖ + -(∑ x_1, ∑ x_2 ∈ range 12, ↑(nZ x_2) * softCoulomb sMu ‖x x_1 - pos x_2‖ + -∑ x ∈ range 12, ∑ x_1 ∈ range 12, ↑(nZ x) * ↑(nZ x_1) * softCoulomb sMu ‖pos x - pos x_1‖)) / 2
  rw [Kernel.sum_pairs (fun i j => softCoulomb sMu ‖x i - x j‖) fun _ _ => by rw [norm_sub_rev]] at o
  --> o : … ≤ (2 * ∑ i, ∑ j < i, softCoulomb sMu ‖x i - x j‖ + ∑ i, softCoulomb sMu ‖x i - x i‖ + … + …) / 2
  simp only [sub_self, norm_zero, softCoulomb_zero, sum_const, card_univ, Fintype.card_fin, nsmul_eq_mul, Nat.cast_ofNat] at o
  --> o : … ≤ (… + 34 * (2 * sMu / √Real.pi) + … + …) / 2
  have es (a b) : soft ((1 / sMu) ^ 2) (nD a b) = softCoulomb sMu ‖pos a - pos b‖ := by
    rw [nD_eq, soft_eq (by positivity) (norm_nonneg _), Real.sqrt_sq (by positivity), one_div_one_div]
  simp only [dConst, es, sum_add_distrib, show ∀ a, dAt f a = fld uG (cF f) 0 0 0 (pos a) from fun _ => rfl]
  --> ⊢ ∑ x_1, fld uG (cF f) 0 0 0 (x x_1) + ∑ x_1, ∑ a ∈ range 12, ↑(nZ a) * softCoulomb sMu ‖x x_1 - pos a‖ - (∑ x ∈ range 12, ↑(nZ x) * fld uG (cF f) 0 0 0 (pos x) + dKin f / (4 * Real.pi) + 17 * (2 * sMu / √Real.pi) + (∑ x ∈ range 12, ∑ x_1 ∈ range 12, ↑(nZ x) * ↑(nZ x_1) * softCoulomb sMu ‖pos x - pos x_1‖) / 2) ≤ …
  linarith

/-- A face's potential. -/
def face (f : ℕ) (x : Space) : ℝ :=
  fT f * (1 - 2 * (pd (unit 2) gC x + fP f * pd (unit 2) gG x) + quadPart f x + fA f * gG x + fB f * gC x)

theorem Vf_split (hF : Fld.Facts) (f x) : Vf f x = fld uG (cF f) 0 0 0 x - fT f * (fld uG (cQ f) 0 0 0 x + fA f * gG x + fB f * gC x) - fld uJ cN 0 0 0 x +
    2 * fT f * (pd (unit 2) gC x + fP f * pd (unit 2) gG x) + fV f := by
  have cut (c : ℕ → ℕ → ℝ) (r) : fld uJ (fun j l => if j < uG then c j l else 0) 0 0 r x = fld uG c 0 0 r x := by
    rw [fld, ← sum_subset (range_subset_range.2 hF.2.1.1) fun j _ n => by simp [mem_range.not.1 n]]
    --> ⊢ ∑ x_1 ∈ range uG, ∑ l ∈ range (uN x_1), (if x_1 < uG then c x_1 l else 0) * (term x_1 l).f 0 0 r x = fld uG c 0 0 r x
    exact sum_rcongr fun j hj => by simp only [hj, if_true]
  have a : fld uJ (cV f 0) 0 0 0 x = fld uJ (fun j l => if j < uG then cF f j l - fT f * (cQ f j l + fA f * cG j l + fB f * cC j l) else 0) 0 0 0 x - fld uJ cN 0 0 0 x := by
    simp only [fld, ← sum_sub_distrib, ← sub_mul]
    --> ⊢ ∑ j ∈ range uJ, ∑ l ∈ range (uN j), cV f 0 j l * (term j l).f 0 0 0 x = ∑ x_1 ∈ range uJ, ∑ x_2 ∈ range (uN x_1), ((if x_1 < uG then cF f x_1 x_2 - fT f * (cQ f x_1 x_2 + fA f * cG x_1 x_2 + fB f * cC x_1 x_2) else 0) - cN x_1 x_2) * (term x_1 x_2).f 0 0 0 x
    exact sum_rcongr fun j hj => by simp only [cV, hj, if_true]
  rw [Vf, a, cut, show fld uJ (cV f 1) 0 0 1 x = _ from cut (fun j l => 2 * fT f * (cC j l + fP f * cG j l)) 1]
  --> ⊢ fld uG (fun j l => cF f j l - fT f * (cQ f j l + fA f * cG j l + fB f * cC j l)) 0 0 0 x - fld uJ cN 0 0 0 x + fld uG (fun j l => 2 * fT f * (cC j l + fP f * cG j l)) 0 0 1 x + fV f = …
  simp only [gG, gC, fld_pd, Fin.reduceEq, if_true, if_false]
  --> ⊢ … = fld uG (cF f) 0 0 0 x - fT f * (fld uG (cQ f) 0 0 0 x + fA f * fld uG cG 0 0 0 x + fB f * fld uG cC 0 0 0 x) - fld uJ cN 0 0 0 x + 2 * fT f * (fld uG cC 0 0 1 x + fP f * fld uG cG 0 0 1 x) + fV f
  simp only [fld, sub_mul, add_mul, mul_assoc, sum_add_distrib, sum_sub_distrib, ← mul_sum]

theorem face_below (h : Setup) (hn : Nuc.Facts) (hq : Pq2.Facts) (ho : One.Facts) (hh : HF.Facts) (hm : Many.Facts) {f : ℕ} (hf : f < fK) :
    Below mol fun x => ∑ i, face f (x i) - fE f := by
  have nG := fld_nice h.fld h.fld.2.1.1
  --> nG : ∀ (c : ℕ → ℕ → ℝ) (p q r : ℕ), Nice (fld uG c p q r)
  have sF : Slow (face f) := by
    have a : Slow gG := (nG _ _ _ _).rapid.slow
    have b : Slow gC := (nG _ _ _ _).rapid.slow
    have c (k) : Slow (pd (unit k) gG) := ((nG _ _ _ _).trial' k).slow
    have d (k) : Slow (pd (unit k) gC) := ((nG _ _ _ _).trial' k).slow
    have e (k) := (d k).add ((c k).const_mul (fP f))
    --> e : ∀ (k : Fin 3), Slow fun x => pd (unit k) gC x + fP f * pd (unit k) gG x
    exact (((((Slow.const 1).sub ((e 2).const_mul 2)).add (Slow.sum _ fun k _ => (((e k).pow 2).add (((c k).pow 2).const_mul _)).add (((d k).pow 2).const_mul _))).add
      (a.const_mul _)).add (b.const_mul _)).const_mul _
  let v (y : Space) := fld uG (cF f) 0 0 0 y - ∑ a ∈ range 12, nZ a * vs ‖y - pos a‖ - face f y
  have wv : Weight v := ((nG _ _ _ _).rapid.weight.sub (Weight.sum _ fun a _ => (weight_vs hn (by fun_prop) (by fun_prop)).const_mul _)).sub sF.weight
  let e := -(fV f + fT f * (1 + fQ f) + 34 * lC0)
  have one (u) (hu : Test u) : e * ∫ y, u y ^ 2 ≤ form₁ v u u + ∑ a ∈ range pF, ∑ b ∈ range pF, pM f a b * ((∫ y, orb f a y * u y) * ∫ y, orb f b y * u y) := by
    have o := one_body h hq ho hf (nice_test hu)
    --> o : ∫ (x : Space), tail (fun x => 1) x * u x ^ 2 ≤ (kKin * kin u u + ∫ (x : Space), Vf f x * u x ^ 2) + quad pF (pM f) fun a => ∫ (x : Space), orb f a x * u x
    have wi {V : Space → ℝ} (w : Weight V) := hasInt (f := fun x => V x * u x ^ 2) (w.mul_rapid (by fun_prop)).integrable
    --> wi : ∀ {V : Space → ℝ}, Weight V → HasInt (fun x => V x * u x ^ 2) (∫ (x : Space), V x * u x ^ 2)
    have i1 := ((hasInt (f := fun x => u x ^ 2) (by fun_prop)).mul e).add (wi (slow_Vf h.fld f).weight)
    --> i1 : HasInt (fun x => e * u x ^ 2 + Vf f x * u x ^ 2) ((e * ∫ (x : Space), u x ^ 2) + ∫ (x : Space), Vf f x * u x ^ 2)
    have i2 := ((wi wv).add (wi (nice_tail h.pv h.cnt fun _ => 1).rapid.weight)).add
      ((HasInt.sum (s := range 12) fun a _ => (wi (V := fun x => 1 / ‖x - pos a‖ ^ 2) (by fun_prop)).mul (nZ a)).mul lEps)
    --> i2 : HasInt (fun x => v x * u x ^ 2 + tail (fun x => 1) x * u x ^ 2 + lEps * ∑ i ∈ range 12, ↑(nZ i) * (1 / ‖x - pos i‖ ^ 2 * u x ^ 2)) (((∫ (x : Space), v x * u x ^ 2) + ∫ (x : Space), tail (fun x => 1) x * u x ^ 2) + lEps * ∑ i ∈ range 12, ↑(nZ i) * ∫ (x : Space), 1 / ‖x - pos i‖ ^ 2 * u x ^ 2)
    have l := integral_mono_ae i1.1 i2.1 (by
      --> ⊢ (fun x => e * u x ^ 2 + Vf f x * u x ^ 2) ≤ᵐ[volume] fun x => v x * u x ^ 2 + tail (fun x => 1) x * u x ^ 2 + lEps * ∑ i ∈ range 12, ↑(nZ i) * (1 / ‖x - pos i‖ ^ 2 * u x ^ 2)
      filter_upwards [ae_all_iff.2 fun a => volume.ae_ne (pos a)] with x hx
      --> x : Space;  hx : ∀ (i : ℕ), x ≠ pos i  ⊢ e * u x ^ 2 + Vf f x * u x ^ 2 ≤ …
      simp only [← mul_assoc, ← sum_mul, ← add_mul]
      --> ⊢ (e + Vf f x) * u x ^ 2 ≤ (v x + tail (fun x => 1) x + lEps * ∑ i ∈ range 12, ↑(nZ i) * (1 / ‖x - pos i‖ ^ 2)) * u x ^ 2
      refine mul_le_mul_of_nonneg_right ?_ (sq_nonneg _)
      --> ⊢ e + Vf f x ≤ v x + tail (fun x => 1) x + lEps * ∑ i ∈ range 12, ↑(nZ i) * (1 / ‖x - pos i‖ ^ 2)
      simp only [e, v, face, Vf_split h.fld, tail, one_mul]
      linarith [nuc_le hn hx, mul_le_mul_of_nonneg_left (quad_major h.box h.fld hf x) (h.fld.2.2.1 f hf).1])
    --> l : ∫ (x : Space), e * u x ^ 2 + Vf f x * u x ^ 2 ≤ ∫ (x : Space), v x * u x ^ 2 + tail (fun x => 1) x * u x ^ 2 + lEps * ∑ i ∈ range 12, ↑(nZ i) * (1 / ‖x - pos i‖ ^ 2 * u x ^ 2)
    rw [i1.2, i2.2] at l
    --> l : (e * ∫ (x : Space), u x ^ 2) + ∫ (x : Space), Vf f x * u x ^ 2 ≤ ((∫ (x : Space), v x * u x ^ 2) + ∫ (x : Space), tail (fun x => 1) x * u x ^ 2) + lEps * ∑ i ∈ range 12, ↑(nZ i) * ∫ (x : Space), 1 / ‖x - pos i‖ ^ 2 * u x ^ 2
    have hy := mul_le_mul_of_nonneg_left (sum_le_sum (s := range 12) fun a _ => mul_le_mul_of_nonneg_left (hardy hu (pos a)) (nZ a).cast_nonneg) hn.1.2.1.le
    --> hy : lEps * ∑ i ∈ range 12, ↑(nZ i) * ∫ (x : Space), 1 / ‖x - pos i‖ ^ 2 * u x ^ 2 ≤ lEps * ∑ i ∈ range 12, ↑(nZ i) * (4 * ∫ (x : Space), gradSq u x)
    rw [← sum_mul, show ∑ a ∈ range 12, (nZ a : ℝ) = 34 by norm_num [sum_range_succ, nZ]] at hy
    --> hy : … ≤ lEps * (34 * (4 * ∫ (x : Space), gradSq u x))
    rw [kin_self hu.trial, kKin] at o
    --> o : … ≤ ((1 - 272 * lEps) * ((∫ (x : Space), gradSq u x) / 2) + ∫ (x : Space), Vf f x * u x ^ 2) + …
    simp only [quad, mul_comm _ (pM f _ _), mul_assoc] at o
    --> o : … ≤ … + ∑ x ∈ range pF, ∑ x_1 ∈ range pF, pM f x x_1 * ((∫ (x_2 : Space), orb f x x_2 * u x_2) * ∫ (x : Space), orb f x_1 x * u x)
    rw [form₁_self wv hu.trial]
    --> ⊢ e * ∫ (y : Space), u y ^ 2 ≤ ((∫ (x : Space), gradSq u x) / 2 + ∫ (x : Space), v x * u x ^ 2) + …
    linarith
  intro ψ hψ hP
  --> ψ : (Fin 34 → Space) → ℝ;  hψ : Test ψ;  hP : mol.Allowed ψ
  --> ⊢ ∫ (x : Config 34), (fun x => ∑ i, face f (x i) - fE f) x * ψ x ^ 2 ≤ mol.energy ψ - mol.groundEnergy * ∫ (x : Fin 34 → Space), ψ x ^ 2
  have sp (s) := lift_spin (up := 17) s (by omega) hψ wv (fun a _ => (nice_orb h.bas hq f a).rapid) one
  --> sp : ∀ (s : ℕ), (↑(spinCount 34 17 s) * e * ∫ (x : Config 34), ψ x ^ 2) - ∑ a ∈ range pF, ∑ b ∈ range pF, pM f a b * spinRdm₁ 17 ψ s (orb f a) (orb f b) ≤ ∑ i with spin 17 i = s, ((∫ (x : Config 34), gradSqOf i ψ x) / 2 + ∫ (x : Config 34), v (x i) * ψ x ^ 2)
  have s2 := add_spins (sp 0) (sp 1)
  --> s2 : (↑(spinCount 34 17 0) * e * ∫ (x : Config 34), ψ x ^ 2) - ∑ a ∈ range pF, ∑ b ∈ range pF, pM f a b * spinRdm₁ 17 ψ 0 (orb f a) (orb f b) + ((↑(spinCount 34 17 1) * e * ∫ (x : Config 34), ψ x ^ 2) - ∑ a ∈ range pF, ∑ b ∈ range pF, pM f a b * spinRdm₁ 17 ψ 1 (orb f a) (orb f b)) ≤ ∑ i, ((∫ (x : Config 34), gradSqOf i ψ x) / 2 + ∫ (x : Config 34), v (x i) * ψ x ^ 2)
  have pq := pq_bound h.bas hq hn hf hP hψ
  --> pq : ∑ s ∈ range 2, ∑ a ∈ range pF, ∑ b ∈ range pF, pM f a b * spinRdm₁ 17 ψ s (orb f a) (orb f b) - pConst f * ∫ (x : Config 34), ψ x ^ 2 ≤ ∑ i, ∑ j < i, ∫ (x : Config 34), vs ‖x i - x j‖ * ψ x ^ 2
  have hW := (regular_molecule 34 17 nuclei).weight
  --> hW : Weight (molecule 34 17 nuclei).potential
  have wi {V : Config 34 → ℝ} (w : Weight V) := hasInt (mean_int w hψ.trial)
  --> wi : ∀ {V : Config 34 → ℝ}, Weight V → HasInt (fun x => V x * ψ x ^ 2) (∫ (x : Config 34), V x * ψ x ^ 2)
  have wU : Weight fun x : Config 34 => ∑ i, face f (x i) - fE f := (Weight.sum _ fun i _ => sF.weight.comp (Onto.apply i)).sub (Weight.const _)
  have l := ((((HasInt.sum (s := univ) fun i _ => wi (wv.comp (Onto.apply i))).add (HasInt.sum (s := univ) fun i _ => HasInt.sum (s := Iio i) fun j _ =>
      wi (weight_vs hn (d := fun x : Config 34 => ‖x i - x j‖) (by fun_prop) (by fun_prop)))).add (wi wU)).add (wi (Weight.const (Enuc - dConst f + fE f)))).le (wi hW) fun x => by
    --> x : Config 34
    --> ⊢ ∑ i, v (x i) * ψ x ^ 2 + ∑ i, ∑ i_1 < i, vs ‖x i - x i_1‖ * ψ x ^ 2 + (∑ i, face f (x i) - fE f) * ψ x ^ 2 + (Enuc - dConst f + fE f) * ψ x ^ 2 ≤ (molecule 34 17 nuclei).potential x * ψ x ^ 2
    simp only [← sum_mul, ← add_mul]
    --> ⊢ (∑ i, v (x i) + ∑ i, ∑ i_1 < i, vs ‖x i - x i_1‖ + (∑ i, face f (x i) - fE f) + (Enuc - dConst f + fE f)) * ψ x ^ 2 ≤ …
    refine mul_le_mul_of_nonneg_right ?_ (sq_nonneg _)
    --> ⊢ … + (Enuc - dConst f + fE f) ≤ (molecule 34 17 nuclei).potential x
    have := long_range h.fld hn f x
    --> this : ∑ i, (fld uG (cF f) 0 0 0 (x i) + ∑ a ∈ range 12, ↑(nZ a) * softCoulomb sMu ‖x i - pos a‖) - dConst f ≤ ∑ i, ∑ j < i, softCoulomb sMu ‖x i - x j‖
    simp only [molecule, coulomb, Enuc_eq, sum_nuclei, v, vs, mul_sub, mul_one_div, sum_sub_distrib, sum_add_distrib] at this ⊢
    --> this : ∑ x_1, fld uG (cF f) 0 0 0 (x x_1) + ∑ x_1, ∑ a ∈ range 12, ↑(nZ a) * softCoulomb sMu ‖x x_1 - pos a‖ - dConst f ≤ …
    --> ⊢ (long)
    linarith
  --> l : (((∑ i, ∫ (x : Config 34), v (x i) * ψ x ^ 2) + ∑ i, ∑ i_1 < i, ∫ (x : Config 34), vs ‖x i - x i_1‖ * ψ x ^ 2) + ∫ (x : Config 34), (∑ i, face f (x i) - fE f) * ψ x ^ 2) + ∫ (x : Config 34), (Enuc - dConst f + fE f) * ψ x ^ 2 ≤ ∫ (x : Config 34), (molecule 34 17 nuclei).potential x * ψ x ^ 2
  have n0 : 0 ≤ ∫ x, ψ x ^ 2 := by positivity
  have c1 := mul_le_mul_of_nonneg_right (hm.1 f hf) n0
  --> c1 : (Eup - Enuc + dConst f + pConst f + 34 * (fV f + fT f * (1 + fQ f) + 34 * lC0)) * ∫ (x : Fin 34 → Space), ψ x ^ 2 ≤ fE f * ∫ (x : Fin 34 → Space), ψ x ^ 2
  have c2 := mul_le_mul_of_nonneg_right (hf_upper hh) n0
  --> c2 : mol.groundEnergy * ∫ (x : Fin 34 → Space), ψ x ^ 2 ≤ Eup * ∫ (x : Fin 34 → Space), ψ x ^ 2
  rw [integral_const_mul] at l
  --> l : … + (Enuc - dConst f + fE f) * ∫ (a : Config 34), ψ a ^ 2 ≤ …
  rw [sum_range_succ _ 1, sum_range_one] at pq
  --> pq : ∑ a ∈ range pF, ∑ b ∈ range pF, pM f a b * spinRdm₁ 17 ψ 0 (orb f a) (orb f b) + ∑ a ∈ range pF, ∑ b ∈ range pF, pM f a b * spinRdm₁ 17 ψ 1 (orb f a) (orb f b) - … ≤ …
  rw [sum_add_distrib, show spinCount 34 17 0 = 17 from rfl, show spinCount 34 17 1 = 17 from rfl] at s2
  --> s2 : (↑17 * e * ∫ (x : Config 34), ψ x ^ 2) - … + ((↑17 * e * ∫ (x : Config 34), ψ x ^ 2) - …) ≤ ∑ x, (∫ (x_1 : Config 34), gradSqOf x ψ x_1) / 2 + ∑ x, ∫ (x_1 : Config 34), v (x_1 x) * ψ x_1 ^ 2
  rw [energy_eq hW hψ.trial]
  --> ⊢ … ≤ (∑ i, (∫ (x : Config 34), gradSqOf i ψ x) / (2 * (molecule 34 17 nuclei).mass i) + ∫ (x : Fin 34 → Space), (molecule 34 17 nuclei).potential x * ψ x ^ 2) - …
  simp only [show ∀ i, (molecule 34 17 nuclei).mass i = 1 from fun _ => rfl, mul_one, e, Nat.cast_ofNat] at s2 ⊢
  --> s2 : (17 * -(fV f + fT f * (1 + fQ f) + 34 * lC0) * ∫ (x : Config 34), ψ x ^ 2) - … + ((17 * -(fV f + fT f * (1 + fQ f) + 34 * lC0) * ∫ (x : Config 34), ψ x ^ 2) - …) ≤ …
  --> ⊢ ∫ (x : Config 34), (∑ i, face f (x i) - fE f) * ψ x ^ 2 ≤ (∑ x, (∫ (x_1 : Config 34), gradSqOf x ψ x_1) / 2 + …) - …
  linarith

end CV
end
end

-- Module Spl
section
/-! Quadratic splines that are constant outside their mesh. -/
noncomputable section
open MeasureTheory QM Finset
namespace CV

theorem exists_spline (n : ℕ) (d : ℕ → ℝ) (h0 : d 0 = 0) (hn : d n = 0) : ∃ Φ P : ℝ → ℝ, (∀ u, HasDerivAt Φ (P u) u) ∧ (∃ C, ∀ u, |Φ u| ≤ C ∧ |P u| ≤ C) ∧
    (∀ u, Φ u = Φ (max 0 (min n u)) ∧ P u = P (max 0 (min n u))) ∧ ∀ i < n, ∀ t, 0 ≤ t → t ≤ 1 →
      P (i + t) = d i + (d (i + 1) - d i) * t ∧ Φ (i + t) = (∑ j ∈ range i, (d j + d (j + 1))) / 2 + (d i * t + (d (i + 1) - d i) * t ^ 2 / 2) := by
  let P (u : ℝ) := ∑ j ∈ range n, (d (j + 1) - d j) * max 0 (min 1 (u - j))
  have c : Continuous P := by fun_prop
  have full {m : ℕ} {u : ℝ} (h : m ≤ u) : ∑ j ∈ range m, (d (j + 1) - d j) * max 0 (min 1 (u - j)) = d m := by
    rw [sum_rcongr (g := fun j => d (j + 1) - d j) fun j hj => by
      --> j : ℕ;  hj : j < m  ⊢ (d (j + 1) - d j) * max 0 (min 1 (u - ↑j)) = d (j + 1) - d j
      have : (j + 1 : ℝ) ≤ m := by exact_mod_cast hj
      rw [min_eq_left (by linarith)]; simp, sum_range_sub, h0, sub_zero]
  have l {u} (h : u ≤ 0) : P u = 0 := sum_eq_zero fun j _ => by
    --> u : ℝ;  h : u ≤ 0;  j : ℕ;  x✝ : j ∈ range n  ⊢ (d (j + 1) - d j) * max 0 (min 1 (u - ↑j)) = 0
    rw [max_eq_left (min_le_of_right_le (by linarith [j.cast_nonneg (α := ℝ)])), mul_zero]
  have r {u : ℝ} (h : n ≤ u) : P u = 0 := (full h).trans hn
  have mid {i} (hi : i < n) {t} (t0 : 0 ≤ t) (t1 : t ≤ 1) : P (i + t) = d i + (d (i + 1) - d i) * t := by
    simp only [P]
    --> ⊢ ∑ j ∈ range n, (d (j + 1) - d j) * max 0 (min 1 (↑i + t - ↑j)) = d i + (d (i + 1) - d i) * t
    rw [← sum_subset (range_subset_range.2 (show i + 1 ≤ n from hi)) fun j _ hj => by
      --> j : ℕ;  x✝ : j ∈ range n;  hj : j ∉ range (i + 1)
      --> ⊢ (d (j + 1) - d j) * max 0 (min 1 (↑i + t - ↑j)) = 0
      have : (i + 1 : ℝ) ≤ j := by exact_mod_cast not_lt.1 (mem_range.not.1 hj)
      rw [max_eq_left (min_le_of_right_le (by linarith)), mul_zero], sum_range_succ, full (by linarith)]
    --> ⊢ d i + (d (i + 1) - d i) * max 0 (min 1 (↑i + t - ↑i)) = d i + (d (i + 1) - d i) * t
    simp [t0, t1]
  clear_value P
  let Φ (u : ℝ) := ∫ v in (0 : ℝ)..u, P v
  have dv (u) : HasDerivAt Φ (P u) u := (c.integral_hasStrictDerivAt 0 u).hasDerivAt
  have sp (a b) : Φ b = Φ a + ∫ v in a..b, P v := (intervalIntegral.integral_add_adjacent_intervals (c.intervalIntegrable _ _) (c.intervalIntegrable _ _)).symm
  have step {i} (hi : i < n) {t} (t0 : 0 ≤ t) (t1 : t ≤ 1) : Φ (i + t) = Φ i + (d i * t + (d (i + 1) - d i) * t ^ 2 / 2) := by
    have := intervalIntegral.integral_comp_add_left (a := 0) (b := t) P i
    --> this : ∫ (x : ℝ) in 0..t, P (↑i + x) = ∫ (x : ℝ) in ↑i + 0..↑i + t, P x
    rw [add_zero] at this
    --> this : ∫ (x : ℝ) in 0..t, P (↑i + x) = ∫ (x : ℝ) in ↑i..↑i + t, P x
    rw [sp i, ← this, intervalIntegral.integral_eq_sub_of_hasDerivAt (f := fun t => d i * t + (d (i + 1) - d i) * t ^ 2 / 2) (fun s hs => by
      --> s : ℝ;  hs : s ∈ Set.uIcc 0 t
      --> ⊢ HasDerivAt (fun t => d i * t + (d (i + 1) - d i) * t ^ 2 / 2) (P (↑i + s)) s
      rw [Set.uIcc_of_le t0] at hs
      --> hs : s ∈ Set.Icc 0 t
      rw [mid hi hs.1 (hs.2.trans t1)]
      --> ⊢ HasDerivAt (fun t => d i * t + (d (i + 1) - d i) * t ^ 2 / 2) (d i + (d (i + 1) - d i) * s) s
      exact (((hasDerivAt_id' s).const_mul _).add (((hasDerivAt_pow 2 s).const_mul _).div_const 2)).congr_deriv (by push_cast; /-> ⊢ d i * 1 + (d (i + 1) - d i) * (2 * s ^ 1) / 2 = d i + (d (i + 1) - d i) * s -/ ring))
      (Continuous.intervalIntegrable (by fun_prop) _ _)]
    --> ⊢ Φ ↑i + (d i * t + (d (i + 1) - d i) * t ^ 2 / 2 - (d i * 0 + (d (i + 1) - d i) * 0 ^ 2 / 2)) = …
    ring
  have cl (u : ℝ) : Φ u = Φ (max 0 (min n u)) ∧ P u = P (max 0 (min n u)) := by
    rcases le_total u 0 with a | a
    --> a : u ≤ 0
    · rw [max_eq_left (min_le_of_right_le a), l a, l le_rfl, sp 0 u, intervalIntegral.integral_congr (g := fun _ => 0) fun v hv => l (by rw [Set.uIcc_of_ge a] at hv; /-> v : ℝ;  hv : v ∈ Set.Icc u 0  ⊢ v ≤ 0 -/ exact hv.2)]
      --> ⊢ Φ 0 + ∫ (x : ℝ) in 0..u, 0 = Φ 0 ∧ 0 = 0
      simp
    --> a : 0 ≤ u
    rcases le_total u n with b | b
    --> b : u ≤ ↑n
    · simp [a, b]
    --> b : ↑n ≤ u
    rw [min_eq_left b, max_eq_right n.cast_nonneg, r b, r le_rfl, sp n u, intervalIntegral.integral_congr (g := fun _ => 0) fun v hv => r (by rw [Set.uIcc_of_le b] at hv; /-> v : ℝ;  hv : v ∈ Set.Icc (↑n) u  ⊢ ↑n ≤ v -/ exact hv.1)]
    --> ⊢ Φ ↑n + ∫ (x : ℝ) in ↑n..u, 0 = Φ ↑n ∧ 0 = 0
    simp
  refine ⟨Φ, P, dv, ?_, cl, fun i hi t t0 t1 => ⟨mid hi t0 t1, ?_⟩⟩
  --> ⊢ ∃ C, ∀ (u : ℝ), |Φ u| ≤ C ∧ |P u| ≤ C
  · have cΦ : Continuous Φ := continuous_iff_continuousAt.2 fun u => (dv u).continuousAt
    obtain ⟨C, hC⟩ := (isCompact_Icc (a := (0 : ℝ)) (b := n)).exists_bound_of_continuousOn (cΦ.prodMk c).continuousOn
    --> C : ℝ;  hC : ∀ x ∈ Set.Icc 0 ↑n, ‖(Φ x, P x)‖ ≤ C
    refine ⟨C, fun u => ?_⟩
    --> u : ℝ
    rw [(cl u).1, (cl u).2]
    --> ⊢ |Φ (max 0 (min (↑n) u))| ≤ C ∧ |P (max 0 (min (↑n) u))| ≤ C
    exact max_le_iff.1 (hC _ ⟨le_max_left _ _, max_le n.cast_nonneg (min_le_left _ _)⟩)
  --> i : ℕ;  hi : i < n;  t : ℝ;  t0 : 0 ≤ t;  t1 : t ≤ 1
  --> ⊢ Φ (↑i + t) = (∑ j ∈ range i, (d j + d (j + 1))) / 2 + (d i * t + (d (i + 1) - d i) * t ^ 2 / 2)
  rw [step hi t0 t1]
  --> ⊢ Φ ↑i + … = (∑ j ∈ range i, (d j + d (j + 1))) / 2 + (d i * t + (d (i + 1) - d i) * t ^ 2 / 2)
  congr 1
  --> ⊢ Φ ↑i = (∑ j ∈ range i, (d j + d (j + 1))) / 2
  induction i with
  --> hi : 0 < n  ⊢ Φ ↑0 = (∑ j ∈ range 0, (d j + d (j + 1))) / 2
  | zero => simp [Φ]
  --> ih : i < n → Φ ↑i = (∑ j ∈ range i, (d j + d (j + 1))) / 2;  hi : i + 1 < n
  --> ⊢ Φ ↑(i + 1) = (∑ j ∈ range (i + 1), (d j + d (j + 1))) / 2
  | succ i ih => rw [Nat.cast_succ, step (by omega) zero_le_one le_rfl, ih (by omega), sum_range_succ]; /-> ⊢ (∑ j ∈ range i, (d j + d (j + 1))) / 2 + (d i * 1 + (d (i + 1) - d i) * 1 ^ 2 / 2) = (∑ x ∈ range i, (d x + d (x + 1)) + (d i + d (i + 1))) / 2 -/ ring

end CV
end
end

-- Module Out
def Out.Facts : Prop :=
  (((0 : ℕ) < (Numerics.«xN»)) ∧ (((0 : ℕ) < (Numerics.«xM»)) ∧ (((0 : ℝ) < (Numerics.«xH»)) ∧ (∀ «k» : ℕ, «k» < (((2 : ℕ) * (Numerics.«fK»)) + (1 : ℕ)) → (((Numerics.«xD» «k» (0 : ℕ)) = (0 : ℝ)) ∧ ((Numerics.«xD» «k» (Numerics.«xN»)) = (0 : ℝ))))))) ∧
  (((0 : ℕ) < (Numerics.«fK»)) ∧ (((Numerics.«fA» Numerics.«xF») = (0 : ℝ)) ∧ (((0 : ℝ) < Numerics.«xB») ∧ (((0 : ℝ) < (Numerics.«fE» Numerics.«xF»)) ∧ (((0.11 : ℝ) ≤ (Numerics.«xOm»)) ∧ (((2 : ℝ) * (Numerics.«xOm»)) < (Numerics.«xK»))))))) ∧
  (∀ «i» : ℕ, «i» < (Numerics.«xN») → (∀ «s» : ℕ, «s» < (Numerics.«xM») → ((Numerics.«xCell» «i» «s») = (0 : ℕ)))) ∧
  True
section
/-! The trial state, and the faces' bound on its cost. -/
noncomputable section
open MeasureTheory QM Finset Numerics
namespace CV

def mirC : Config 34 ≃L[ℝ] Config 34 := .piCongrRight fun _ => mir.toContinuousLinearEquiv

theorem mirC_apply (x i) : mirC x i = mir (x i) := rfl

theorem Below.mirror {U : Config 34 → ℝ} (h : Below mol U) : Below mol fun x => U (mirC x) := by
  have im (F : Config 34 → ℝ) : ∫ x, F (mirC x) = ∫ x, F x :=
    MeasurePreserving.integral_comp (f := mirC) (volume_preserving_pi fun _ => mir.measurePreserving) mirC.toHomeomorph.measurableEmbedding F
  have mm (x) : mirC (mirC x) = x := funext fun i => mir_mir _
  intro ψ hψ hP
  --> ψ : (Fin 34 → Space) → ℝ;  hψ : Test ψ;  hP : mol.Allowed ψ
  --> ⊢ ∫ (x : Config 34), (fun x => U (mirC x)) x * ψ x ^ 2 ≤ mol.energy ψ - mol.groundEnergy * ∫ (x : Fin 34 → Space), ψ x ^ 2
  have a := h (fun x => ψ (mirC x)) ⟨hψ.smooth.comp mirC.contDiff, hψ.compact.comp_homeomorph mirC.toHomeomorph⟩ fun i j hij hl x => hP i j hij hl (mirC x)
  --> a : ∫ (x : Config 34), U x * ψ (mirC x) ^ 2 ≤ (mol.energy fun x => ψ (mirC x)) - mol.groundEnergy * ∫ (x : Fin 34 → Space), ψ (mirC x) ^ 2
  have e : mol.energy (fun x => ψ (mirC x)) = mol.energy ψ := by
    unfold Particles.energy
    --> ⊢ ∫ (x : Fin 34 → Space), kinetic mol.mass (fun x => ψ (mirC x)) x + mol.potential x * (fun x => ψ (mirC x)) x ^ 2 = ∫ (x : Fin 34 → Space), kinetic mol.mass ψ x + mol.potential x * ψ x ^ 2
    conv_rhs => rw [← im]
    --> ⊢ … = ∫ (x : Config 34), kinetic mol.mass ψ (mirC x) + mol.potential (mirC x) * ψ (mirC x) ^ 2
    congr 1; funext x
    --> x : Fin 34 → Space
    --> ⊢ kinetic mol.mass (fun x => ψ (mirC x)) x + mol.potential x * (fun x => ψ (mirC x)) x ^ 2 = kinetic mol.mass ψ (mirC x) + mol.potential (mirC x) * ψ (mirC x) ^ 2
    congr 1
    --> ⊢ kinetic mol.mass (fun x => ψ (mirC x)) x = kinetic mol.mass ψ (mirC x)
    · refine sum_congr rfl fun i _ => sum_congr rfl fun k _ => ?_
      --> i : Fin 34;  x✝¹ : i ∈ univ;  k : Fin 3;  x✝ : k ∈ univ
      --> ⊢ (fderiv ℝ (fun x => ψ (mirC x)) x) (Pi.single i (EuclideanSpace.single k 1)) ^ 2 / (2 * mol.mass i) = (fderiv ℝ ψ (mirC x)) (Pi.single i (EuclideanSpace.single k 1)) ^ 2 / (2 * mol.mass i)
      have u : mirC (unitOf i k) = sg k • unitOf i k := by
        funext j; /-> j : Fin 34  ⊢ mirC (unitOf i k) j = (sg k • unitOf i k) j -/ by_cases e : j = i <;> simp [mirC_apply, unitOf, e, mir_unit]
      change fderiv ℝ (ψ ∘ mirC) x (unitOf i k) ^ 2 / _ = fderiv ℝ ψ (mirC x) (unitOf i k) ^ 2 / _
      --> ⊢ (fderiv ℝ (ψ ∘ ⇑mirC) x) (unitOf i k) ^ 2 / (2 * mol.mass i) = (fderiv ℝ ψ (mirC x)) (unitOf i k) ^ 2 / (2 * mol.mass i)
      rw [mirC.comp_right_fderiv, ContinuousLinearMap.comp_apply, ContinuousLinearEquiv.coe_coe, u, map_smul, smul_eq_mul, mul_pow, sq (sg k), sg_sq, one_mul]
    --> ⊢ mol.potential x * (fun x => ψ (mirC x)) x ^ 2 = mol.potential (mirC x) * ψ (mirC x) ^ 2
    · have n (y : Space) : ∑ a ∈ range 12, nZ a / ‖mir y - pos a‖ = ∑ a ∈ range 12, nZ a / ‖y - pos a‖ := by
        rw [← sum_mir fun z p => z / ‖mir y - p‖]; /-> ⊢ ∑ a ∈ range 12, ↑(nZ a) / ‖mir y - mir (pos a)‖ = ∑ a ∈ range 12, ↑(nZ a) / ‖y - pos a‖ -/ simp only [← map_sub, mir.norm_map]
      simp only [mol, molecule, coulomb, mirC_apply, sum_nuclei, n, ← map_sub, mir.norm_map]
  have b := im fun x => U (mirC x) * ψ x ^ 2
  --> b : ∫ (x : Config 34), U (mirC (mirC x)) * ψ (mirC x) ^ 2 = ∫ (x : Config 34), U (mirC x) * ψ x ^ 2
  simp only [mm] at b
  --> b : ∫ (x : Config 34), U x * ψ (mirC x) ^ 2 = ∫ (x : Config 34), U (mirC x) * ψ x ^ 2
  rwa [e, b, im fun x => ψ x ^ 2] at a

def total (g : Space → ℝ) (x : Config 34) : ℝ := ∑ i, g (x i)

variable {g : Space → ℝ} {θ η : Config 34 → ℝ}

theorem total_bound {C : ℝ} (h : ∀ y, |g y| ≤ C) (x) : |total g x| ≤ 34 * C :=
  (abs_sum_le_sum_abs _ _).trans ((sum_le_sum fun i _ => h (x i)).trans (by simp))

theorem rapid_bound (h : Rapid g) : ∃ C, ∀ y, |g y| ≤ C := by simpa using h.decay 0

theorem good_total (h : Nice g) : Good (total g) :=
  ⟨Tempered.sum _ fun i _ => h.trial.tempered.comp (by fun_prop), fun x => DifferentiableAt.fun_sum (A := fun (i : Fin 34) (x : Config 34) => g (x i)) fun i _ => (h.diff (x i)).comp x (f := fun x : Config 34 => x i) (differentiableAt_apply i x),
    (rapid_bound h.rapid).elim fun _ hC => ⟨_, total_bound hC⟩, fun x σ => Equiv.sum_comp σ fun i => g (x i)⟩

theorem pd_total (h : Nice g) (i k x) : pd (unitOf i k) (total g) x = pd (unit k) g (x i) := by
  unfold total
  --> ⊢ pd (unitOf i k) (fun x => ∑ i, g (x i)) x = pd (unit k) g (x i)
  rw [pd_sum (u := fun (i : Fin 34) (x : Config 34) => g (x i)) _ fun i _ => by exact (h.diff (x i)).comp x (f := fun x : Config 34 => x i) (differentiableAt_apply i x)]
  --> ⊢ ∑ i_1, pd (unitOf i k) (fun x => g (x i_1)) x = pd (unit k) g (x i)
  simp [pd_particle _ _ _ (h.diff _)]

theorem Good.comp (h : Good θ) {Φ P : ℝ → ℝ} (d : ∀ u, HasDerivAt Φ (P u) u) (b : ∃ C, ∀ u, |Φ u| ≤ C ∧ |P u| ≤ C) : Good fun x => Φ (θ x) := by
  obtain ⟨C, hC⟩ := b
  --> C : ℝ;  hC : ∀ (u : ℝ), |Φ u| ≤ C ∧ |P u| ≤ C
  have t : Tempered Φ := .of_fderiv (fun u => (d u).differentiableAt) (C + C) 0 fun u => by
    --> u : ℝ  ⊢ ‖Φ u‖ + ‖fderiv ℝ Φ u‖ ≤ (C + C) * (1 + ‖u‖) ^ 0
    rw [← norm_deriv_eq_norm_fderiv, (d u).deriv]; /-> ⊢ ‖Φ u‖ + ‖P u‖ ≤ (C + C) * (1 + ‖u‖) ^ 0 -/ simpa using add_le_add (hC u).1 (hC u).2
  exact ⟨t.comp h.1, fun x => (d _).differentiableAt.comp x (h.2 x), ⟨C, fun _ => (hC _).1⟩, fun x σ => by rw [h.symm]⟩

theorem Good.add (h : Good θ) (h' : Good η) : Good fun x => θ x + η x :=
  ⟨h.1.add h'.1, h.2.add h'.2, h.3.elim fun _ a => h'.3.elim fun _ b => ⟨_, fun x => (abs_add_le _ _).trans (add_le_add (a x) (b x))⟩, fun x σ => by rw [h.symm, h'.symm]⟩

theorem Good.affine (h : Good θ) (a b : ℝ) : Good fun x => a + b * θ x :=
  Good.add ⟨.const a, differentiable_const a, ⟨_, fun _ => le_rfl⟩, fun _ _ => rfl⟩ ⟨(Tempered.const b).mul h.1, h.2.const_mul b,
    h.3.elim fun C c => ⟨|b| * C, fun x => by rw [abs_mul]; gcongr; exact c x⟩, fun x σ => by rw [h.symm]⟩

theorem Good.pd_affine (h : Good θ) (a b : ℝ) (v x) : pd v (fun x => a + b * θ x) x = b * pd v θ x := by
  rw [pd_add (differentiableAt_const a) ((h.2 x).const_mul b), pd_const, pd_const_mul, zero_add]

theorem form2 {a b c a0 b0 c0 : ℝ} (p : 0 < a0) (h : b0 ^ 2 < a0 * c0) (ha : a0 ≤ a) (hb : |b| ≤ b0) (hc : c0 ≤ c) (u w : ℝ) :
    0 ≤ a * u ^ 2 + 2 * b * u * w + c * w ^ 2 := by
  have : b ^ 2 ≤ a0 * c0 := le_trans (by rw [← sq_abs]; gcongr) h.le
  have q : 0 ≤ a0 * u ^ 2 + 2 * b * u * w + c0 * w ^ 2 :=
    le_of_mul_le_mul_left (by linarith [sq_nonneg (a0 * u + b * w), mul_le_mul_of_nonneg_right this (sq_nonneg w)]) p
  linarith [mul_le_mul_of_nonneg_right ha (sq_nonneg u), mul_le_mul_of_nonneg_right hc (sq_nonneg w)]

theorem near_sq {a b e : ℝ} (h : |a - b| ≤ e) : a ^ 2 ≤ (|b| + e) ^ 2 := by
  rw [← sq_abs a]; gcongr; linarith [abs_sub_abs_le_abs_sub a b]

theorem near_mul {a b e c d f : ℝ} (h : |a - b| ≤ e) (h' : |c - d| ≤ f) : |a * c - b * d| ≤ |b| * f + e * (|d| + f) := by
  have := (abs_nonneg _).trans h
  rw [show a * c - b * d = b * (c - d) + (a - b) * c by ring]
  refine (abs_add_le _ _).trans ?_
  rw [abs_mul, abs_mul]; gcongr; linarith [abs_sub_abs_le_abs_sub c d]

theorem near_sub {a b e c d f : ℝ} (h : |a - b| ≤ e) (h' : |c - d| ≤ f) : |a - c| ≤ |b - d| + (e + f) := by
  rw [abs_le] at *; /-> h : -e ≤ a - b ∧ a - b ≤ e;  h' : -f ≤ c - d ∧ c - d ≤ f  ⊢ -(|b - d| + (e + f)) ≤ a - c ∧ a - c ≤ |b - d| + (e + f) -/ constructor <;> linarith [le_abs_self (b - d), neg_abs_le (b - d)]

/-- What the splines' values `φ` and slopes `p` satisfy at `y`. -/
def Holds (φ p : ℕ → ℝ) (y : ℝ) : Prop :=
  let S m := ∑ k ∈ range (2 * fK), xC m k * φ k ^ 2
  (∀ u w, (u - p (2 * fK) * w) ^ 2 ≤ S 0 * u ^ 2 - 2 * S 1 * u * w + (S 2 - (∑ k ∈ range (2 * fK), p k ^ 2) / 2) * w ^ 2) ∧ xK / (2 * fE xF) ≤ S 3 ∧
    ∀ c, 2 * xOm * (φ (2 * fK) + c) ^ 2 ≤ xJ + xK * (c ^ 2 - xL ^ 2) + S 4 * y + S 5 * c - S 6

theorem cell_holds (h : Out.Facts) {i : ℕ} (hi : i < xN) {t y : ℝ} (t0 : 0 ≤ t) (t1 : t ≤ 1)
    (hy : y = xY + xH * (i + t) ∨ i = 0 ∧ y ≤ xY + xH * (i + t) ∨ xN ≤ i + 1 ∧ xY + xH * (i + t) ≤ y) : Holds (xVal · i t) (xSlope · i t) y := by
  obtain ⟨⟨-, m0, h0, -⟩, ⟨-, -, -, -, om, k0⟩, ce, -⟩ := h
  --> m0 : 0 < xM;  h0 : 0 < xH;  om : 0.11 ≤ xOm;  k0 : 2 * xOm < xK
  --> ce : ∀ i < xN, ∀ s < xM, xCell i s = 0
  have m1 : (0 : ℝ) < xM := by exact_mod_cast m0
  obtain ⟨s, hs, s1, s2⟩ := exists_mesh_cell (x := t) (fun s => (s : ℝ) / xM) m0 (by simp [t0, t1, m1.ne'])
  --> s : ℕ;  hs : s < xM;  s1 : ↑s / ↑xM ≤ t;  s2 : t ≤ ↑(s + 1) / ↑xM
  have c := ce i hi s hs
  --> c : xCell i s = 0
  unfold xCell at c
  extract_lets τ P Q S E loc F eF p ep z ez at c
  --> τ : ℝ;  P Q S E : ℕ → ℝ;  loc F eF p ep z ez : ℝ
  --> c : (if 0 < S 0 - E 0 - 1 ∧ (|S 1 - p| + (E 1 + ep)) ^ 2 < (S 0 - E 0 - 1) * (S 2 - E 2 - (|p| + ep) ^ 2 - loc / 2) ∧ xK / (2 * fE xF) < S 3 - E 3 ∧ (|S 5 - 4 * xOm * F| + (E 5 + 4 * xOm * eF)) ^ 2 < 4 * (xK - 2 * xOm) * (xJ - xK * xL ^ 2 - 2 * xOm * (|F| + eF) ^ 2 + (S 4 * z - (|S 4| * ez + E 4 * (|z| + ez))) - (S 6 + E 6)) ∧ (0 < i ∨ S 4 + E 4 < 0) ∧ (i + 1 < xN ∨ 0 < S 4 - E 4) then 0 else 1) = 0
  obtain ⟨c1, c2, c3, c4, c5, c6⟩ := of_ite_zero c
  --> c1 : 0 < S 0 - E 0 - 1
  --> c2 : (|S 1 - p| + (E 1 + ep)) ^ 2 < (S 0 - E 0 - 1) * (S 2 - E 2 - (|p| + ep) ^ 2 - loc / 2)
  --> c3 : xK / (2 * fE xF) < S 3 - E 3
  --> c4 : (|S 5 - 4 * xOm * F| + (E 5 + 4 * xOm * eF)) ^ 2 < 4 * (xK - 2 * xOm) * (xJ - xK * xL ^ 2 - 2 * xOm * (|F| + eF) ^ 2 + (S 4 * z - (|S 4| * ez + E 4 * (|z| + ez))) - (S 6 + E 6))
  --> c5 : 0 < i ∨ S 4 + E 4 < 0;  c6 : i + 1 < xN ∨ 0 < S 4 - E 4
  have τ0 : 0 ≤ τ := by positivity
  have dt : |t - τ| ≤ 1 / xM := by rw [abs_of_nonneg (sub_nonneg.2 s1)]; push_cast at s2; rw [add_div] at s2; /-> s2 : t ≤ ↑s / ↑xM + 1 / ↑xM  ⊢ t - ↑s / ↑xM ≤ 1 / ↑xM -/ linarith
  have v (k) : |xVal k i t - P k| ≤ xErr k i := by
    rw [show xVal k i t - P k = xH * ((1 - (t + τ) / 2) * xD k i + (t + τ) / 2 * xD k (i + 1)) * (t - τ) by simp only [P, xVal]; ring, abs_mul, abs_mul, abs_of_pos h0, xErr]
    --> ⊢ xH * |(1 - (t + τ) / 2) * xD k i + (t + τ) / 2 * xD k (i + 1)| * |t - τ| ≤ xH * max |xD k i| |xD k (i + 1)| * (1 / ↑xM)
    gcongr
    --> ⊢ |(1 - (t + τ) / 2) * xD k i + (t + τ) / 2 * xD k (i + 1)| ≤ max |xD k i| |xD k (i + 1)|
    exact convex_abs (by positivity) (by change τ ≤ t at s1; linarith) (le_max_left _ _) (le_max_right _ _)
  have d (k) : |xSlope k i t - xSlope k i τ| ≤ xErrS k i := by
    rw [show xSlope k i t - xSlope k i τ = (xD k (i + 1) - xD k i) * (t - τ) by unfold xSlope; ring, abs_mul, xErrS]; /-> ⊢ |xD k (i + 1) - xD k i| * |t - τ| ≤ |xD k (i + 1) - xD k i| * (1 / ↑xM) -/ gcongr
  unfold Holds
  --> ⊢ have S := fun m => ∑ k ∈ range (2 * fK), xC m k * (fun x => xVal x i t) k ^ 2; (∀ (u w : ℝ), (u - (fun x => xSlope x i t) (2 * fK) * w) ^ 2 ≤ S 0 * u ^ 2 - 2 * S 1 * u * w + (S 2 - (∑ k ∈ range (2 * fK), (fun x => xSlope x i t) k ^ 2) / 2) * w ^ 2) ∧ xK / (2 * fE xF) ≤ S 3 ∧ ∀ (c : ℝ), 2 * xOm * ((fun x => xVal x i t) (2 * fK) + c) ^ 2 ≤ xJ + xK * (c ^ 2 - xL ^ 2) + S 4 * y + S 5 * c - S 6
  extract_lets T
  --> T : ℕ → ℝ
  --> ⊢ (∀ (u w : ℝ), … ≤ T 0 * u ^ 2 - 2 * T 1 * u * w + (T 2 - …) * w ^ 2) ∧ xK / (2 * fE xF) ≤ T 3 ∧ ∀ (c : ℝ), … ≤ xJ + xK * (c ^ 2 - xL ^ 2) + T 4 * y + T 5 * c - T 6
  have sm (m) : |T m - S m| ≤ E m := by
    simp only [T, S, ← sum_sub_distrib, ← mul_sub, sq]
    --> ⊢ |∑ x ∈ range (2 * fK), xC m x * (xVal x i t * xVal x i t - P x * P x)| ≤ E m
    refine (abs_sum_le_sum_abs _ _).trans (sum_le_sum fun k _ => ?_)
    --> k : ℕ;  x✝ : k ∈ range (2 * fK)  ⊢ |xC m k * (xVal k i t * xVal k i t - P k * P k)| ≤ |xC m k| * Q k
    rw [abs_mul]
    --> ⊢ |xC m k| * |xVal k i t * xVal k i t - P k * P k| ≤ |xC m k| * Q k
    exact mul_le_mul_of_nonneg_left ((near_mul (v k) (v k)).trans_eq (by simp only [Q]; ring)) (abs_nonneg _)
  have lo : ∑ k ∈ range (2 * fK), xSlope k i t ^ 2 ≤ loc := sum_le_sum fun k _ => near_sq (d k)
  have dz : |xY + xH * (i + t) - z| ≤ ez := by
    rw [show xY + xH * (i + t) - z = xH * (t - τ) by simp only [z]; ring, abs_mul, abs_of_pos h0]; /-> ⊢ xH * |t - τ| ≤ ez -/ exact mul_le_mul_of_nonneg_left dt h0.le
  have dF : |xVal (2 * fK) i t - F| ≤ eF := v _
  have dp : |xSlope (2 * fK) i t - p| ≤ ep := d _
  have o0 : 0 ≤ xOm := by linarith
  have dF4 : |4 * xOm * xVal (2 * fK) i t - 4 * xOm * F| ≤ 4 * xOm * eF := by rw [← mul_sub, abs_mul, abs_of_nonneg (by positivity)]; /-> ⊢ 4 * xOm * |xVal (2 * fK) i t - F| ≤ 4 * xOm * eF -/ gcongr
  clear c
  clear_value T S E loc F eF p ep z ez
  have sl (m) := abs_le.1 (sm m)
  --> sl : ∀ (m : ℕ), -E m ≤ T m - S m ∧ T m - S m ≤ E m
  refine ⟨fun u w => ?_, by linarith [(sl 3).1], fun c => ?_⟩
  --> u w : ℝ
  --> ⊢ (u - (fun x => xSlope x i t) (2 * fK) * w) ^ 2 ≤ T 0 * u ^ 2 - 2 * T 1 * u * w + (T 2 - (∑ k ∈ range (2 * fK), (fun x => xSlope x i t) k ^ 2) / 2) * w ^ 2
  · have := form2 (a := T 0 - 1) (c := T 2 - xSlope (2 * fK) i t ^ 2 - (∑ k ∈ range (2 * fK), xSlope k i t ^ 2) / 2) c1 c2 (by linarith [(sl 0).1]) (near_sub (sm 1) dp)
      (by linarith [(sl 2).1, near_sq dp]) u (-w)
    --> this : 0 ≤ (T 0 - 1) * u ^ 2 + 2 * (T 1 - xSlope (2 * fK) i t) * u * -w + (T 2 - xSlope (2 * fK) i t ^ 2 - (∑ k ∈ range (2 * fK), xSlope k i t ^ 2) / 2) * (-w) ^ 2
    linarith
  --> c : ℝ
  have ty : T 4 * (xY + xH * (i + t)) ≤ T 4 * y := by
    rcases hy with e | ⟨a, b⟩ | ⟨a, b⟩
    --> e : y = xY + xH * (↑i + t)
    · rw [e]
    --> a : i = 0;  b : y ≤ xY + xH * (↑i + t)
    · exact mul_le_mul_of_nonpos_left b (by linarith [c5.resolve_left (by omega), (sl 4).2])
    --> a : xN ≤ i + 1;  b : xY + xH * (↑i + t) ≤ y
    · exact mul_le_mul_of_nonneg_left b (by linarith [c6.resolve_left (by omega), (sl 4).1])
  have := form2 (c := xJ - xK * xL ^ 2 - 2 * xOm * xVal (2 * fK) i t ^ 2 + T 4 * y - T 6) (by linarith) c4 le_rfl (near_sub (sm 5) dF4)
    (by linarith [(sl 6).2, (abs_le.1 (near_mul (sm 4) dz)).1, mul_le_mul_of_nonneg_left (near_sq dF) o0]) (c / 2) 1
  --> this : 0 ≤ 4 * (xK - 2 * xOm) * (c / 2) ^ 2 + 2 * (T 5 - 4 * xOm * xVal (2 * fK) i t) * (c / 2) * 1 + (xJ - xK * xL ^ 2 - 2 * xOm * xVal (2 * fK) i t ^ 2 + T 4 * y - T 6) * 1 ^ 2
  linarith

/-- A face, or its mirror image. -/
def face2 (k : ℕ) (y : Space) : ℝ :=
  ∑ d, (xC 0 k * ((if 2 = d then 1 else 0) - pd (unit d) gC y) ^ 2 + xC 1 k * (-2 * ((if 2 = d then 1 else 0) - pd (unit d) gC y) * pd (unit d) gG y) +
    xC 2 k * pd (unit d) gG y ^ 2 + xC 3 k * pd (unit d) gC y ^ 2) + xC 4 k * gG y + xC 5 k * gC y

theorem upper (h : Out.Facts) (hF : Fld.Facts)
    (hb : ∀ f < fK, Below mol fun x => ∑ i, face f (x i) - fE f) : quantity ≤ xBound := by
  have ⟨⟨n0, _, h0, ends⟩, ⟨K0, a0, B0, e0, om, k0⟩, _⟩ := h
  --> n0 : 0 < xN;  left✝ : 0 < xM;  h0 : 0 < xH;  ends : ∀ k < 2 * fK + 1, xD k 0 = 0 ∧ xD k xN = 0
  --> K0 : 0 < fK;  a0 : fA xF = 0;  B0 : 0 < xB;  e0 : 0 < fE xF;  om : 0.11 ≤ xOm;  k0 : 2 * xOm < xK
  --> right✝ : (∀ i < xN, ∀ s < xM, xCell i s = 0) ∧ True
  have nG : Nice gG := fld_nice hF hF.2.1.1 _ _ _ _
  have nC : Nice gC := fld_nice hF hF.2.1.1 _ _ _ _
  have b2 (k) (hk : k < 2 * fK) : Below mol fun x => total (face2 k) x - xC 6 k := by
    have b := hb (k / 2) (by omega)
    --> b : Below mol fun x => ∑ i, face (k / 2) (x i) - fE (k / 2)
    rcases Nat.mod_two_eq_zero_or_one k with e | e
    --> e : k % 2 = 0
    · have : face2 k = face (k / 2) := by
        funext y; simp [face2, face, quadPart, xC, e, kSg, Fin.sum_univ_three]; /-> y : Space  ⊢ (long) -/ ring
      rwa [this]
    --> e : k % 2 = 1
    have oG := gG_odd hF
    --> oG : ∀ (y : Space), gG (mir y) = -gG y
    have oC := gC_odd hF
    --> oC : ∀ (y : Space), gC (mir y) = -gC y
    have : face2 k = fun y => face (k / 2) (mir y) := by
      funext y; simp [face2, face, quadPart, xC, e, kSg, Fin.sum_univ_three, pd_odd oG, pd_odd oC, oG, oC, sg]; ring
    rw [this]; /-> ⊢ Below mol fun x => total (fun y => face (k / 2) (mir y)) x - xC 6 k -/ exact b.mirror
  have r2 (k) : Rapid fun y => face2 k y - xC 0 k := by
    have c (d) := (nC.trial' d).rapid
    --> c : ∀ (d : Fin 3), Rapid (pd (unit d) gC)
    have g (d) := (nG.trial' d).rapid
    --> g : ∀ (d : Fin 3), Rapid (pd (unit d) gG)
    convert ((((Rapid.sum univ fun d _ => ((c d).mul_slow (((c d).const_mul (xC 0 k + xC 3 k)).add ((g d).const_mul (2 * xC 1 k))).slow).add
      (((g d).mul_slow (g d).slow).const_mul (xC 2 k))).add ((c 2).const_mul (-2 * xC 0 k))).add ((g 2).const_mul (-2 * xC 1 k))).add
      (nG.rapid.const_mul (xC 4 k))).add (nC.rapid.const_mul (xC 5 k)) using 2
    --> x✝ : Space
    --> ⊢ face2 k x✝ - xC 0 k = ∑ i, (pd (unit i) gC x✝ * ((xC 0 k + xC 3 k) * pd (unit i) gC x✝ + 2 * xC 1 k * pd (unit i) gG x✝) + xC 2 k * (pd (unit i) gG x✝ * pd (unit i) gG x✝)) + -2 * xC 0 k * pd (unit 2) gC x✝ + -2 * xC 1 k * pd (unit 2) gG x✝ + xC 4 k * gG x✝ + xC 5 k * gC x✝
    simp [face2, Fin.sum_univ_three]; ring
  have s2 (k) : Slow fun x => total (face2 k) x - xC 6 k := by
    have : Slow (face2 k) := by simpa using (r2 k).slow.add (Slow.const (xC 0 k))
    exact (Slow.sum _ fun i _ => this.comp (A := fun x : Config 34 => x i) (by fun_prop)).sub (Slow.const _)
  have d2 (k) : ∃ C, ∀ x, |total (face2 k) x - xC 6 k| ≤ C := by
    obtain ⟨C, hC⟩ := rapid_bound (r2 k)
    --> C : ℝ;  hC : ∀ (y : Space), |face2 k y - xC 0 k| ≤ C
    exact ⟨_, fun x => (abs_sub _ _).trans (add_le_add (total_bound (C := C + |xC 0 k|) (fun y => by linarith [hC y, abs_sub_abs_le_abs_sub (face2 k y) (xC 0 k)]) x) le_rfl)⟩
  -- The splines.
  choose! Φ P dv bd cl sp using fun k (hk : k < 2 * fK + 1) => exists_spline xN (xD k) (ends k hk).1 (ends k hk).2
  --> Φ P : ℕ → ℝ → ℝ;  dv : ∀ k < 2 * fK + 1, ∀ (u : ℝ), HasDerivAt (Φ k) (P k u) u
  --> bd : ∀ k < 2 * fK + 1, ∃ C, ∀ (u : ℝ), |Φ k u| ≤ C ∧ |P k u| ≤ C
  --> cl : ∀ k < 2 * fK + 1, ∀ (u : ℝ), Φ k u = Φ k (max 0 (min (↑xN) u)) ∧ P k u = P k (max 0 (min (↑xN) u))
  --> sp : ∀ k < 2 * fK + 1, ∀ i < xN, ∀ (t : ℝ), 0 ≤ t → t ≤ 1 → P k (↑i + t) = xD k i + (xD k (i + 1) - xD k i) * t ∧ Φ k (↑i + t) = (∑ j ∈ range i, (xD k j + xD k (j + 1))) / 2 + (xD k i * t + (xD k (i + 1) - xD k i) * t ^ 2 / 2)
  have gu := (good_total nG).affine (-xY / xH) (1 / xH)
  --> gu : Good fun x => -xY / xH + 1 / xH * total gG x
  set u : Config 34 → ℝ := fun x => -xY / xH + 1 / xH * total gG x with hu
  let φ k x := xV0 k + xH * Φ k (u x)
  have gφ (k) (hk : k < 2 * fK + 1) : Good (φ k) := (gu.comp (dv k hk) (bd k hk)).affine _ _
  have pφ (k) (hk : k < 2 * fK + 1) (i d x) : pd (unitOf i d) (φ k) x = P k (u x) * pd (unit d) gG (x i) := by
    rw [(gu.comp (dv k hk) (bd k hk)).pd_affine, pd_comp (dv k hk _) (gu.2 x), hu, (good_total nG).pd_affine, pd_total nG]
    --> ⊢ xH * (P k ((fun x => -xY / xH + 1 / xH * total gG x) x) * (1 / xH * pd (unit d) gG (x i))) = P k ((fun x => -xY / xH + 1 / xH * total gG x) x) * pd (unit d) gG (x i)
    field_simp
  have ho (x) : Holds (φ · x) (P · (u x)) (total gG x) := by
    obtain ⟨i, hi, i1, i2⟩ := exists_mesh_cell (x := max 0 (min (xN : ℝ) (u x))) (fun i => (i : ℝ)) n0 (by simp)
    --> i : ℕ;  hi : i < xN;  i1 : ↑i ≤ max 0 (min (↑xN) (u x));  i2 : max 0 (min (↑xN) (u x)) ≤ ↑(i + 1)
    push_cast at i2
    --> i2 : max 0 (min (↑xN) (u x)) ≤ ↑i + 1
    have ey : total gG x = xY + xH * u x := by simp only [hu]; field_simp; /-> ⊢ total gG x = xY + (-xY + total gG x) -/ ring
    have c := cell_holds h hi (t := max 0 (min (xN : ℝ) (u x)) - i) (y := total gG x) (by linarith) (by linarith) (by
      --> ⊢ total gG x = xY + xH * (↑i + (max 0 (min (↑xN) (u x)) - ↑i)) ∨ i = 0 ∧ total gG x ≤ xY + xH * (↑i + (max 0 (min (↑xN) (u x)) - ↑i)) ∨ xN ≤ i + 1 ∧ xY + xH * (↑i + (max 0 (min (↑xN) (u x)) - ↑i)) ≤ total gG x
      rw [add_sub_cancel, ey]
      --> ⊢ xY + xH * u x = xY + xH * max 0 (min (↑xN) (u x)) ∨ i = 0 ∧ xY + xH * u x ≤ xY + xH * max 0 (min (↑xN) (u x)) ∨ xN ≤ i + 1 ∧ xY + xH * max 0 (min (↑xN) (u x)) ≤ xY + xH * u x
      rcases le_total (u x) 0 with a | a
      --> a : u x ≤ 0
      · rw [max_eq_left (min_le_of_right_le a)] at i1 ⊢
        --> i1 : ↑i ≤ 0
        --> ⊢ xY + xH * u x = xY + xH * 0 ∨ i = 0 ∧ xY + xH * u x ≤ xY + xH * 0 ∨ xN ≤ i + 1 ∧ xY + xH * 0 ≤ xY + xH * u x
        exact .inr (.inl ⟨by simpa using i1, by gcongr⟩)
      --> a : 0 ≤ u x
      rcases le_total (u x) xN with b | b
      --> b : u x ≤ ↑xN
      · left; /-> ⊢ xY + xH * u x = xY + xH * max 0 (min (↑xN) (u x)) -/ rw [min_eq_right b, max_eq_right a]
      --> b : ↑xN ≤ u x
      rw [min_eq_left b, max_eq_right (Nat.cast_nonneg _)] at i2 ⊢
      --> i2 : ↑xN ≤ ↑i + 1
      --> ⊢ xY + xH * u x = xY + xH * ↑xN ∨ i = 0 ∧ xY + xH * u x ≤ xY + xH * ↑xN ∨ xN ≤ i + 1 ∧ xY + xH * ↑xN ≤ xY + xH * u x
      exact .inr (.inr ⟨by exact_mod_cast i2, by gcongr⟩))
    --> c : Holds (fun x_1 => xVal x_1 i (max 0 (min (↑xN) (u x)) - ↑i)) (fun x_1 => xSlope x_1 i (max 0 (min (↑xN) (u x)) - ↑i)) (total gG x)
    have e (k) (hk : k < 2 * fK + 1) : φ k x = xVal k i (max 0 (min (xN : ℝ) (u x)) - i) ∧ P k (u x) = xSlope k i (max 0 (min (xN : ℝ) (u x)) - i) := by
      have := sp k hk i hi (max 0 (min (xN : ℝ) (u x)) - i) (by linarith) (by linarith)
      --> this : P k (↑i + (max 0 (min (↑xN) (u x)) - ↑i)) = xD k i + (xD k (i + 1) - xD k i) * (max 0 (min (↑xN) (u x)) - ↑i) ∧ Φ k (↑i + (max 0 (min (↑xN) (u x)) - ↑i)) = (∑ j ∈ range i, (xD k j + xD k (j + 1))) / 2 + (xD k i * (max 0 (min (↑xN) (u x)) - ↑i) + (xD k (i + 1) - xD k i) * (max 0 (min (↑xN) (u x)) - ↑i) ^ 2 / 2)
      rw [add_sub_cancel, ← (cl k hk _).1, ← (cl k hk _).2] at this
      --> this : P k (u x) = … ∧ Φ k (u x) = …
      exact ⟨by simp only [φ, this.2, xVal, xV]; ring, this.1⟩
    generalize max 0 (min (xN : ℝ) (u x)) - i = t at c e
    --> t : ℝ;  c : Holds (fun x => xVal x i t) (fun x => xSlope x i t) (total gG x)
    --> e : ∀ k < 2 * fK + 1, φ k x = xVal k i t ∧ P k (u x) = xSlope k i t
    have e1 (m) : ∑ k ∈ range (2 * fK), xC m k * φ k x ^ 2 = ∑ k ∈ range (2 * fK), xC m k * xVal k i t ^ 2 := sum_rcongr fun k hk => by rw [(e k (by omega)).1]
    have e2 : ∑ k ∈ range (2 * fK), P k (u x) ^ 2 = ∑ k ∈ range (2 * fK), xSlope k i t ^ 2 := sum_rcongr fun k hk => by rw [(e k (by omega)).2]
    simp only [Holds, e1, e2, e (2 * fK) (by omega)]
    exact c
  have N1 := Negative.sum (n := 2 * fK) fun k hk => (b2 k hk).localise (s2 k) (d2 k) (gφ k (by omega))
  -- The bound on the second field.
  --> N1 : Negative (molecule 34 17 nuclei) fun x => ∑ k ∈ range (2 * fK), (φ k x ^ 2 * (total (face2 k) x - xC 6 k) - grad2 (φ k) x / 2)
  have gc := good_total nC
  --> gc : Good (total gC)
  have xF0 : xF < fK := by unfold xF; /-> ⊢ fK - 1 < fK -/ omega
  have bc (s) (hs : s < 2) : Below mol fun x => -fE xF + kSg s * xB * total gC x := fun ψ hψ hP => by
    --> s : ℕ;  hs : s < 2;  ψ : (Fin 34 → Space) → ℝ;  hψ : Test ψ;  hP : mol.Allowed ψ
    --> ⊢ ∫ (x : Config 34), (fun x => -fE xF + kSg s * xB * total gC x) x * ψ x ^ 2 ≤ mol.energy ψ - mol.groundEnergy * ∫ (x : Fin 34 → Space), ψ x ^ 2
    refine le_trans (integral_mono (mean_int (gc.affine _ _).1.weight hψ.trial) (mean_int (s2 _).weight hψ.trial) fun x => mul_le_mul_of_nonneg_right ?_ (sq_nonneg _))
      (b2 (2 * xF + s) (by omega) ψ hψ hP)
    --> x : Config 34
    --> ⊢ (fun x => -fE xF + kSg s * xB * total gC x) x ≤ total (face2 (2 * xF + s)) x - xC 6 (2 * xF + s)
    have q : (2 * xF + s) / 2 = xF := by omega
    have r : (2 * xF + s) % 2 = s := by omega
    obtain ⟨t0, -, s0, -, c0, -⟩ := hF.2.2.1 xF xF0
    --> t0 : 0 ≤ fT xF;  s0 : 0 ≤ fS xF;  c0 : 0 ≤ fC xF
    have : kSg s * xB * total gC x ≤ total (face2 (2 * xF + s)) x := by
      rw [total, mul_sum]
      --> ⊢ ∑ i, kSg s * xB * gC (x i) ≤ total (face2 (2 * xF + s)) x
      refine sum_le_sum fun i _ => ?_
      --> i : Fin 34;  x✝ : i ∈ univ  ⊢ kSg s * xB * gC (x i) ≤ face2 (2 * xF + s) (x i)
      simp only [face2, xC, q, r, Nat.reduceEqDiff, if_true, if_false, a0, mul_zero, zero_mul, add_zero]
      --> ⊢ kSg s * xB * gC (x i) ≤ ∑ x_1, (fT xF * 1 * ((if 2 = x_1 then 1 else 0) - pd (unit x_1) gC (x i)) ^ 2 + fT xF * fP xF * (-2 * ((if 2 = x_1 then 1 else 0) - pd (unit x_1) gC (x i)) * pd (unit x_1) gG (x i)) + fT xF * (fP xF ^ 2 + fS xF) * pd (unit x_1) gG (x i) ^ 2 + fT xF * fC xF * pd (unit x_1) gC (x i) ^ 2) + fT xF * (kSg s * fB xF) * gC (x i)
      refine le_add_of_nonneg_of_le (sum_nonneg fun d _ => ?_) (le_of_eq (by rw [xB]; /-> ⊢ kSg s * (fT xF * fB xF) * gC (x i) = fT xF * (kSg s * fB xF) * gC (x i) -/ ring))
      --> d : Fin 3;  x✝ : d ∈ univ
      --> ⊢ 0 ≤ fT xF * 1 * ((if 2 = d then 1 else 0) - pd (unit d) gC (x i)) ^ 2 + fT xF * fP xF * (-2 * ((if 2 = d then 1 else 0) - pd (unit d) gC (x i)) * pd (unit d) gG (x i)) + fT xF * (fP xF ^ 2 + fS xF) * pd (unit d) gG (x i) ^ 2 + fT xF * fC xF * pd (unit d) gC (x i) ^ 2
      generalize (if 2 = d then 1 else 0) - pd (unit d) gC (x i) = v
      --> v : ℝ  ⊢ 0 ≤ fT xF * 1 * v ^ 2 + fT xF * fP xF * (-2 * v * pd (unit d) gG (x i)) + … + …
      linarith [mul_nonneg t0 (sq_nonneg (v - fP xF * pd (unit d) gG (x i))), mul_nonneg (mul_nonneg t0 s0) (sq_nonneg (pd (unit d) gG (x i))),
        mul_nonneg (mul_nonneg t0 c0) (sq_nonneg (pd (unit d) gC (x i)))]
    simp only [xC, q, if_true]
    --> ⊢ -fE xF + kSg s * xB * total gC x ≤ total (face2 (2 * xF + s)) x - fE xF
    linarith
  have L0 : 0 < xL := div_pos e0 B0
  have K1 : 0 < xK := by linarith
  obtain ⟨a, ha⟩ : ∃ a, a ^ 2 = xK / (2 * fE xF) := ⟨_, Real.sq_sqrt (by positivity)⟩
  have N2 := Negative.sum (n := 2) fun s hs => (bc s hs).localise (gc.affine _ _).1.slow (gc.affine _ _).3 (gc.affine (a * xL) (a * kSg s))
  --> N2 : Negative (molecule 34 17 nuclei) fun x => ∑ k ∈ range 2, ((a * xL + a * kSg k * total gC x) ^ 2 * (-fE xF + kSg k * xB * total gC x) - grad2 (fun x => a * xL + a * kSg k * total gC x) x / 2)
  refine cav_upper (by norm_num) om (by norm_num) ((gφ (2 * fK) (by omega)).add gc) (N1.add N2) fun x => ?_
  --> x : Config 34
  --> ⊢ ∑ i, ∑ k, ((if 2 = k then 1 else 0) - pd (unitOf i k) (fun x => φ (2 * fK) x + total gC x) x) ^ 2 + 2 * xOm * (φ (2 * fK) x + total gC x) ^ 2 ≤ xJ + (∑ k ∈ range (2 * fK), (φ k x ^ 2 * (total (face2 k) x - xC 6 k) - grad2 (φ k) x / 2) + ∑ k ∈ range 2, ((a * xL + a * kSg k * total gC x) ^ 2 * (-fE xF + kSg k * xB * total gC x) - grad2 (fun x => a * xL + a * kSg k * total gC x) x / 2))
  obtain ⟨c1, c2, c3⟩ := ho x
  --> c1 : ∀ (u_1 w : ℝ), (u_1 - (fun x_1 => P x_1 (u x)) (2 * fK) * w) ^ 2 ≤ (fun m => ∑ k ∈ range (2 * fK), xC m k * (fun x_1 => φ x_1 x) k ^ 2) 0 * u_1 ^ 2 - 2 * (fun m => ∑ k ∈ range (2 * fK), xC m k * (fun x_1 => φ x_1 x) k ^ 2) 1 * u_1 * w + ((fun m => ∑ k ∈ range (2 * fK), xC m k * (fun x_1 => φ x_1 x) k ^ 2) 2 - (∑ k ∈ range (2 * fK), (fun x_1 => P x_1 (u x)) k ^ 2) / 2) * w ^ 2
  --> c2 : xK / (2 * fE xF) ≤ (fun m => ∑ k ∈ range (2 * fK), xC m k * (fun x_1 => φ x_1 x) k ^ 2) 3
  --> c3 : ∀ (c : ℝ), 2 * xOm * ((fun x_1 => φ x_1 x) (2 * fK) + c) ^ 2 ≤ xJ + xK * (c ^ 2 - xL ^ 2) + (fun m => ∑ k ∈ range (2 * fK), xC m k * (fun x_1 => φ x_1 x) k ^ 2) 4 * total gG x + (fun m => ∑ k ∈ range (2 * fK), xC m k * (fun x_1 => φ x_1 x) k ^ 2) 5 * c - (fun m => ∑ k ∈ range (2 * fK), xC m k * (fun x_1 => φ x_1 x) k ^ 2) 6
  have E2 : ∑ s ∈ range 2, ((a * xL + a * kSg s * total gC x) ^ 2 * (-fE xF + kSg s * xB * total gC x) - grad2 (fun x => a * xL + a * kSg s * total gC x) x / 2) =
      xK * (total gC x ^ 2 - xL ^ 2) - xK / (2 * fE xF) * ∑ i, ∑ d, pd (unit d) gC (x i) ^ 2 := by
    have e : fE xF = xL * xB := by rw [xL]; /-> ⊢ fE xF = fE xF / xB * xB -/ field_simp
    have k : xK = a ^ 2 * (2 * fE xF) := by rw [ha]; /-> ⊢ xK = xK / (2 * fE xF) * (2 * fE xF) -/ field_simp
    simp only [grad2, gc.pd_affine, pd_total nC, mul_pow (a * kSg _), ← mul_sum]
    --> ⊢ ∑ x_1 ∈ range 2, ((a * xL + a * kSg x_1 * total gC x) ^ 2 * (-fE xF + kSg x_1 * xB * total gC x) - ((a * kSg x_1) ^ 2 * ∑ i, ∑ i_1, pd (unit i_1) gC (x i) ^ 2) / 2) = …
    rw [sum_range_succ, sum_range_one, ← ha, k, e]
    --> ⊢ (a * xL + a * kSg 0 * total gC x) ^ 2 * (-(xL * xB) + kSg 0 * xB * total gC x) - ((a * kSg 0) ^ 2 * …) / 2 + ((a * xL + a * kSg 1 * total gC x) ^ 2 * (-(xL * xB) + kSg 1 * xB * total gC x) - ((a * kSg 1) ^ 2 * ∑ i, ∑ i_1, pd (unit i_1) gC (x i) ^ 2) / 2) = a ^ 2 * (2 * (xL * xB)) * (total gC x ^ 2 - xL ^ 2) - a ^ 2 * ∑ i, ∑ d, pd (unit d) gC (x i) ^ 2
    simp only [kSg]; push_cast; /-> ⊢ (a * xL + a * (1 - 2 * 0) * total gC x) ^ 2 * (-(xL * xB) + (1 - 2 * 0) * xB * total gC x) - ((a * (1 - 2 * 0)) ^ 2 * …) / 2 + ((a * xL + a * (1 - 2 * 1) * total gC x) ^ 2 * (-(xL * xB) + (1 - 2 * 1) * xB * total gC x) - ((a * (1 - 2 * 1)) ^ 2 * …) / 2) = … -/ ring
  have E1 (k) (hk : k < 2 * fK) : φ k x ^ 2 * (total (face2 k) x - xC 6 k) - grad2 (φ k) x / 2 =
      xC 0 k * φ k x ^ 2 * (∑ i, ∑ d, ((if 2 = d then 1 else 0) - pd (unit d) gC (x i)) ^ 2) +
      xC 1 k * φ k x ^ 2 * (∑ i, ∑ d, -2 * ((if 2 = d then 1 else 0) - pd (unit d) gC (x i)) * pd (unit d) gG (x i)) +
      (xC 2 k * φ k x ^ 2 - P k (u x) ^ 2 / 2) * (∑ i, ∑ d, pd (unit d) gG (x i) ^ 2) + xC 3 k * φ k x ^ 2 * (∑ i, ∑ d, pd (unit d) gC (x i) ^ 2) +
      xC 4 k * φ k x ^ 2 * total gG x + xC 5 k * φ k x ^ 2 * total gC x - xC 6 k * φ k x ^ 2 := by
    simp only [grad2, pφ k (by omega), mul_pow (P k _), total, face2, sum_add_distrib, ← mul_sum]
    ring
  rw [E2, sum_rcongr E1]
  simp only [pd_add ((gφ (2 * fK) (by omega)).2 x) (gc.2 x), pφ (2 * fK) (by omega), pd_total nC, sub_add_eq_sub_sub_swap]
  have q := sum_le_sum (s := univ) fun i _ => sum_le_sum (s := univ) fun d _ => c1 ((if 2 = d then 1 else 0) - pd (unit d) gC (x i)) (pd (unit d) gG (x i))
  have m := mul_le_mul_of_nonneg_right c2 (show 0 ≤ ∑ i, ∑ d, pd (unit d) gC (x i) ^ 2 by positivity)
  --> m : xK / (2 * fE xF) * ∑ i, ∑ d, pd (unit d) gC (x i) ^ 2 ≤ (fun m => ∑ k ∈ range (2 * fK), xC m k * (fun x_1 => φ x_1 x) k ^ 2) 3 * ∑ i, ∑ d, pd (unit d) gC (x i) ^ 2
  --> ⊢ (long)
  simp only [show ∀ A S v w : ℝ, A - 2 * S * v * w = A + S * (-2 * v * w) from fun _ _ _ _ => by ring, sum_add_distrib, ← mul_sum] at q
  simp only [sum_add_distrib, sum_sub_distrib, ← sum_mul, ← sum_div]
  linarith [c3 (total gC x)]

theorem lower : 0 ≤ quantity := sub_nonneg.2 cav_lower

end CV
end
end

-- Module Main
def Main.Facts : Prop :=
  ((Numerics.«xBound») < (0.025421 : ℝ)) ∧
  True
theorem Facts.Box (h : _root_.Facts) : Box.Facts :=
  ⟨h.1, h.2.1, h.2.2.1, trivial⟩
theorem Facts.Fld (h : _root_.Facts) : Fld.Facts := …  -- left out, as it's much like another proof
theorem Facts.Nuc (h : _root_.Facts) : Nuc.Facts :=
  ⟨h.2.2.2.2.2.2.2.2.2.1, h.2.2.2.2.2.2.2.2.2.2.1, h.2.2.2.2.2.2.2.2.2.2.2.1, trivial⟩
theorem Facts.Pv (h : _root_.Facts) : Pv.Facts :=
  ⟨h.2.2.2.2.2.2.2.2.2.2.2.2.1, h.2.2.2.2.2.2.2.2.2.2.2.2.2.1, h.2.2.2.2.2.2.2.2.2.2.2.2.2.2.1, h.2.2.2.2.2.2.2.2.2.2.2.2.2.2.2.1, h.2.2.2.2.2.2.2.2.2.2.2.2.2.2.2.2.1, trivial⟩
theorem Facts.Bas (h : _root_.Facts) : Bas.Facts :=
  ⟨h.2.2.2.2.2.2.2.2.2.2.2.2.2.2.2.2.2.1, h.2.2.2.2.2.2.2.2.2.2.2.2.2.2.2.2.2.2.1, trivial⟩
theorem Facts.Cnt (h : _root_.Facts) : Cnt.Facts := …  -- left out, as it's much like another proof
theorem Facts.Mat (h : _root_.Facts) : Mat.Facts := …  -- left out, as it's much like another proof
theorem Facts.Pq2 (h : _root_.Facts) : Pq2.Facts :=
  ⟨h.2.2.2.2.2.2.2.2.2.2.2.2.2.2.2.2.2.2.2.2.2.2.2.2.2.2.2.2.1, h.2.2.2.2.2.2.2.2.2.2.2.2.2.2.2.2.2.2.2.2.2.2.2.2.2.2.2.2.2.1, h.2.2.2.2.2.2.2.2.2.2.2.2.2.2.2.2.2.2.2.2.2.2.2.2.2.2.2.2.2.2.1, h.2.2.2.2.2.2.2.2.2.2.2.2.2.2.2.2.2.2.2.2.2.2.2.2.2.2.2.2.2.2.2.1, h.2.2.2.2.2.2.2.2.2.2.2.2.2.2.2.2.2.2.2.2.2.2.2.2.2.2.2.2.2.2.2.2.1, h.2.2.2.2.2.2.2.2.2.2.2.2.2.2.2.2.2.2.2.2.2.2.2.2.2.2.2.2.2.2.2.2.2.1, h.2.2.2.2.2.2.2.2.2.2.2.2.2.2.2.2.2.2.2.2.2.2.2.2.2.2.2.2.2.2.2.2.2.2.1, trivial⟩
theorem Facts.One (h : _root_.Facts) : One.Facts := …  -- left out, as it's much like another proof
theorem Facts.HF (h : _root_.Facts) : HF.Facts := …  -- left out, as it's much like another proof
theorem Facts.Many (h : _root_.Facts) : Many.Facts :=
  ⟨h.2.2.2.2.2.2.2.2.2.2.2.2.2.2.2.2.2.2.2.2.2.2.2.2.2.2.2.2.2.2.2.2.2.2.2.2.2.2.2.2.2.2.2.2.1, trivial⟩
theorem Facts.Out (h : _root_.Facts) : Out.Facts :=
  ⟨h.2.2.2.2.2.2.2.2.2.2.2.2.2.2.2.2.2.2.2.2.2.2.2.2.2.2.2.2.2.2.2.2.2.2.2.2.2.2.2.2.2.2.2.2.2.1, h.2.2.2.2.2.2.2.2.2.2.2.2.2.2.2.2.2.2.2.2.2.2.2.2.2.2.2.2.2.2.2.2.2.2.2.2.2.2.2.2.2.2.2.2.2.2.1, h.2.2.2.2.2.2.2.2.2.2.2.2.2.2.2.2.2.2.2.2.2.2.2.2.2.2.2.2.2.2.2.2.2.2.2.2.2.2.2.2.2.2.2.2.2.2.2.1, trivial⟩
theorem Facts.Main (h : _root_.Facts) : Main.Facts :=
  ⟨h.2.2.2.2.2.2.2.2.2.2.2.2.2.2.2.2.2.2.2.2.2.2.2.2.2.2.2.2.2.2.2.2.2.2.2.2.2.2.2.2.2.2.2.2.2.2.2.2.1, trivial⟩
section
theorem main : Facts → Claim (0) ∧ ¬Claim (0.025421) := fun h =>
  have s : CV.Setup := ⟨h.Box, h.Fld, h.Pv, h.Bas, h.Cnt, h.Mat⟩
  have u := CV.upper h.Out h.Fld fun _ => CV.face_below s h.Nuc h.Pq2 h.One h.HF h.Many
  ⟨CV.lower, not_le.2 (u.trans_lt h.Main.1)⟩
end
```
